# XXZ chain, by the Bethe ansatz: bounds proved in Lean

## Problem

I want a rigorous lower bound on the ground-state energy per site of the spin-1/2 XXZ chain in its gapless phase, the standard lattice model of a Luttinger liquid. The Hamiltonian is H = Σᵢ (Sᵢˣ Sᵢ₊₁ˣ + Sᵢʸ Sᵢ₊₁ʸ + Δ Sᵢᶻ Sᵢ₊₁ᶻ) with Δ = 0.4, in units of the exchange, on a ring of even length in the limit of many sites. The known value, from the exact solution, is -0.3627272271531.

Please use the Bethe ansatz, made rigorous in the manner of Yang and Yang, who proved that a solution of Bethe's equations gives the lowest state. I want the tightest bound that this approach can give.

## Result

The exact value is -0.36272722715308856293224546855037798477719040456323242632717350398725701749983… The proved lower and upper bounds agree to 464803 decimal places. The bounds differ by 2.8e-464804 of the size of the lower one. The known value quoted above is only approximate. The proof may go beyond the method asked for, which alone could give a much weaker bound.

## The claim in Lean 4

```lean
import Mathlib

open scoped Matrix

/-- The exchange of the z components. That of the x and y components is 1. -/
noncomputable def anisotropy : ℝ := 0.4

/-- Operators on spins 1/2 at the sites `Λ`. In a basis state each spin is up (0) or down (1). -/
abbrev Operator (Λ : Type) := Matrix (Λ → Fin 2) (Λ → Fin 2) ℂ

/-- The x, y and z components of one spin. -/
noncomputable def spinMatrix : Fin 3 → Matrix (Fin 2) (Fin 2) ℂ :=
  ![!![0, 1 / 2; 1 / 2, 0], !![0, -Complex.I / 2; Complex.I / 2, 0], !![1 / 2, 0; 0, -1 / 2]]

/-- Component `a` of the spin at site `x`. -/
noncomputable def spin {Λ : Type} [Fintype Λ] [DecidableEq Λ] (a : Fin 3) (x : Λ) : Operator Λ :=
  .of fun s t => if ∀ y, y ≠ x → s y = t y then spinMatrix a (s x) (t x) else 0

/-- The Hamiltonian of a ring of `L` spins. -/
noncomputable def hamiltonian (L : ℕ) [NeZero L] : Operator (ZMod L) :=
  ∑ x, (spin 0 x * spin 0 (x + 1) + spin 1 x * spin 1 (x + 1) +
    anisotropy • (spin 2 x * spin 2 (x + 1)))

/-- `ψ` is a normalised state, given by its amplitude on each basis state. -/
def IsState {B : Type} [Fintype B] (ψ : B → ℂ) : Prop :=
  ∑ s, ‖ψ s‖ ^ 2 = 1

/-- The mean of the operator `A` in the state `ψ`. -/
noncomputable def mean {B : Type} [Fintype B] (A : Matrix B B ℂ) (ψ : B → ℂ) : ℝ :=
  (star ψ ⬝ᵥ A *ᵥ ψ).re

/-- On every large enough even ring, every state's energy per site is at least `bound`. -/
def Claim (bound : ℝ) : Prop :=
  ∀ᶠ n : ℕ in Filter.atTop, ∀ [NeZero n], ∀ ψ, IsState ψ →
    2 * n * bound ≤ mean (hamiltonian (2 * n)) ψ
```

## Numerical facts

These assertions were checked in ball arithmetic. The proof assumes them, as the proposition `Facts` about exact real numbers, with their definitions in the namespace `Numerics`. A body of `...` stands for an array in the certificate.

```python
# Yang and Yang's integral for the XXZ ground-state energy, summed in multi-limb arithmetic.
# A long number is a sum of exact limbs d(0) + d(1) + ..., each about W times smaller than the one before.
bits = 16384
W = real(2) ** 8127
eps = 1 / W
K = 195  # limbs of a quotient
R = 196  # limbs of a node
S = 80  # segments
L = 445  # items in a segment
NN = 2973  # nodes
m0 = 63
I0 = 67
m1 = 43
I1 = 45
m2 = 75
I2 = 95
TJ = 248
TK = 90
skip = 34746  # poles of the first family that are summed in Lean instead
litBits = 1544212
tolBits = 1544050
n1 = I0 * m0
n2 = n1 + I1 * m1
n3 = n2 + I2 * m2
NI = L * S
assert NI + 1 == n3 + TJ * TK and 0 < n1 and 0 < TJ and 0 < TK

# ---- The constants, which Lean verifies, and the result, which Lean uses.
def lit0(k: Nat) -> Real:
    return ((((((real(0x0) if k < 3 else (real(0x0) if k < 4 else (real(0x100001) if k < 5 else real(0x0)))) if k < 6 else real(0x0)) if k < 12 else real(0x0)) if k < 24 else real(0x0)) if k < 49 else real(0x0)) if k < 98 else real(0x0))
def lit1(k: Nat) -> Real:
    return ((((((real(0x0) if k < 3 else (real(0x0) if k < 4 else (real(0x100001) if k < 5 else real(0x267548b26828e189177a56…(2034 characters))))) if k < 6 else ((real(0x67ae9d35b6bfe273dc5538…(2034 characters)) if k < 7 else (real(0x1178cf4029e3f23ea15081…(2033 characters)) if k < 8 else real(0x625ff278efc2989b03a3fa…(2034 characters)))) if k < 9 else (real(0x7417aaf1a626239963f9c6…(2034 characters)) if k < 10 else (real(0x324d7d536961f01c3131ae…(2034 characters)) if k < 11 else real(0x7927a055dd079d408c6efc…(2034 characters)))))) if k < 12 else (((real(0x5b61d773a394fa0d280f60…(2034 charact … (12175 more characters)
… (the rest is unrolled code or a table)
# Left out here: 16 repetitive lines, which define lit2, lit3, lit4, lit5, lit6, lit7, lit8, lit9.

def lit(c: Nat, k: Nat) -> Real:
    return (lit0(k) if c == 0 else lit1(k) if c == 1 else lit2(k) if c == 2 else lit3(k) if c == 3 else lit4(k) if c == 4 else lit5(k) if c == 5 else lit6(k) if c == 6 else lit7(k) if c == 7 else lit8(k) if c == 8 else lit9(k)) * W ** 4

# ---- The program that makes the nodes, and the operands of the items.
def tor(i: Nat) -> Nat: ...
def kind(i: Nat) -> Nat: ...
def idx(i: Nat) -> Nat: ...
def arg(i: Nat, j: Nat) -> Nat: ...
def lag(i: Nat, j: Nat) -> Nat: ...
def cols(i: Nat) -> Nat: ...
def sg(i: Nat) -> Real: ...
def logs(i: Nat, j: Nat) -> Nat: ...
def opd(n: Nat, j: Nat) -> Nat: ...
def shf(n: Nat, j: Nat) -> Nat: ...
def start(n: Nat, e: Nat) -> Nat: ...
def lane(n: Nat, e: Nat, j: Nat) -> Nat: ...
def words(c: Nat, k: Nat, j: Nat) -> Nat: ...
def signs(c: Nat) -> Real: ...

# ---- Guesses. The proof assumes nothing about how they are made.
def two(e: Nat) -> Real:
    return real(2) ** e / real(2) ** 1000000000
G = real(2) ** 61
Gi = 1 / G
@table(140)
def Gp(k: Nat) -> Real:
    return G ** k
def word(x: Real) -> Nat:
    b62 = 0
    b61 = b62 if x < b62 + 2305843009213693952 else b62 + 2305843009213693952
    b60 = b61 if x < b61 + 1152921504606846976 else b61 + 1152921504606846976
    b59 = b60 if x < b60 + 576460752303423488 else b60 + 576460752303423488
    b58 = b59 if x < b59 + 288230376151711744 else b59 + 288230376151711744
    b57 = b58 if x < b58 + 144115188075855872 else b58 + 144115188075855872
    b56 = b57 if x < b57 + 72057594037927936 else b57 + 72057594037927936
    … (55 more lines like those above)
    b0 = b1 if x < b1 + 1 else b1 + 1
    return b0
def mulhi(a: Nat, b: Nat) -> Nat:
    a0 = a % 2147483648
    a1 = a // 2147483648
    c0 = b % 2147483648
    c1 = b // 2147483648
    u = a0 * c1
    return a1 * c1 + u // 2147483648 + (u % 2147483648 + a1 * c0 + a0 * c0 // 2147483648) // 2147483648
def search(k: Nat, n: Nat, x: Real) -> Nat:
    return n if k == 0 else search(k - 1, n if x < n + 2 ** (k - 1) else n + 2 ** (k - 1), x)
def quot(k: Nat, x: Real, y: Real, inv: Nat) -> Real:
    d = real(mulhi(word(x), inv))
    return d if k == 0 else d + quot(k - 1, (x - d * y) * G, y, inv) * Gi
def part(x: Real, y: Real, norm: Real, unit: Real, k: Nat, inv: Nat) -> Real:
    u = (-unit if x < 0 else unit) * (-Gp(k) if norm < 0 else Gp(k))
    return 0 if x == 0 else quot(k, x * (norm / u), y * norm, inv) * u
def cut(x: Real, unit: Real, k: Nat) -> Real:
    return part(x, 1, 0.5, unit, k, 9223372036854775808)
def limb(a: Real, b: Real, y0: Real, y1: Real, norm: Real, unit: Real, k: Nat, i0: Nat, i1: Nat) -> Real:
    u = part(a, y0, norm, unit * Gp(k), 133 - k, i0)
    return u + part((a - u * y0) + (b - u * y1), y0 + y1, norm, unit, k, i1)
@table(S + 4, R)
def hint(c: Nat, k: Nat) -> Real:
    return signs(c) * sum(words(c, k, j) * real(2) ** (63 * j) for j in range(129)) * W ** 4
@table(NN, 4)
def scales(i: Nat, j: Nat) -> Real:
    return two(logs(i, j))
def made0(i: Nat, k: Nat) -> Real:
    return 0 if R <= k else lit(i, k) - (1048576 * W ** 4 if k == 4 else 0) if i < 9 else hint(S + i - 9, k)
def seen1(i: Nat, j: Nat, k: Nat) -> Real:
    return 0 if k < lag(i + 13, j) else made0(arg(i + 13, j), k - lag(i + 13, j))
@table(1, 205)
def diag1(i: Nat, k: Nat) -> Real:
    return seen1(i, 0, k) * seen1(i, 1, k) if k < cols(i + 13) else 0
@table(1, 205)
def col1(i: Nat, k: Nat) -> Real:
    return W ** lag(i + 13, 0) * (sum(diag1(i, j) for j in range(k + 1)) - sum((seen1(i, 0, j) - seen1(i, 0, k - j)) * (seen1(i, 1, j) - seen1(i, 1, k - j)) for j in range((k + 1) // 2))) + sg(i + 13) * W ** lag(i + 13, 2) * seen1(i, 2, k) if k < cols(i + 13) else 0
@table(1, 205)
def high1(i: Nat, k: Nat) -> Real:
    return cut(col1(i, k), scales(i + 13, 3), 133)
@table(1, 204)
def over1(i: Nat, k: Nat) -> Real:
    return cut(col1(i, k) - high1(i, k) + high1(i, k + 1) * eps, scales(i + 13, 3), 1)
def out1(i: Nat, k: Nat) -> Real:
    return col1(i, k) - high1(i, k) + high1(i, k + 1) * eps - over1(i, k) + over1(i, k + 1) * eps if k < cols(i + 13) else 0
@table(1, R)
def node1(i: Nat, k: Nat) -> Real:
    return sum(out1(i, j) * eps ** j for j in range(lag(i + 13, 3) + 1)) if k == 0 else out1(i, k + lag(i + 13, 3)) * eps ** lag(i + 13, 3)
def made1(i: Nat, k: Nat) -> Real:
    return made0(i, k) if i < 13 else node1(i - 13, k) if k < R else 0
# Left out here: 651 repetitive lines, which define seen2, diag2, col2, high2, over2, out2, node2, made2, seen3, diag3, col3, high3 and more.

@table(NN, R)
def stored(i: Nat, k: Nat) -> Real:
    return made32(i, k)

# ---- Nodes: node i is within rad(i) of the function named by tor, kind and idx.
def dig(i: Nat, k: Nat) -> Real:
    return stored(i, k) if k < R else 0
def view(i: Nat, sh: Nat, k: Nat) -> Real:
    return 0 if k < sh else dig(i, k - sh)
@table(NN)
def mid(i: Nat) -> Real:
    return sum(stored(i, k) * eps ** k for k in range(R))
def rad(i: Nat) -> Real:
    return scales(i, 0)
def mag(i: Nat) -> Real:
    return scales(i, 1)
def siz(i: Nat, sh: Nat) -> Real:
    return scales(i, 2) * W ** sh
assert all(abs(mid(i)) + rad(i) <= mag(i) and sum(abs(stored(i, k)) for k in range(R)) <= scales(i, 2) for i in range(NN))
def has(i: Nat, t: Nat, kd: Nat, n: Nat) -> Nat:
    return 1 if tor(i) == t and kind(i) == kd and idx(i) == n else 0
def prodErr(a: Nat, sh: Nat, b: Nat, p: Nat) -> Real:
    return 2 * siz(a, sh) * siz(b, 0) * eps ** p + (mag(a) * rad(b) + mag(b) * rad(a))
def viewErr(a: Nat, sh: Nat, p: Nat) -> Real:
    return siz(a, sh) * eps ** p + rad(a)
def gap(i: Nat) -> Real:
    a = arg(i, 0)
    b = arg(i, 1)
    sh = lag(i, 0)
    @table(cols(i))
    def dg(k: Nat) -> Real:
        return view(a, sh, k) * view(b, 0, k)
    return abs(sum((W ** sh * (sum(dg(j) for j in range(k + 1)) - sum((view(a, sh, j) - view(a, sh, k - j)) * (view(b, 0, j) - view(b, 0, k - j)) for j in range((k + 1) // 2))) + sg(i) * (W ** lag(i, 2) * view(arg(i, 2), lag(i, 2), k)) - W ** lag(i, 3) * view(arg(i, 3), lag(i, 3), k)) * eps ** k for k in range(cols(i))))
def rule(t: Nat, kd: Nat, n: Nat, a: Nat, b: Nat, c: Nat, s: Real) -> Nat:
    return 1 if (
        (kd <= 1 and s == 0 and n == idx(a) + idx(b) and has(a, t, kd, idx(a)) == 1 and has(b, t, kd, idx(b)) == 1)
        or ((kd == 2 or kd == 3) and s == -1 and n == idx(c) + idx(b) + idx(b) and has(a, t, kd, idx(c) + idx(b)) == 1 and has(b, t, 2, idx(b)) == 1 and has(c, t, kd, idx(c)) == 1)
        or ((kd == 2 and s == 1 or kd == 3 and s == -1) and (n == 0 or t != 2 and t != 4) and has(a, t, 0, n) == 1 and has(b, 0, 0, 0) == 1 and has(c, t, 1, n) == 1)
        or (s == 0 and has(a, t, 3, n) == 1 and (kd == 4 and has(b, t + 1, 3, n) == 1 or kd == 5 and has(b, t + 1, 1, n) == 1))
        or (kd <= 1 and s == 0 and n == 0 and has(a, 0, 0, 0) == 1 and has(b, 0, 0, 0) == 1)) else 0
assert has(0, 0, 0, 0) == 1 and has(1, 0, 0, 1) == 1 and has(2, 1, 0, 1) == 1 and has(3, 3, 0, 1) == 1 and has(4, 5, 0, 1) == 1 and has(5, 2, 2, 1) == 1 and has(6, 2, 3, 1) == 1 and has(7, 4, 2, 1) == 1 and has(8, 4, 3, 1) == 1
assert 4 < R and all(1 / real(2) ** litBits <= rad(i) and all(stored(i, k) == lit(i, k) - (1048576 * W ** 4 if k == 4 else 0) for k in range(R)) for i in range(9))
assert all(i < 9 or arg(i, 1) < i and arg(i, 2) < i and (
    (arg(i, 3) == i and arg(i, 0) < i and rule(tor(i), kind(i), idx(i), arg(i, 0), arg(i, 1), arg(i, 2), sg(i)) == 1
        and gap(i) + prodErr(arg(i, 0), lag(i, 0), arg(i, 1), cols(i)) + abs(sg(i)) * viewErr(arg(i, 2), lag(i, 2), cols(i)) + siz(i, lag(i, 3)) * eps ** cols(i) <= rad(i))
    or (arg(i, 0) == i and arg(i, 3) < i and sg(i) == 0 and kind(i) == 1 and has(arg(i, 1), tor(i), 0, idx(i)) == 1 and has(arg(i, 3), 0, 0, 0) == 1
        and gap(i) + 2 * siz(i, lag(i, 0)) * siz(arg(i, 1), 0) * eps ** cols(i) + abs(mid(i)) * rad(arg(i, 1)) + viewErr(arg(i, 3), lag(i, 3), cols(i)) <= rad(i) and 1 + rad(arg(i, 1)) <= mid(arg(i, 1)))) for i in range(NN))

# ---- Items: two trapezoid nodes (type 0), two poles (types 1 and 2), or a geometric series of the tail (type 3).
def ty(n: Nat) -> Nat:
    return 0 if n < n1 else 1 if n < n2 else 2 if n < n3 else 3
def ia(n: Nat) -> Nat:
    return 2 * m0 * (2 * (n // m0) + 1) if n < n1 else 2 * m1 * (2 * ((n - n1) // m1) + 1) + 2 * skip + 1 if n < n2 else 2 * m2 * (2 * ((n - n2) // m2) + 1) if n < n3 else (n - n3 + 1) // TK
def ib(n: Nat) -> Nat:
    return 2 * (n % m0) + 1 if n < n1 else 2 * ((n - n1) % m1) + 1 if n < n2 else 2 * ((n - n2) % m2) + 1 if n < n3 else (n - n3 + 1) % TK
def wired(n: Nat, t: Nat, a: Nat, b: Nat) -> Nat:
    return 1 if (
        (t < 3 and has(opd(n, 0), 2 * t, 4 if t == 0 else 5, a) == 1 and has(opd(n, 1), 2 * t, 4, b) == 1 and has(opd(n, 2), 2 * t, 3, a) == 1 and has(opd(n, 3), 2 * t + 1, 2, b) == 1
            and has(opd(n, 4), 2 * t, 2, a) == 1 and has(opd(n, 5), 2 * t, 2, b) == 1 and has(opd(n, 6), 2 * t + 1, 2, a) == 1 and has(opd(n, 7), 2 * t + 1, 2, b) == 1)
        or (t == 3 and has(opd(n, 2), 0, 1, a * (4 * n1 + 1)) == 1 and has(opd(n, 3), 1, 1, b * (4 * n1 - 1)) == 1 and has(opd(n, 4), 0, 1, 2 * a) == 1 and has(opd(n, 5), 1, 0, 2 * b) == 1)) else 0
assert all(wired(n, ty(n), ia(n), ib(n)) == 1 and all(opd(n, j) < NN for j in range(8)) for n in range(NI))
@table(4, 8)
def coef(t: Nat, j: Nat) -> Real:
    return ((real(1) if t == 0 else real(0) if t == 3 else real(2)) if j == 0 else (real(1) if t == 2 else real(0) if t == 3 else -1) if j == 1
        else real(0) if j == 2 and t == 0 else -1 if j == 4 and 2 <= t or j == 7 and t == 0 else real(1))
def cf(n: Nat, j: Nat) -> Real:
    return coef(ty(n), j)
def weight(t: Nat, a: Nat, b: Nat, e: Nat) -> Real:
    return ((-((real(1) if a == 0 else 2 * (-1) ** a) * (real(1) if b == 0 else real(2))) if t == 3 else real(0)) if e == 0
        else -2 if t == 0 else real(1) if t == 1 else -1 if t == 2 else real(0))
@table(NI, 2)
def wt(n: Nat, e: Nat) -> Real:
    return weight(ty(n), ia(n), ib(n), e)
def vw(n: Nat, j: Nat, k: Nat) -> Real:
    return view(opd(n, j), shf(n, j), k)
@table(NI, 8)
def cw(n: Nat, j: Nat) -> Real:
    return cf(n, j) * W ** shf(n, j)
def ydig(n: Nat, e: Nat, k: Nat) -> Real:
    return cw(n, 2 * e + 4) * vw(n, 2 * e + 4, k) + cw(n, 2 * e + 5) * vw(n, 2 * e + 5, k)
def yrad(n: Nat, e: Nat) -> Real:
    return abs(cf(n, 2 * e + 4)) * rad(opd(n, 2 * e + 4)) + abs(cf(n, 2 * e + 5)) * rad(opd(n, 2 * e + 5))
def ysiz(n: Nat, e: Nat) -> Real:
    return abs(cf(n, 2 * e + 4)) * siz(opd(n, 2 * e + 4), shf(n, 2 * e + 4)) + abs(cf(n, 2 * e + 5)) * siz(opd(n, 2 * e + 5), shf(n, 2 * e + 5))
def ylow(n: Nat, e: Nat) -> Real:
    return abs(cf(n, 2 * e + 4) * mid(opd(n, 2 * e + 4)) + cf(n, 2 * e + 5) * mid(opd(n, 2 * e + 5))) - yrad(n, e)
assert all(0 < ylow(n, 0) and 0 < ylow(n, 1) for n in range(NI))
def xerr(n: Nat, p: Nat) -> Real:
    return abs(cf(n, 0)) * viewErr(opd(n, 0), shf(n, 0), p) + abs(cf(n, 1)) * viewErr(opd(n, 1), shf(n, 1), p) + abs(cf(n, 2)) * prodErr(opd(n, 2), shf(n, 2), opd(n, 3), p)

# ---- The guess for a limb of a quotient.
@table(NI, 2, 2)
def laneScale(n: Nat, e: Nat, j: Nat) -> Real:
    return -two(lane(n, e, j)) if j == 0 and ydig(n, e, 0) < 0 else two(lane(n, e, j))
@table(NI, 2, 2)
def laneInv(n: Nat, e: Nat, j: Nat) -> Nat:
    return search(64, 0, real(2) ** 62 / ((ydig(n, e, 0) + j * eps * ydig(n, e, 1)) * laneScale(n, e, 0)) - 0.0000001) if start(n, e) < K else 0
def guess(n: Nat, e: Nat, k: Nat, a: Real, b: Real) -> Real:
    return limb(a, b * eps, ydig(n, e, 0), ydig(n, e, 1) * eps, laneScale(n, e, 0), laneScale(n, e, 1), lane(n, e, 2), laneInv(n, e, 0), laneInv(n, e, 1)) if k < lane(n, e, 3) else 0

# ---- Long division of the items l * S + s, by their first (e = 0) and then their second (e = 1) denominator.
# The result bounds the distance between their weighted sum and hint s.
@table(S)
def segment(s: Nat) -> Real:
    def it(l: Nat) -> Nat:
        return l * S + s
    @table(L, 2)
    def Z(l: Nat, e: Nat) -> Nat:
        return start(it(l), e)
    @table(L, 2, K + 3)
    def Y(l: Nat, e: Nat, k: Nat) -> Real:
        return ydig(it(l), e, k) if k < K - Z(l, e) + 2 else 0
    @table(L, K)
    def dg(l: Nat, k: Nat) -> Real:
        return vw(it(l), 2, k) * view(opd(it(l), 3), 0, k) if k < K - Z(l, 0) and cf(it(l), 2) != 0 else 0
    @table(L, 2, K)
    def X(l: Nat, e: Nat, k: Nat) -> Real:
        n = it(l)
        return W ** (Z(l, 0) + 1) * (cw(n, 0) * vw(n, 0, k) + cw(n, 1) * vw(n, 1, k) + (0 if cf(n, 2) == 0 else cw(n, 2) * (sum(dg(l, j) for j in range(k + 1)) - sum((vw(n, 2, j) - vw(n, 2, k - j)) * (view(opd(n, 3), 0, j) - view(opd(n, 3), 0, k - j)) for j in range((k + 1) // 2))))) if e == 0 and k < K - Z(l, 0) else 0
    def A0(l: Nat, e: Nat) -> Real:
        return 0
    def D0(l: Nat, e: Nat) -> Real:
        return 0
    def q0(i: Nat, l: Nat, e: Nat) -> Real:
        return 0
    @table(L, 2)
    def B0(l: Nat, e: Nat) -> Real:
        z = Z(l, e)
        return 0 if 0 < z else X(l, e, 0 - z) - D0(l, e) + sum((q0(z + i, l, e) - q0(0 - 1 - i, l, e)) * (Y(l, e, i + 2) - Y(l, e, 0 + 1 - z - i)) for i in range((0 - z) // 2))
    @table(L, 2)
    def Q0(l: Nat, e: Nat) -> Real:
        return 0 if 0 < Z(l, e) else guess(it(l), e, 0, A0(l, e), B0(l, e))
    @table(L, 2)
    def A1(l: Nat, e: Nat) -> Real:
        return (A0(l, e) - Q0(l, e) * Y(l, e, 0) + e * Q0(l, 0)) * W + B0(l, e) - Q0(l, e) * Y(l, e, 1)
    @table(L, 2)
    def D1(l: Nat, e: Nat) -> Real:
        return D0(l, e) + Q0(l, e) * Y(l, e, 0 - Z(l, e) + 2)
    def q1(i: Nat, l: Nat, e: Nat) -> Real:
        return q0(i, l, e) if i < 0 else q0(i, l, e) if i < 0 else Q0(l, e)
    @table(L, 2)
    def B1(l: Nat, e: Nat) -> Real:
        z = Z(l, e)
        return 0 if 1 < z else X(l, e, 1 - z) - D1(l, e) + sum((q1(z + i, l, e) - q1(1 - 1 - i, l, e)) * (Y(l, e, i + 2) - Y(l, e, 1 + 1 - z - i)) for i in range((1 - z) // 2))
    @table(L, 2)
    def Q1(l: Nat, e: Nat) -> Real:
        return 0 if 1 < Z(l, e) else guess(it(l), e, 1, A1(l, e), B1(l, e))
    @table(L, 2)
    def A2(l: Nat, e: Nat) -> Real:
        return (A1(l, e) - Q1(l, e) * Y(l, e, 0) + e * Q1(l, 0)) * W + B1(l, e) - Q1(l, e) * Y(l, e, 1)
    @table(L, 2)
    def D2(l: Nat, e: Nat) -> Real:
        return D1(l, e) + Q1(l, e) * Y(l, e, 1 - Z(l, e) + 2)
    def q2(i: Nat, l: Nat, e: Nat) -> Real:
        return q0(i, l, e) if i < 0 else q1(i, l, e) if i < 1 else Q1(l, e)
    @table(L, 2)
    def B2(l: Nat, e: Nat) -> Real:
        z = Z(l, e)
        return 0 if 2 < z else X(l, e, 2 - z) - D2(l, e) + sum((q2(z + i, l, e) - q2(2 - 1 - i, l, e)) * (Y(l, e, i + 2) - Y(l, e, 2 + 1 - z - i)) for i in range((2 - z) // 2))
    @table(L, 2)
    def Q2(l: Nat, e: Nat) -> Real:
        return 0 if 2 < Z(l, e) else guess(it(l), e, 2, A2(l, e), B2(l, e))
    @table(L, 2)
    def A3(l: Nat, e: Nat) -> Real:
        return (A2(l, e) - Q2(l, e) * Y(l, e, 0) + e * Q2(l, 0)) * W + B2(l, e) - Q2(l, e) * Y(l, e, 1)
    @table(L, 2)
    def D3(l: Nat, e: Nat) -> Real:
        return D2(l, e) + Q2(l, e) * Y(l, e, 2 - Z(l, e) + 2)
    def q3(i: Nat, l: Nat, e: Nat) -> Real:
        return q2(i, l, e) if i < 2 else q2(i, l, e) if i < 2 else Q2(l, e)
    @table(L, 2)
    def B3(l: Nat, e: Nat) -> Real:
        z = Z(l, e)
        … (2876 more lines like those above)
        return q194(i, l, e) if i < 194 else q194(i, l, e) if i < 194 else Q194(l, e)
    def res(l: Nat, e: Nat) -> Real:
        return (abs(A195(l, e)) + sum(abs(q195(i, l, e)) for i in range(K)) * ysiz(it(l), e) * eps) * eps ** K + abs(sum(q195(i, l, e) * eps ** i for i in range(K))) * yrad(it(l), e)
    @table(L)
    def err(l: Nat) -> Real:
        return (res(l, 0) + xerr(it(l), K - Z(l, 0))) / ylow(it(l), 0)
    return abs(sum((sum(wt(it(l), 0) * q195(k, l, 0) + wt(it(l), 1) * q195(k, l, 1) for l in range(L)) - hint(s, k)) * eps ** k for k in range(K))) + sum(abs(wt(it(l), 0)) * err(l) + abs(wt(it(l), 1)) * ((res(l, 1) + err(l)) / ylow(it(l), 1)) for l in range(L))

# ---- The quadrature's own errors, and the total. The loop over j only keeps the sum over k on one core, where it is exact.
gam = pi / 2 - arcsin(2 / 5)
step = pi / (20 * log(2))
top = 38616.5
NA = skip + 2 * (I1 * m1)
NB = 2 * (I2 * m2)
assert 1 < top and NA < top and top < real(NA) + 1 and (NB - 1 / 2) * pi / gam < top and top < (NB + 1 / 2) * pi / gam and 0 < abs(sin(pi * top)) and 0 < abs(cos(gam * top)) and all(0 < abs(cos(gam * (real(n) + 1))) for n in range(NA))
assert 1 / real(2) ** 30 <= sin(gam) and 1 / real(2) ** 30 <= step
topError = 8 / gam / abs(sin(pi * top)) / abs(cos(gam * top)) / (exp(2 * pi / step * top) - 1)
tailError = 6 / (1 - exp(-(pi * step))) * (exp(-(TJ * (gam * step))) ** (4 * n1) / (1 - exp(-(TJ * (gam * step)))) + exp(-(TK * (pi * step))) ** (4 * n1) / (1 - exp(-(TK * (pi * step)))))
assert all(topError / (2 * step) + tailError + sum(segment(s) for s in range(S)) + abs(sum((sum(hint(s, k) for s in range(S)) + lit(9, k)) * eps ** k for k in range(K))) <= 1 / real(2) ** tolBits for j in range(8))
```

The certificate's arrays, by value or by size: tor: 2973; kind: 2973; idx: 2973; arg: 2973 × 4; lag: 2973 × 4; cols: 2973; sg: 2973; logs: 2973 × 4; opd: 35600 × 8; shf: 35600 × 8; start: 35600 × 2; lane: 35600 × 2 × 4; words: 84 × 196 × 129; signs: 84.

## Proof

Comments that start with `-->` or `/->` are Lean's own output: what is new in the first goal and its hypotheses before the next tactic, apart from very long entries. In them, … is a subterm that hasn't changed since that goal or hypothesis was last shown.

```lean
/-! ## The residue theorem for simple poles in a rectangle -/
noncomputable section
namespace XXZ
open Filter Topology Function Complex MeasureTheory Set

def rect (a b c d : ℝ) (f : ℂ → ℂ) : ℂ :=
  (∫ x : ℝ in a..b, f (x + c * I)) - (∫ x : ℝ in a..b, f (x + d * I)) +
    I * (∫ y : ℝ in c..d, f (b + y * I)) - I * ∫ y : ℝ in c..d, f (a + y * I)

def HasRes (f : ℂ → ℂ) (p r : ℂ) : Prop := Tendsto (fun z => (z - p) * f z) (𝓝[≠] p) (𝓝 r)

lemma hasRes_div {u v : ℂ → ℂ} {p v'} (hu : ContinuousAt u p) (hv : HasDerivAt v v' p) (h0 : v p = 0) (h1 : v' ≠ 0) :
    HasRes (fun z => u z / v z) p (u p / v') := by
  refine ((hu.tendsto.mono_left nhdsWithin_le_nhds).div (hasDerivAt_iff_tendsto_slope.1 hv) h1).congr fun z => ?_
  --> z : ℂ  ⊢ (u / slope v p) z = (z - p) * (fun z => u z / v z) z
  simp only [Pi.div_apply, slope_def_field, h0, sub_zero, div_div_eq_mul_div]; /-> ⊢ u z * (z - p) / v z = (z - p) * (u z / v z) -/ ring

lemma HasRes.affine {f g u v : ℂ → ℂ} {p r r'} (h : HasRes f p r) (hu : ContinuousAt u p) (hv : ContinuousAt v p)
    (e : ∀ᶠ z in 𝓝 p, g z = f z * u z + v z) (er : r' = r * u p) : HasRes g p r' := by
  have : ContinuousAt (fun z => (z - p) * v z) p := by fun_prop
  have := (h.mul (hu.tendsto.mono_left nhdsWithin_le_nhds)).add (this.tendsto.mono_left nhdsWithin_le_nhds)
  --> this : Tendsto (fun x => (x - p) * f x * u x + (x - p) * v x) (𝓝[≠] p) (𝓝 (r * u p + (p - p) * v p))
  rw [sub_self, zero_mul, add_zero, ← er] at this
  --> this : Tendsto (fun x => (x - p) * f x * u x + (x - p) * v x) (𝓝[≠] p) (𝓝 r')
  exact this.congr' ((e.filter_mono nhdsWithin_le_nhds).mono fun z e => by simp only [e]; /-> z : ℂ;  e : g z = f z * u z + v z  ⊢ (z - p) * f z * u z + (z - p) * v z = (z - p) * (f z * u z + v z) -/ ring)

lemma rect_inv {a b c d : ℝ} {p : ℂ} (hp : p ∈ Ioo a b ×ℂ Ioo c d) :
    rect a b c d (fun z => (z - p)⁻¹) = 2 * Real.pi * I := by
  obtain ⟨⟨h1, h2⟩, h3, h4⟩ := hp
  --> h1 : a < p.re;  h2 : p.re < b;  h3 : c < p.im;  h4 : p.im < d
  have gen : ∀ (u w : ℂ) (s t : ℝ), (∀ x : ℝ, w + x * u ∈ slitPlane) →
      ∫ x : ℝ in s..t, u / (w + x * u) = log (w + t * u) - log (w + s * u) := fun u w s t h => by
    --> u w : ℂ;  s t : ℝ;  h : ∀ (x : ℝ), w + ↑x * u ∈ slitPlane
    --> ⊢ ∫ (x : ℝ) in s..t, u / (w + ↑x * u) = log (w + ↑t * u) - log (w + ↑s * u)
    refine intervalIntegral.integral_eq_sub_of_hasDerivAt (f := fun x : ℝ => log (w + x * u)) (fun x _ => ?_)
      (Continuous.intervalIntegrable (continuous_const.div (by fun_prop) fun x => slitPlane_ne_zero (h x)) _ _)
    --> x : ℝ;  x✝ : x ∈ uIcc s t  ⊢ HasDerivAt (fun x => log (w + ↑x * u)) (u / (w + ↑x * u)) x
    simpa using (((hasDerivAt_id x).ofReal_comp.mul_const u).const_add w).clog_real (h x)
  have hor : ∀ y : ℝ, y ≠ p.im → ∫ x : ℝ in a..b, (x + y * I - p)⁻¹ = log (b + y * I - p) - log (a + y * I - p) :=
    fun y hy => by
      --> y : ℝ;  hy : y ≠ p.im
      --> ⊢ ∫ (x : ℝ) in a..b, (↑x + ↑y * I - p)⁻¹ = log (↑b + ↑y * I - p) - log (↑a + ↑y * I - p)
      simpa only [one_div, show ∀ x : ℝ, y * I - p + x * 1 = x + y * I - p from fun y => by ring] using
        gen 1 (y * I - p) a b (fun x => Or.inr (by simpa [sub_eq_zero] using hy))
  have r : I * ∫ y : ℝ in c..d, (b + y * I - p)⁻¹ = log (b + d * I - p) - log (b + c * I - p) := by
    rw [← intervalIntegral.integral_const_mul]
    --> ⊢ ∫ (x : ℝ) in c..d, I * (↑b + ↑x * I - p)⁻¹ = log (↑b + ↑d * I - p) - log (↑b + ↑c * I - p)
    simpa only [div_eq_mul_inv, show ∀ y : ℝ, b - p + y * I = b + y * I - p from fun y => by ring] using
      gen I (b - p) c d (fun x => Or.inl (by simpa using h2))
  have l : I * ∫ y : ℝ in c..d, (a + y * I - p)⁻¹ = log (-(a + d * I - p)) - log (-(a + c * I - p)) := by
    have := gen (-I) (p - a) c d (fun x => Or.inl (by simpa using h1))
    --> this : ∫ (x : ℝ) in c..d, -I / (p - ↑a + ↑x * -I) = log (p - ↑a + ↑d * -I) - log (p - ↑a + ↑c * -I)
    simp only [show ∀ y : ℝ, p - a + y * -I = -(a + y * I - p) from fun y => by ring, neg_div_neg_eq] at this
    --> this : ∫ (x : ℝ) in c..d, I / (↑a + ↑x * I - p) = log (-(↑a + ↑d * I - p)) - log (-(↑a + ↑c * I - p))
    rw [← intervalIntegral.integral_const_mul]; /-> ⊢ ∫ (x : ℝ) in c..d, I * (↑a + ↑x * I - p)⁻¹ = log (-(↑a + ↑d * I - p)) - log (-(↑a + ↑c * I - p)) -/ exact this
  rw [rect, hor c h3.ne, hor d h4.ne', r, l]
  --> ⊢ log (↑b + ↑c * I - p) - log (↑a + ↑c * I - p) - (log (↑b + ↑d * I - p) - log (↑a + ↑d * I - p)) + (log (↑b + ↑d * I - p) - log (↑b + ↑c * I - p)) - (log (-(↑a + ↑d * I - p)) - log (-(↑a + ↑c * I - p))) = 2 * ↑Real.pi * I
  simp only [log, norm_neg]
  rw [arg_neg_eq_arg_sub_pi_of_im_pos (by simpa using h4), arg_neg_eq_arg_add_pi_of_im_neg (by simpa using h3)]
  push_cast; ring

lemma rect_lin {a b c d : ℝ} (hab : a ≤ b) (hcd : c ≤ d) {f g k : ℂ → ℂ} (r : ℂ)
    (h : ∀ z ∈ Icc a b ×ℂ Icc c d, z ∉ Ioo a b ×ℂ Ioo c d → ContinuousAt g z ∧ ContinuousAt k z ∧ f z = g z + r * k z) :
    rect a b c d f = rect a b c d g + r * rect a b c d k := by
  have gen : ∀ (γ : ℝ → ℂ) (s t : ℝ), s ≤ t → Continuous γ →
      (∀ x ∈ Icc s t, γ x ∈ Icc a b ×ℂ Icc c d ∧ γ x ∉ Ioo a b ×ℂ Ioo c d) →
      ∫ x in s..t, f (γ x) = (∫ x in s..t, g (γ x)) + r * ∫ x in s..t, k (γ x) := fun γ s t st hγ m => by
    --> γ : ℝ → ℂ;  s t : ℝ;  st : s ≤ t;  hγ : Continuous γ
    --> m : ∀ x ∈ Icc s t, γ x ∈ Icc a b ×ℂ Icc c d ∧ γ x ∉ Ioo a b ×ℂ Ioo c d
    --> ⊢ ∫ (x : ℝ) in s..t, f (γ x) = (∫ (x : ℝ) in s..t, g (γ x)) + r * ∫ (x : ℝ) in s..t, k (γ x)
    rw [← uIcc_of_le st] at m
    --> m : ∀ x ∈ uIcc s t, γ x ∈ Icc a b ×ℂ Icc c d ∧ γ x ∉ Ioo a b ×ℂ Ioo c d
    have H := fun x hx => h _ (m x hx).1 (m x hx).2
    --> H : ∀ x ∈ uIcc s t, ContinuousAt g (γ x) ∧ ContinuousAt k (γ x) ∧ f (γ x) = g (γ x) + r * k (γ x)
    rw [← intervalIntegral.integral_const_mul, ← intervalIntegral.integral_add]
    --> ⊢ ∫ (x : ℝ) in s..t, f (γ x) = ∫ (x : ℝ) in s..t, g (γ x) + r * k (γ x)
    · exact intervalIntegral.integral_congr fun x hx => (H x hx).2.2
    --> ⊢ IntervalIntegrable (fun x => g (γ x)) volume s t
    · exact ContinuousOn.intervalIntegrable fun x hx => ((H x hx).1.comp hγ.continuousAt).continuousWithinAt
    --> ⊢ IntervalIntegrable (fun x => r * k (γ x)) volume s t
    · exact .const_mul (ContinuousOn.intervalIntegrable fun x hx => ((H x hx).2.1.comp hγ.continuousAt).continuousWithinAt) _
  unfold rect
  rw [gen (fun x => x + c * I) a b hab (by fun_prop), gen (fun x => x + d * I) a b hab (by fun_prop),
    gen (fun x => b + x * I) c d hcd (by fun_prop), gen (fun x => a + x * I) c d hcd (by fun_prop)]
  · ring
  --> ⊢ ∀ x ∈ Icc c d, ↑a + ↑x * I ∈ Icc a b ×ℂ Icc c d ∧ ↑a + ↑x * I ∉ Ioo a b ×ℂ Ioo c d
  all_goals intro x hx; simp [mem_reProdIm, hx.1, hx.2, hab, hcd]

theorem residues {a b c d : ℝ} (hab : a ≤ b) (hcd : c ≤ d) {ι : Type} (S : Finset ι) (P r : ι → ℂ) (f : ℂ → ℂ)
    (inj : InjOn P S) (hP : ∀ i ∈ S, P i ∈ Ioo a b ×ℂ Ioo c d) (hr : ∀ i ∈ S, HasRes f (P i) (r i))
    (hf : ∀ z ∈ Icc a b ×ℂ Icc c d, (∀ i ∈ S, z ≠ P i) → DifferentiableAt ℂ f z) :
    rect a b c d f = 2 * Real.pi * I * ∑ i ∈ S, r i := by
  classical
  induction S using Finset.induction generalizing f with
  | empty =>
    --> inj : InjOn P ↑∅;  hP : ∀ i ∈ ∅, P i ∈ Ioo a b ×ℂ Ioo c d;  hr : ∀ i ∈ ∅, HasRes f (P i) (r i)
    --> hf : ∀ z ∈ Icc a b ×ℂ Icc c d, (∀ i ∈ ∅, z ≠ P i) → DifferentiableAt ℂ f z
    --> ⊢ rect a b c d f = 2 * ↑Real.pi * I * ∑ i ∈ ∅, r i
    simpa [rect] using integral_boundary_rect_eq_zero_of_differentiableOn f ⟨a, c⟩ ⟨b, d⟩ fun z hz =>
      (hf z (by simpa [hab, hcd] using hz) (by simp)).differentiableWithinAt
  | insert i S hi ih =>
    --> i : ι;  hi : i ∉ S
    --> ih : ∀ (f : ℂ → ℂ), InjOn P ↑S → (∀ i ∈ S, P i ∈ Ioo a b ×ℂ Ioo c d) → (∀ i ∈ S, HasRes f (P i) (r i)) → (∀ z ∈ Icc a b ×ℂ Icc c d, (∀ i ∈ S, z ≠ P i) → DifferentiableAt ℂ f z) → rect a b c d f = 2 * ↑Real.pi * I * ∑ i ∈ S, r i
    --> inj : InjOn P ↑(insert i S);  hP : ∀ i_1 ∈ insert i S, P i_1 ∈ Ioo a b ×ℂ Ioo c d
    --> hr : ∀ i_1 ∈ insert i S, HasRes f (P i_1) (r i_1)
    --> hf : ∀ z ∈ Icc a b ×ℂ Icc c d, (∀ i_1 ∈ insert i S, z ≠ P i_1) → DifferentiableAt ℂ f z
    --> ⊢ rect a b c d f = 2 * ↑Real.pi * I * ∑ i ∈ insert i S, r i
    simp only [Finset.forall_mem_insert] at hP hr hf
    --> hP : P i ∈ Ioo a b ×ℂ Ioo c d ∧ ∀ x ∈ S, P x ∈ Ioo a b ×ℂ Ioo c d
    --> hr : HasRes f (P i) (r i) ∧ ∀ x ∈ S, HasRes f (P x) (r x)
    --> hf : ∀ z ∈ Icc a b ×ℂ Icc c d, (z ≠ P i ∧ ∀ x ∈ S, z ≠ P x) → DifferentiableAt ℂ f z
    have ne : ∀ j ∈ S, P j ≠ P i := fun j hj e => hi (inj (by simp [hj]) (by simp) e ▸ hj)
    let g := fun z => f z - r i * (z - P i)⁻¹
    let G := update g (P i) (limUnder (𝓝[≠] P i) g)
    have di : ∀ z, z ≠ P i → DifferentiableAt ℂ (fun z => (z - P i)⁻¹) z := fun z hz =>
      (differentiableAt_id.sub_const _).inv (sub_ne_zero.2 hz)
    have dg : ∀ z ∈ Icc a b ×ℂ Icc c d, z ≠ P i → (∀ i ∈ S, z ≠ P i) → DifferentiableAt ℂ g z :=
      fun z h1 h2 h3 => (hf z h1 ⟨h2, h3⟩).sub ((di z h2).const_mul _)
    have eq : ∀ z, z ≠ P i → G =ᶠ[𝓝 z] g := fun z hz => (eventually_ne_nhds hz).mono fun _ h => update_of_ne h _ _
    have dG : ∀ z ∈ Icc a b ×ℂ Icc c d, (∀ i ∈ S, z ≠ P i) → DifferentiableAt ℂ G z := fun z h1 h3 => by
      --> z : ℂ;  h1 : z ∈ Icc a b ×ℂ Icc c d;  h3 : ∀ i ∈ S, z ≠ P i  ⊢ DifferentiableAt ℂ G z
      by_cases h2 : z = P i
      swap; /-> h2 : ¬z = P i -/ exact (dg z h1 h2 h3).congr_of_eventuallyEq (eq z h2)
      --> h2 : z = P i
      subst h2
      --> h1 : P i ∈ Icc a b ×ℂ Icc c d;  h3 : ∀ i_1 ∈ S, P i ≠ P i_1  ⊢ DifferentiableAt ℂ G (P i)
      have nb : ∀ᶠ z in 𝓝 (P i), z ∈ Ioo a b ×ℂ Ioo c d ∧ ∀ j ∈ S, z ≠ P j :=
        ((isOpen_Ioo.reProdIm isOpen_Ioo).eventually_mem hP.1).and
          (S.eventually_all.2 fun j hj => eventually_ne_nhds (h3 j hj))
      refine (differentiableOn_update_limUnder_of_isLittleO nb (fun z hz => (dg z
        ⟨Ioo_subset_Icc_self hz.1.1.1, Ioo_subset_Icc_self hz.1.1.2⟩ hz.2 hz.1.2).differentiableWithinAt) ?_).differentiableAt nb
      --> ⊢ (fun z => g z - g (P i)) =o[𝓝[≠] P i] fun z => (z - P i)⁻¹
      have := (hr.1.affine (g := fun z => f z - g (P i)) (u := fun _ => 1) (v := fun _ => -g (P i)) (r' := r i)
        continuousAt_const continuousAt_const (.of_forall fun z => by ring) (by simp)).sub_const (r i)
      --> this : Tendsto (fun x => (x - P i) * (fun z => f z - g (P i)) x - r i) (𝓝[≠] P i) (𝓝 (r i - r i))
      rw [sub_self] at this
      --> this : Tendsto (fun x => (x - P i) * (fun z => f z - g (P i)) x - r i) (𝓝[≠] P i) (𝓝 0)
      refine Asymptotics.isLittleO_of_tendsto' ?_ (this.congr' ?_) <;>
        filter_upwards [self_mem_nhdsWithin] with z hz <;> have hz := sub_ne_zero.2 hz
      --> hz✝ : z ∈ {P i}ᶜ;  hz : z - P i ≠ 0  ⊢ (z - P i)⁻¹ = 0 → g z - g (P i) = 0
      · simp [hz]
      --> hz✝ : z ∈ {P i}ᶜ;  hz : z - P i ≠ 0
      --> ⊢ (z - P i) * (f z - g (P i)) - r i = (g z - g (P i)) / (z - P i)⁻¹
      · generalize g (P i) = w; simp only [g]; field_simp; /-> w : ℂ  ⊢ (z - P i) * (f z - w) - r i = (z - P i) * f z - r i - (z - P i) * w -/ ring
    rw [rect_lin hab hcd (g := G) (k := fun z => (z - P i)⁻¹) (r i), rect_inv hP.1,
      ih G (inj.mono (by simp)) hP.2 _ dG, Finset.sum_insert hi]
    --> ⊢ 2 * ↑Real.pi * I * ∑ i ∈ S, r i + r i * (2 * ↑Real.pi * I) = 2 * ↑Real.pi * I * (r i + ∑ x ∈ S, r x)
    · ring
    --> ⊢ ∀ i ∈ S, HasRes G (P i) (r i)
    · intro j hj
      --> j : ι;  hj : j ∈ S  ⊢ HasRes G (P j) (r j)
      exact (hr.2 j hj).affine (u := fun _ => 1) continuousAt_const ((di _ (ne j hj)).const_mul (-r i)).continuousAt
        ((eq _ (ne j hj)).mono fun z e => by simp only [e, g]; ring) (by simp)
    --> ⊢ ∀ z ∈ Icc a b ×ℂ Icc c d, z ∉ Ioo a b ×ℂ Ioo c d → ContinuousAt G z ∧ ContinuousAt (fun z => (z - P i)⁻¹) z ∧ f z = G z + r i * (z - P i)⁻¹
    · intro z h1 h2
      --> z : ℂ;  h1 : z ∈ Icc a b ×ℂ Icc c d;  h2 : z ∉ Ioo a b ×ℂ Ioo c d
      have n : z ≠ P i := fun e => h2 (e ▸ hP.1)
      exact ⟨(dG z h1 fun j hj e => h2 (e ▸ hP.2 j hj)).continuousAt, (di z n).continuousAt, by simp [G, n, g]⟩

end XXZ
end

/-! ## The kernels of the Bethe ansatz and their Fourier transforms -/
noncomputable section
namespace XXZ
open Filter Topology Function Real MeasureTheory Set
open scoped FourierTransform

def k0 (a x : ℝ) : ℝ := sin a / (2 * π) / (cosh x + cos a)
def th (a x : ℝ) : ℝ := arctan (tan (a / 2) * tanh (x / 2))

lemma cos_half_pos {a : ℝ} (h : |a| < π) : 0 < cos (a / 2) := by
  have := abs_lt.1 h
  --> this : -π < a ∧ a < π
  exact cos_pos_of_mem_Ioo ⟨by linarith, by linarith⟩

lemma den_pos {a : ℝ} (h : |a| < π) (x) : 0 < cosh x + cos a := by
  have := cos_half_pos h
  --> this : 0 < cos (a / 2)
  have e := cos_sq (a / 2)
  --> e : cos (a / 2) ^ 2 = 1 / 2 + cos (2 * (a / 2)) / 2
  rw [mul_div_cancel₀ _ two_ne_zero] at e
  --> e : cos (a / 2) ^ 2 = 1 / 2 + cos a / 2
  nlinarith [one_le_cosh x]

lemma k0_nonneg {a : ℝ} (h : |a| < π) (h0 : 0 ≤ a) (x) : 0 ≤ k0 a x := by
  have := den_pos h x
  --> this : 0 < cosh x + cos a
  have := sin_nonneg_of_nonneg_of_le_pi h0 (abs_lt.1 h).2.le
  --> this : 0 ≤ sin a
  unfold k0; /-> ⊢ 0 ≤ sin a / (2 * π) / (cosh x + cos a) -/ positivity

lemma k0_neg (a x) : k0 (-a) x = -k0 a x := by simp [k0, neg_div]
lemma k0_even (a x) : k0 a (-x) = k0 a x := by simp [k0]
lemma th_odd (a x) : th a (-x) = -th a x := by simp [th, neg_div]

lemma k0_cont {a : ℝ} (h : |a| < π) : Continuous (k0 a) :=
  continuous_const.div (by fun_prop) fun x => (den_pos h x).ne'

lemma th_deriv {a : ℝ} (h : |a| < π) (x) : HasDerivAt (th a) (π * k0 a x) x := by
  have d := (hasDerivAt_id' x).div_const 2
  --> d : HasDerivAt (fun x => x / 2) (1 / 2) x
  have := ((d.sinh.fun_div d.cosh (cosh_pos _).ne').const_mul (tan (a / 2))).arctan
  --> this : HasDerivAt (fun x => arctan (tan (a / 2) * (sinh (x / 2) / cosh (x / 2)))) (1 / (1 + (tan (a / 2) * (sinh (x / 2) / cosh (x / 2))) ^ 2) * (tan (a / 2) * ((cosh (x / 2) * (1 / 2) * cosh (x / 2) - sinh (x / 2) * (sinh (x / 2) * (1 / 2))) / cosh (x / 2) ^ 2))) x
  unfold th; simp only [tanh_eq_sinh_div_cosh]
  --> ⊢ HasDerivAt (fun x => arctan (tan (a / 2) * (sinh (x / 2) / cosh (x / 2)))) (π * k0 a x) x
  refine this.congr_deriv ?_
  --> ⊢ 1 / (1 + … ^ 2) * (tan (a / 2) * ((cosh (x / 2) * (1 / 2) * cosh (x / 2) - sinh (x / 2) * (sinh (x / 2) * (1 / 2))) / cosh (x / 2) ^ 2)) = π * k0 a x
  have c := cos_half_pos h
  --> c : 0 < cos (a / 2)
  have := cosh_pos (x / 2)
  --> this : 0 < cosh (x / 2)
  have e1 := sin_two_mul (a / 2)
  --> e1 : sin (2 * (a / 2)) = 2 * sin (a / 2) * cos (a / 2)
  have e2 := cos_two_mul (a / 2)
  --> e2 : cos (2 * (a / 2)) = 2 * cos (a / 2) ^ 2 - 1
  have e3 := cosh_two_mul (x / 2)
  --> e3 : cosh (2 * (x / 2)) = cosh (x / 2) ^ 2 + sinh (x / 2) ^ 2
  rw [mul_div_cancel₀ _ two_ne_zero] at e1 e2 e3
  --> e1 : sin a = 2 * sin (a / 2) * cos (a / 2);  e2 : cos a = 2 * cos (a / 2) ^ 2 - 1
  --> e3 : cosh x = cosh (x / 2) ^ 2 + sinh (x / 2) ^ 2
  have e : cosh x + cos a = 2 * (cos (a / 2) ^ 2 * cosh (x / 2) ^ 2 + sin (a / 2) ^ 2 * sinh (x / 2) ^ 2) := by
    rw [e2, e3, sin_sq, cosh_sq]; /-> ⊢ sinh (x / 2) ^ 2 + 1 + sinh (x / 2) ^ 2 + (2 * cos (a / 2) ^ 2 - 1) = 2 * (cos (a / 2) ^ 2 * (sinh (x / 2) ^ 2 + 1) + (1 - cos (a / 2) ^ 2) * sinh (x / 2) ^ 2) -/ ring
  rw [k0, e, e1, tan_eq_sin_div_cos]
  --> ⊢ 1 / (1 + (sin (a / 2) / cos (a / 2) * (sinh (x / 2) / cosh (x / 2))) ^ 2) * (sin (a / 2) / cos (a / 2) * …) = π * (2 * sin (a / 2) * cos (a / 2) / (2 * π) / (2 * (cos (a / 2) ^ 2 * cosh (x / 2) ^ 2 + sin (a / 2) ^ 2 * sinh (x / 2) ^ 2)))
  field_simp
  --> ⊢ sin (a / 2) * (cosh (x / 2) ^ 2 - sinh (x / 2) ^ 2) = sin (a / 2)
  rw [cosh_sq]; /-> ⊢ sin (a / 2) * (sinh (x / 2) ^ 2 + 1 - sinh (x / 2) ^ 2) = sin (a / 2) -/ ring

lemma tanh_exp (x : ℝ) : tanh x = (1 - exp (-(2 * x))) / (1 + exp (-(2 * x))) := by
  rw [tanh_eq_sinh_div_cosh, sinh_eq, cosh_eq, exp_neg, exp_neg, two_mul, exp_add]
  --> ⊢ (rexp x - (rexp x)⁻¹) / 2 / ((rexp x + (rexp x)⁻¹) / 2) = (1 - (rexp x * rexp x)⁻¹) / (1 + (rexp x * rexp x)⁻¹)
  have := exp_pos x
  --> this : 0 < rexp x
  field_simp

lemma tanh_lim : Tendsto (fun x => tanh (x / 2)) atTop (𝓝 1) := by
  have := tendsto_exp_neg_atTop_nhds_zero
  --> this : Tendsto (fun x => rexp (-x)) atTop (𝓝 0)
  simpa [tanh_exp, mul_div_cancel₀, Pi.div_def] using (this.const_sub 1).div (this.const_add 1) (by simp)

lemma arctan_tan_half {a : ℝ} (h : |a| < π) : arctan (tan (a / 2)) = a / 2 := by
  have := abs_lt.1 h
  --> this : -π < a ∧ a < π
  exact arctan_tan (by linarith) (by linarith)

lemma th_top {a : ℝ} (h : |a| < π) : Tendsto (th a) atTop (𝓝 (a / 2)) := by
  have := (continuous_arctan.tendsto _).comp (tanh_lim.const_mul (tan (a / 2)))
  --> this : Tendsto (arctan ∘ fun x => tan (a / 2) * tanh (x / 2)) atTop (𝓝 (arctan (tan (a / 2) * 1)))
  rwa [mul_one, arctan_tan_half h] at this

lemma th_bot {a : ℝ} (h : |a| < π) : Tendsto (th a) atBot (𝓝 (-(a / 2))) := by
  simpa [th_odd] using ((th_top h).comp tendsto_neg_atBot_atTop).neg

lemma integrable_exp_abs {c : ℝ} (h : 0 < c) : Integrable fun x : ℝ => exp (-c * |x|) := by
  rw [← integrableOn_univ, ← Iic_union_Ioi (a := 0)]
  exact .union ((integrableOn_exp_mul_Iic h 0).congr_fun (fun x hx => by simp [abs_of_nonpos (mem_Iic.1 hx)]) measurableSet_Iic)
    ((exp_neg_integrableOn_Ioi 0 h).congr_fun (fun x hx => by simp [abs_of_pos (mem_Ioi.1 hx)]) measurableSet_Ioi)

lemma exp_le_cosh (x : ℝ) : exp |x| ≤ 2 * cosh x := by
  rw [← cosh_abs, cosh_eq]; /-> ⊢ rexp |x| ≤ 2 * ((rexp |x| + rexp (-|x|)) / 2) -/ linarith [exp_pos (-|x|)]

lemma k0_le {a : ℝ} (h : |a| < π) : ∃ C ≥ 0, ∀ x, |k0 a x| ≤ C * exp (-1 * |x|) := by
  have c := den_pos h 0
  --> c : 0 < cosh 0 + cos a
  rw [cosh_zero] at c
  --> c : 0 < 1 + cos a
  refine ⟨|sin a / (2 * π)| / ((1 + cos a) / 4), by positivity, fun x => ?_⟩
  --> x : ℝ  ⊢ |k0 a x| ≤ |sin a / (2 * π)| / ((1 + cos a) / 4) * rexp (-1 * |x|)
  rw [k0, abs_div, abs_of_pos (den_pos h x), neg_one_mul, exp_neg, ← div_eq_mul_inv, div_div]
  --> ⊢ |sin a / (2 * π)| / (cosh x + cos a) ≤ |sin a / (2 * π)| / ((1 + cos a) / 4 * rexp |x|)
  gcongr
  --> ⊢ (1 + cos a) / 4 * rexp |x| ≤ cosh x + cos a
  nlinarith [exp_le_cosh x, one_le_cosh x, cos_le_one a]

lemma k0_int {a : ℝ} (h : |a| < π) : Integrable (k0 a) := by
  obtain ⟨C, -, hC⟩ := k0_le h
  --> C : ℝ;  hC : ∀ (x : ℝ), |k0 a x| ≤ C * rexp (-1 * |x|)
  exact ((integrable_exp_abs one_pos).const_mul C).mono' (k0_cont h).aestronglyMeasurable (.of_forall hC)

lemma norm_cosh_sq (z : ℂ) : ‖Complex.cosh z‖ ^ 2 = sinh z.re ^ 2 + cos z.im ^ 2 := by
  have : Complex.cosh z = (cosh z.re * cos z.im : ℝ) + (sinh z.re * sin z.im : ℝ) * Complex.I := by
    nth_rw 1 [← z.re_add_im]; rw [Complex.cosh_add, Complex.cosh_mul_I, Complex.sinh_mul_I]; push_cast; ring
  rw [this, Complex.sq_norm, Complex.normSq_add_mul_I, mul_pow, mul_pow, cosh_sq, sin_sq]; ring

lemma norm_sinh_sq (z : ℂ) : ‖Complex.sinh z‖ ^ 2 = sinh z.re ^ 2 + sin z.im ^ 2 := by
  have : Complex.sinh z = (sinh z.re * cos z.im : ℝ) + (cosh z.re * sin z.im : ℝ) * Complex.I := by
    nth_rw 1 [← z.re_add_im]; rw [Complex.sinh_add, Complex.cosh_mul_I, Complex.sinh_mul_I]; push_cast; ring
  rw [this, Complex.sq_norm, Complex.normSq_add_mul_I, mul_pow, mul_pow, cosh_sq, sin_sq]; ring

open Complex in
lemma k0_contour {a : ℝ} (h0 : 0 < a) (h1 : a < π) (w : ℝ) :
    (1 - Real.exp (-(2 * π * w)) : ℝ) * ∫ x : ℝ, cexp (w * x * I) * k0 a x =
      (Real.exp (-((π - a) * w)) - Real.exp (-((π + a) * w)) : ℝ) := by
  have h : |a| < π := by rwa [abs_of_pos h0]
  have pp := pi_pos
  --> pp : 0 < π
  have sa : (Real.sin a : ℂ) ≠ 0 := by exact_mod_cast (sin_pos_of_pos_of_lt_pi h0 h1).ne'
  let u : ℂ → ℂ := fun z => cexp (w * z * I) * (Real.sin a / (2 * π) : ℝ)
  let f : ℂ → ℂ := fun z => u z / (Complex.cosh z + Real.cos a)
  have ui : ∀ x y : ℝ, u (x + y * I) = Real.exp (-(y * w)) * u x := fun x y => by
    --> x y : ℝ  ⊢ u (↑x + ↑y * I) = ↑(rexp (-(y * w))) * u ↑x
    simp only [u, ofReal_exp, ← mul_assoc, ← Complex.exp_add]; congr 2; push_cast; /-> ⊢ ↑w * (↑x + ↑y * I) * I = -(↑y * ↑w) + ↑w * ↑x * I -/ linear_combination w * y * I_sq
  have res : ∀ X > 0, rect (-X) X 0 (2 * π) f = (Real.exp (-((π - a) * w)) - Real.exp (-((π + a) * w)) : ℝ) := fun X hX => by
    --> X : ℝ;  hX : X > 0  ⊢ rect (-X) X 0 (2 * π) f = ↑(rexp (-((π - a) * w)) - rexp (-((π + a) * w)))
    rw [residues (by linarith) (by linarith) {π - a, π + a} (fun y : ℝ => y * I) (fun y => u (y * I) / (Real.sin y * I)) f
      (fun x _ y _ e => by simpa using e), Finset.sum_pair (by linarith)]
    --> ⊢ 2 * ↑π * I * (u (↑(π - a) * I) / (↑(Real.sin (π - a)) * I) + u (↑(π + a) * I) / (↑(Real.sin (π + a)) * I)) = …
    · have := ui 0
      --> this : ∀ (y : ℝ), u (↑0 + ↑y * I) = ↑(rexp (-(y * w))) * u ↑0
      simp only [ofReal_zero, zero_add] at this
      --> this : ∀ (y : ℝ), u (↑y * I) = ↑(rexp (-(y * w))) * u 0
      simp only [this, Real.sin_pi_sub, add_comm π a, Real.sin_add_pi]
      --> ⊢ 2 * ↑π * I * (↑(rexp (-((π - a) * w))) * u 0 / (↑(Real.sin a) * I) + ↑(rexp (-((a + π) * w))) * u 0 / (↑(-Real.sin a) * I)) = ↑(rexp (-((π - a) * w)) - rexp (-((a + π) * w)))
      simp only [u, mul_zero, zero_mul, Complex.exp_zero, ofReal_sub, ofReal_neg, ofReal_div, ofReal_mul, ofReal_ofNat]
      --> ⊢ 2 * ↑π * I * (↑(rexp (-((π - a) * w))) * (1 * (↑(Real.sin a) / (2 * ↑π))) / (↑(Real.sin a) * I) + ↑(rexp (-((a + π) * w))) * (1 * (↑(Real.sin a) / (2 * ↑π))) / (-↑(Real.sin a) * I)) = ↑(rexp (-((π - a) * w))) - ↑(rexp (-((a + π) * w)))
      field_simp; /-> ⊢ ↑(rexp (-((π - a) * w))) + -↑(rexp (-(w * (a + π)))) = ↑(rexp (-((π - a) * w))) - ↑(rexp (-(w * (a + π)))) -/ ring
    --> ⊢ ∀ i ∈ {π - a, π + a}, ↑i * I ∈ Ioo (-X) X ×ℂ Ioo 0 (2 * π)
    · simp [mem_reProdIm, hX]; /-> ⊢ (a < π ∧ π - a < 2 * π) ∧ 0 < π + a ∧ π + a < 2 * π -/ refine ⟨⟨?_, ?_⟩, ?_, ?_⟩ <;> linarith
    --> ⊢ ∀ i ∈ {π - a, π + a}, HasRes f (↑i * I) (u (↑i * I) / (↑(Real.sin i) * I))
    · intro y hy
      --> y : ℝ;  hy : y ∈ {π - a, π + a}  ⊢ HasRes f (↑y * I) (u (↑y * I) / (↑(Real.sin y) * I))
      have : Real.cos y = -Real.cos a ∧ (Real.sin y : ℂ) ≠ 0 := by
        rcases (by simpa using hy : y = π - a ∨ y = π + a) with rfl | rfl
        --> hy : π - a ∈ {π - a, π + a}  ⊢ Real.cos (π - a) = -Real.cos a ∧ ↑(Real.sin (π - a)) ≠ 0
        · rw [Real.sin_pi_sub]; /-> ⊢ Real.cos (π - a) = -Real.cos a ∧ ↑(Real.sin a) ≠ 0 -/ exact ⟨by simp, sa⟩
        --> hy : π + a ∈ {π - a, π + a}  ⊢ Real.cos (π + a) = -Real.cos a ∧ ↑(Real.sin (π + a)) ≠ 0
        · rw [add_comm, Real.sin_add_pi]; /-> ⊢ Real.cos (a + π) = -Real.cos a ∧ ↑(-Real.sin a) ≠ 0 -/ exact ⟨by simp, by simpa using sa⟩
      refine hasRes_div (by fun_prop) (((Complex.hasDerivAt_cosh _).add_const _).congr_deriv (by simp [sinh_mul_I])) ?_
        (mul_ne_zero this.2 I_ne_zero)
      --> ⊢ Complex.cosh (↑y * I) + ↑(Real.cos a) = 0
      rw [cosh_mul_I, ← ofReal_cos, this.1]; /-> ⊢ ↑(-Real.cos a) + ↑(Real.cos a) = 0 -/ simp
    --> ⊢ ∀ z ∈ Icc (-X) X ×ℂ Icc 0 (2 * π), (∀ i ∈ {π - a, π + a}, z ≠ ↑i * I) → DifferentiableAt ℂ f z
    · intro z hz hn
      --> z : ℂ;  hz : z ∈ Icc (-X) X ×ℂ Icc 0 (2 * π);  hn : ∀ i ∈ {π - a, π + a}, z ≠ ↑i * I
      refine DifferentiableAt.div (by fun_prop) (by fun_prop) fun e => ?_
      --> e : Complex.cosh z + ↑(Real.cos a) = 0  ⊢ False
      obtain ⟨k, hk⟩ := (Complex.cos_eq_cos_iff (x := π - a) (y := -(z * I))).1 (by
        --> ⊢ Complex.cos (↑π - ↑a) = Complex.cos (-(z * I))
        rw [Complex.cos_neg, cos_mul_I, Complex.cos_pi_sub, ← ofReal_cos]; /-> ⊢ -↑(Real.cos a) = Complex.cosh z -/ linear_combination -e)
      --> k : ℤ;  hk : -(z * I) = 2 * ↑k * ↑π + (↑π - ↑a) ∨ -(z * I) = 2 * ↑k * ↑π - (↑π - ↑a)
      obtain ⟨-, z0, z1⟩ := hz
      --> z0 : 0 ≤ z.im;  z1 : z.im ≤ 2 * π
      simp [Complex.ext_iff] at hk hn
      --> hk : z.im = 2 * ↑k * π + (π - a) ∧ z.re = 0 ∨ z.im = 2 * ↑k * π - (π - a) ∧ z.re = 0
      --> hn : (z.re = 0 → ¬z.im = π - a) ∧ (z.re = 0 → ¬z.im = π + a)
      rcases hk with ⟨e1, e2⟩ | ⟨e1, e2⟩
      --> e1 : z.im = 2 * ↑k * π + (π - a);  e2 : z.re = 0
      · have a1 : (-1 : ℝ) < k := by nlinarith
        have a2 : (k : ℝ) < 1 := by nlinarith
        obtain rfl : k = 0 := by norm_cast at a1 a2; /-> a1 : Int.negSucc 0 < k;  a2 : k < 1 -/ omega
        exact hn.1 e2 (by simpa using e1)
      --> e1 : z.im = 2 * ↑k * π - (π - a);  e2 : z.re = 0
      · have a1 : (0 : ℝ) < k := by nlinarith
        have a2 : (k : ℝ) < 2 := by nlinarith
        obtain rfl : k = 1 := by norm_cast at a1 a2; /-> a1 : 0 < k;  a2 : k < 2 -/ omega
        exact hn.2 e2 (by push_cast at e1; /-> e1 : z.im = 2 * 1 * π - (π - a)  ⊢ z.im = π + a -/ linarith)
  have f0 : ∀ x : ℝ, f x = cexp (w * x * I) * k0 a x := fun x => by simp [f, u, k0, mul_div_assoc]
  have f1 : ∀ x : ℝ, f (x + (2 * π : ℝ) * I) = Real.exp (-(2 * π * w)) * f x := fun x => by
    --> x : ℝ  ⊢ f (↑x + ↑(2 * π) * I) = ↑(rexp (-(2 * π * w))) * f ↑x
    simp only [f, ui, Complex.cosh_add, cosh_mul_I, sinh_mul_I]; /-> ⊢ ↑(rexp (-(2 * π * w))) * u ↑x / (Complex.cosh ↑x * Complex.cos ↑(2 * π) + Complex.sinh ↑x * (Complex.sin ↑(2 * π) * I) + ↑(Real.cos a)) = ↑(rexp (-(2 * π * w))) * (u ↑x / (Complex.cosh ↑x + ↑(Real.cos a))) -/ simp [mul_div_assoc]
  have int : Integrable fun x : ℝ => cexp (w * x * I) * k0 a x :=
    (k0_int h).ofReal.bdd_mul (c := 1) (by fun_prop) (.of_forall fun x => by simp [norm_exp])
  have side : ∀ g : ℝ → ℝ, (∀ x, x ≤ |g x|) → Tendsto (fun X => ∫ y : ℝ in 0..2 * π, f (g X + y * I)) atTop (𝓝 0) := fun g hg => by
    --> g : ℝ → ℝ;  hg : ∀ (x : ℝ), x ≤ |g x|
    --> ⊢ Tendsto (fun X => ∫ (y : ℝ) in 0..2 * π, f (↑(g X) + ↑y * I)) atTop (𝓝 0)
    refine squeeze_zero_norm' (a := fun X => Real.exp (2 * π * |w|) * |Real.sin a / (2 * π)| / (X + -1) * |2 * π - 0|) ?_ ?_
    --> ⊢ ∀ᶠ (n : ℝ) in atTop, ‖∫ (y : ℝ) in 0..2 * π, f (↑(g n) + ↑y * I)‖ ≤ rexp (2 * π * |w|) * |Real.sin a / (2 * π)| / (n + -1) * |2 * π - 0|
    · filter_upwards [eventually_gt_atTop 1] with X hX
      --> X : ℝ;  hX : 1 < X  ⊢ ‖∫ (y : ℝ) in 0..2 * π, f (↑(g X) + ↑y * I)‖ ≤ … / (X + -1) * |2 * π - 0|
      refine intervalIntegral.norm_integral_le_of_norm_le_const fun y hy => ?_
      --> y : ℝ;  hy : y ∈ uIoc 0 (2 * π)
      --> ⊢ ‖f (↑(g X) + ↑y * I)‖ ≤ rexp (2 * π * |w|) * |Real.sin a / (2 * π)| / (X + -1)
      rw [uIoc_of_le (by linarith)] at hy
      --> hy : y ∈ Ioc 0 (2 * π)
      simp only [f]; rw [norm_div]
      --> ⊢ ‖u (↑(g X) + ↑y * I)‖ / ‖Complex.cosh (↑(g X) + ↑y * I) + ↑(Real.cos a)‖ ≤ …
      gcongr
      --> ⊢ 0 < X + -1
      · linarith
      --> ⊢ ‖u (↑(g X) + ↑y * I)‖ ≤ rexp (2 * π * |w|) * |Real.sin a / (2 * π)|
      · simp only [u]; rw [norm_mul, norm_real, norm_exp, Real.norm_eq_abs]
        --> ⊢ rexp (↑w * (↑(g X) + ↑y * I) * I).re * |Real.sin a / (2 * π)| ≤ rexp (2 * π * |w|) * |Real.sin a / (2 * π)|
        gcongr; simp; /-> ⊢ -(w * y) ≤ 2 * π * |w| -/ nlinarith [hy.1, hy.2, neg_abs_le w, abs_nonneg w]
      --> ⊢ X + -1 ≤ ‖Complex.cosh (↑(g X) + ↑y * I) + ↑(Real.cos a)‖
      · have a1 : |Real.sinh (g X)| ≤ ‖Complex.cosh (g X + y * I)‖ :=
          abs_le_of_sq_le_sq (by rw [norm_cosh_sq]; simp [sq_nonneg]) (norm_nonneg _)
        have a2 := norm_le_add_norm_add (Complex.cosh (g X + y * I)) (Real.cos a)
        --> a2 : ‖Complex.cosh (↑(g X) + ↑y * I)‖ ≤ ‖Complex.cosh (↑(g X) + ↑y * I) + ↑(Real.cos a)‖ + ‖↑(Real.cos a)‖
        rw [norm_real, Real.norm_eq_abs] at a2
        --> a2 : ‖Complex.cosh (↑(g X) + ↑y * I)‖ ≤ ‖Complex.cosh (↑(g X) + ↑y * I) + ↑(Real.cos a)‖ + |Real.cos a|
        rw [abs_sinh] at a1
        --> a1 : Real.sinh |g X| ≤ ‖Complex.cosh (↑(g X) + ↑y * I)‖
        linarith [self_le_sinh_iff.2 (abs_nonneg (g X)), hg X, Real.abs_cos_le_one a]
    --> ⊢ Tendsto (fun X => rexp (2 * π * |w|) * |Real.sin a / (2 * π)| / (X + -1) * |2 * π - 0|) atTop (𝓝 0)
    · simpa only [zero_mul, id] using (tendsto_const_nhds.div_atTop (tendsto_atTop_add_const_right _ (-1 : ℝ) tendsto_id)).mul_const |2 * π - 0|
  have lim := (((intervalIntegral_tendsto_integral int tendsto_neg_atTop_atBot tendsto_id).const_mul
    ((1 - Real.exp (-(2 * π * w)) : ℝ) : ℂ)).add ((side id le_abs_self).const_mul I)).sub
      ((side (fun x => -x) fun x => by simp [le_abs_self]).const_mul I)
  --> lim : Tendsto (fun x => ((↑(1 - rexp (-(2 * π * w))) * ∫ (x : ℝ) in -x..id x, cexp (↑w * ↑x * I) * ↑(k0 a x)) + I * ∫ (y : ℝ) in 0..2 * π, f (↑(id x) + ↑y * I)) - I * ∫ (y : ℝ) in 0..2 * π, f (↑(-x) + ↑y * I)) atTop (𝓝 (↑(1 - rexp (-(2 * π * w))) * ∫ (x : ℝ), cexp (↑w * ↑x * I) * ↑(k0 a x) ∂volume + I * 0 - I * 0))
  simp only [mul_zero, add_zero, sub_zero] at lim
  --> lim : Tendsto … atTop (𝓝 (↑(1 - rexp (-(2 * π * w))) * …))
  refine tendsto_nhds_unique lim (tendsto_const_nhds.congr' ?_)
  --> ⊢ (fun x => …) =ᶠ[atTop] fun x => ((↑(1 - rexp (-(2 * π * w))) * ∫ (x : ℝ) in -x..id x, cexp (↑w * ↑x * I) * ↑(k0 a x)) + I * ∫ (y : ℝ) in 0..2 * π, f (↑(id x) + ↑y * I)) - I * ∫ (y : ℝ) in 0..2 * π, f (↑(-x) + ↑y * I)
  filter_upwards [eventually_gt_atTop 0] with X hX
  --> X : ℝ;  hX : 0 < X
  --> ⊢ … = ((↑(1 - rexp (-(2 * π * w))) * ∫ (x : ℝ) in -X..id X, cexp (↑w * ↑x * I) * ↑(k0 a x)) + I * ∫ (y : ℝ) in 0..2 * π, f (↑(id X) + ↑y * I)) - I * ∫ (y : ℝ) in 0..2 * π, f (↑(-X) + ↑y * I)
  rw [← res X hX, rect]
  --> ⊢ (((∫ (x : ℝ) in -X..X, f (↑x + ↑0 * I)) - ∫ (x : ℝ) in -X..X, f (↑x + ↑(2 * π) * I)) + I * ∫ (y : ℝ) in 0..2 * π, f (↑X + ↑y * I)) - … = ((↑(1 - rexp (-(2 * π * w))) * ∫ (x : ℝ) in -X..id X, cexp (↑w * ↑x * I) * ↑(k0 a x)) + I * ∫ (y : ℝ) in 0..2 * π, f (↑(id X) + ↑y * I)) - I * ∫ (y : ℝ) in 0..2 * π, f (↑(-X) + ↑y * I)
  simp only [f1, ofReal_zero, zero_mul, add_zero, intervalIntegral.integral_const_mul, id]
  --> ⊢ (((∫ (x : ℝ) in -X..X, f ↑x) - ↑(rexp (-(2 * π * w))) * ∫ (x : ℝ) in -X..X, f ↑x) + …) - … = ((↑(1 - rexp (-(2 * π * w))) * ∫ (x : ℝ) in -X..X, cexp (↑w * ↑x * I) * ↑(k0 a x)) + I * ∫ (y : ℝ) in 0..2 * π, f (↑X + ↑y * I)) - …
  simp only [f0]; push_cast; /-> ⊢ (((∫ (x : ℝ) in -X..X, cexp (↑w * ↑x * I) * ↑(k0 a x)) - cexp (-(2 * ↑π * ↑w)) * …) + …) - I * ∫ (y : ℝ) in 0..2 * π, f (-↑X + ↑y * I) = (((1 - cexp (-(2 * ↑π * ↑w))) * ∫ (x : ℝ) in -X..X, cexp (↑w * ↑x * I) * ↑(k0 a x)) + I * ∫ (y : ℝ) in 0..2 * π, f (↑X + ↑y * I)) - I * ∫ (y : ℝ) in 0..2 * π, f (-↑X + ↑y * I) -/ ring

/-- Bounded and measurable. -/
def Bdd (g : ℝ → ℝ) : Prop := Measurable g ∧ ∃ C, ∀ x, |g x| ≤ C

structure HasFT (k g : ℝ → ℝ) : Prop where
  cont : Continuous k
  int : Integrable k
  bd : ∃ C, ∀ x, |k x| ≤ C
  ft : ∀ w : ℝ, w ≠ 0 → ∫ x : ℝ, Complex.exp (w * x * Complex.I) * k x = g w

lemma HasFT.congr {k g g'} (h : HasFT k g) (e : ∀ w, w ≠ 0 → g w = g' w) : HasFT k g' :=
  ⟨h.cont, h.int, h.bd, fun w hw => by rw [h.ft w hw, e w hw]⟩

lemma k0_ft {a : ℝ} (h : |a| < π) : HasFT (k0 a) fun w => sinh (a * w) / sinh (π * w) := by
  obtain ⟨C, C0, hC⟩ := k0_le h
  --> C : ℝ;  C0 : C ≥ 0;  hC : ∀ (x : ℝ), |k0 a x| ≤ C * rexp (-1 * |x|)
  refine ⟨k0_cont h, k0_int h, ⟨C, fun x => (hC x).trans (mul_le_of_le_one_right C0 (by simp))⟩, fun w hw => ?_⟩
  --> w : ℝ;  hw : w ≠ 0
  --> ⊢ ∫ (x : ℝ), Complex.exp (↑w * ↑x * Complex.I) * ↑(k0 a x) = ↑(sinh (a * w) / sinh (π * w))
  have pos : ∀ a, 0 < a → a < π → ∫ x : ℝ, Complex.exp (w * x * Complex.I) * k0 a x = (sinh (a * w) / sinh (π * w) : ℝ) := fun a h0 h1 => by
    --> h : |a✝| < π;  hC : ∀ (x : ℝ), |k0 a✝ x| ≤ C * rexp (-1 * |x|);  h0 : 0 < a;  h1 : a < π
    have n : sinh (π * w) ≠ 0 := by simp [hw]
    have e1 : 1 - exp (-(2 * π * w)) = 2 * exp (-(π * w)) * sinh (π * w) := by
      rw [sinh_eq, mul_assoc, two_mul (π * w), neg_add, exp_add, exp_neg]; /-> ⊢ 1 - (rexp (π * w))⁻¹ * (rexp (π * w))⁻¹ = 2 * (rexp (π * w))⁻¹ * ((rexp (π * w) - (rexp (π * w))⁻¹) / 2) -/ field_simp
    refine mul_left_cancel₀ ?_ ((k0_contour h0 h1 w).trans ?_)
    --> ⊢ ↑(1 - rexp (-(2 * π * w))) ≠ 0
    · rw [e1, Complex.ofReal_ne_zero]; /-> ⊢ 2 * rexp (-(π * w)) * sinh (π * w) ≠ 0 -/ positivity
    --> ⊢ ↑(rexp (-((π - a) * w)) - rexp (-((π + a) * w))) = ↑(1 - rexp (-(2 * π * w))) * ↑(sinh (a * w) / sinh (π * w))
    · rw [← Complex.ofReal_mul, e1, mul_assoc _ (sinh _), mul_div_cancel₀ _ n, sinh_eq]; congr 1
      --> ⊢ rexp (-((π - a) * w)) - rexp (-((π + a) * w)) = 2 * rexp (-(π * w)) * ((rexp (a * w) - rexp (-(a * w))) / 2)
      simp only [sub_mul, add_mul, exp_neg, exp_add, exp_sub]; /-> ⊢ (rexp (π * w) / rexp (a * w))⁻¹ - (rexp (π * w) * rexp (a * w))⁻¹ = 2 * (rexp (π * w))⁻¹ * ((rexp (a * w) - (rexp (a * w))⁻¹) / 2) -/ field_simp
  rcases lt_trichotomy a 0 with a0 | rfl | a0
  --> a0 : a < 0
  · have := pos (-a) (by linarith) (by linarith [(abs_lt.1 h).1])
    --> this : ∫ (x : ℝ), Complex.exp (↑w * ↑x * Complex.I) * ↑(k0 (-a) x) = ↑(sinh (-a * w) / sinh (π * w))
    simpa [k0_neg, integral_neg, neg_div] using this
  --> h : |0| < π;  hC : ∀ (x : ℝ), |k0 0 x| ≤ C * rexp (-1 * |x|)
  --> ⊢ ∫ (x : ℝ), Complex.exp (↑w * ↑x * Complex.I) * ↑(k0 0 x) = ↑(sinh (0 * w) / sinh (π * w))
  · simp [k0]
  --> a0 : 0 < a
  · exact pos a a0 (abs_lt.1 h).2

def conv (k g : ℝ → ℝ) (y : ℝ) : ℝ := ∫ u, k u * g (y - u)
def scale (c : ℝ) (k : ℝ → ℝ) (x : ℝ) : ℝ := c * k (c * x)

lemma conv_int {k g} (hk : Integrable k) (hg : Bdd g) (y) : Integrable fun u => k u * g (y - u) := by
  obtain ⟨m, C, hC⟩ := hg
  --> m : Measurable g;  C : ℝ;  hC : ∀ (x : ℝ), |g x| ≤ C
  exact hk.mul_bdd (c := C) (m.comp (by fun_prop)).aestronglyMeasurable (.of_forall fun x => hC _)

lemma conv_le {k g C} (hk : Integrable k) (hC : ∀ x, |g x| ≤ C) (y) : |conv k g y| ≤ (∫ u, |k u|) * C := by
  rw [← integral_mul_const]
  --> ⊢ |conv k g y| ≤ ∫ (a : ℝ), |k a| * C
  refine norm_integral_le_of_norm_le (f := fun u => k u * g (y - u)) (hk.abs.mul_const C) (.of_forall fun u => ?_)
  --> u : ℝ  ⊢ ‖k u * g (y - u)‖ ≤ |k u| * C
  rw [norm_eq_abs, abs_mul]; gcongr; /-> ⊢ |g (y - u)| ≤ C -/ exact hC _

lemma Bdd.conv {k g} (hg : Bdd g) (hk : Integrable k) (m : Continuous k) : Bdd (conv k g) := by
  obtain ⟨mg, C, hC⟩ := hg
  --> mg : Measurable g;  C : ℝ;  hC : ∀ (x : ℝ), |g x| ≤ C
  exact ⟨(StronglyMeasurable.integral_prod_right' (f := fun p : ℝ × ℝ => k p.2 * g (p.1 - p.2))
    (Measurable.stronglyMeasurable (by fun_prop))).measurable, _, conv_le hk hC⟩

lemma fourier_eq_ft (k : ℝ → ℂ) (w : ℝ) : 𝓕 k w = ∫ x : ℝ, Complex.exp ((-(2 * π) * w : ℝ) * x * Complex.I) * k x := by
  rw [fourier_real_eq_integral_exp_smul]; congr; funext x; simp only [smul_eq_mul]; congr 2; push_cast; /-> x : ℝ  ⊢ -2 * ↑π * ↑x * ↑w * Complex.I = -(2 * ↑π) * ↑w * ↑x * Complex.I -/ ring

lemma HasFT.conv {k g k' g'} (h : HasFT k g) (h' : HasFT k' g') : HasFT (conv k k') fun w => g w * g' w := by
  obtain ⟨C, hC⟩ := h'.bd
  --> C : ℝ;  hC : ∀ (x : ℝ), |k' x| ≤ C
  refine ⟨BddAbove.continuous_convolution_right_of_integrable (.mul ℝ ℝ) ⟨C, by rintro _ ⟨x, rfl⟩; exact hC x⟩ h.int h'.cont,
    h.int.integrable_convolution (.mul ℝ ℝ) h'.int, ⟨_, conv_le h.int hC⟩, fun w hw => ?_⟩
  --> w : ℝ;  hw : w ≠ 0
  --> ⊢ ∫ (x : ℝ), Complex.exp (↑w * ↑x * Complex.I) * ↑(XXZ.conv k k' x) = ↑(g w * g' w)
  have := fourier_mul_convolution_eq (f₁ := fun x => (k x : ℂ)) (f₂ := fun x => (k' x : ℂ)) h.int.ofReal h'.int.ofReal (w / -(2 * π))
  --> this : 𝓕 (convolution (fun x => ↑(k x)) (fun x => ↑(k' x)) (ContinuousLinearMap.mul ℂ ℂ) volume) (w / -(2 * π)) = 𝓕 (fun x => ↑(k x)) (w / -(2 * π)) * 𝓕 (fun x => ↑(k' x)) (w / -(2 * π))
  simp only [fourier_eq_ft, mul_div_cancel₀ w (show -(2 * π) ≠ 0 by simp), h.ft w hw, h'.ft w hw] at this
  --> this : ∫ (x : ℝ), Complex.exp (↑w * ↑x * Complex.I) * convolution (fun x => ↑(k x)) (fun x => ↑(k' x)) (ContinuousLinearMap.mul ℂ ℂ) volume x = ↑(g w) * ↑(g' w)
  rw [Complex.ofReal_mul, ← this]; congr; funext x; congr 1
  --> x : ℝ
  --> ⊢ ↑(XXZ.conv k k' x) = convolution (fun x => ↑(k x)) (fun x => ↑(k' x)) (ContinuousLinearMap.mul ℂ ℂ) volume x
  simp only [XXZ.conv, convolution, ContinuousLinearMap.mul_apply', ← Complex.ofReal_mul]; /-> ⊢ ↑(∫ (u : ℝ), k u * k' (x - u)) = ∫ (t : ℝ), ↑(k t * k' (x - t)) -/ exact integral_ofReal.symm

lemma HasFT.sub {k g k' g'} (h : HasFT k g) (h' : HasFT k' g') : HasFT (k - k') fun w => g w - g' w := by
  obtain ⟨C, hC⟩ := h.bd
  --> C : ℝ;  hC : ∀ (x : ℝ), |k x| ≤ C
  obtain ⟨C', hC'⟩ := h'.bd
  --> C' : ℝ;  hC' : ∀ (x : ℝ), |k' x| ≤ C'
  refine ⟨h.cont.sub h'.cont, h.int.sub h'.int, ⟨C + C', fun x => (abs_sub _ _).trans (add_le_add (hC x) (hC' x))⟩, fun w hw => ?_⟩
  --> w : ℝ;  hw : w ≠ 0  ⊢ ∫ (x : ℝ), Complex.exp (↑w * ↑x * Complex.I) * ↑((k - k') x) = ↑(g w - g' w)
  have int : ∀ k : ℝ → ℝ, Integrable k → Integrable fun x : ℝ => Complex.exp (w * x * Complex.I) * k x := fun k h =>
    h.ofReal.bdd_mul (c := 1) (by fun_prop) (.of_forall fun x => by simp [Complex.norm_exp])
  simp only [Pi.sub_apply, Complex.ofReal_sub, mul_sub, integral_sub (int k h.int) (int k' h'.int), h.ft w hw, h'.ft w hw]

lemma HasFT.scale {k g c} (h : HasFT k g) (hc : 0 < c) : HasFT (scale c k) fun w => g (w / c) := by
  obtain ⟨C, hC⟩ := h.bd
  --> C : ℝ;  hC : ∀ (x : ℝ), |k x| ≤ C
  have := h.cont
  --> this : Continuous k
  refine ⟨by unfold XXZ.scale; fun_prop, (h.int.comp_mul_left' hc.ne').const_mul c,
    ⟨|c| * C, fun x => by rw [XXZ.scale, abs_mul]; gcongr; exact hC _⟩, fun w hw => ?_⟩
  --> w : ℝ;  hw : w ≠ 0
  --> ⊢ ∫ (x : ℝ), Complex.exp (↑w * ↑x * Complex.I) * ↑(XXZ.scale c k x) = ↑(g (w / c))
  have e := Measure.integral_comp_mul_left (fun x : ℝ => Complex.exp ((w / c : ℝ) * x * Complex.I) * k x) c
  --> e : ∫ (x : ℝ), Complex.exp (↑(w / c) * ↑(c * x) * Complex.I) * ↑(k (c * x)) = |c⁻¹| • ∫ (y : ℝ), Complex.exp (↑(w / c) * ↑y * Complex.I) * ↑(k y)
  rw [abs_of_pos (inv_pos.2 hc), eq_inv_smul_iff₀ hc.ne', ← integral_smul] at e
  --> e : ∫ (a : ℝ), c • (Complex.exp (↑(w / c) * ↑(c * a) * Complex.I) * ↑(k (c * a))) = …
  rw [← h.ft _ (div_ne_zero hw hc.ne'), ← e]; congr; funext x
  --> x : ℝ  ⊢ … = c • (Complex.exp (↑(w / c) * ↑(c * x) * Complex.I) * ↑(k (c * x)))
  have : (c : ℂ) ≠ 0 := by exact_mod_cast hc.ne'
  simp [XXZ.scale]; /-> ⊢ Complex.exp (↑w * ↑x * Complex.I) * (↑c * ↑(k (c * x))) = ↑c * (Complex.exp (↑w / ↑c * (↑c * ↑x) * Complex.I) * ↑(k (c * x))) -/ field_simp

lemma HasFT.inv {k g} (h : HasFT k g) (hg : Integrable g) (x) : k x = (∫ w, g w * cos (w * x)) / (2 * π) := by
  have n : -(2 * π) ≠ 0 := by simp
  have e : 𝓕 (fun x => (k x : ℂ)) =ᵐ[volume] fun w : ℝ => (g (-(2 * π) * w) : ℂ) := by
    filter_upwards [Measure.ae_ne volume 0] with w hw
    --> w : ℝ;  hw : w ≠ 0  ⊢ 𝓕 (fun x => ↑(k x)) w = ↑(g (-(2 * π) * w))
    rw [fourier_eq_ft, h.ft _ (mul_ne_zero n hw)]
  have i : Integrable (𝓕 fun x => (k x : ℂ)) := (hg.comp_mul_left' n).ofReal.congr e.symm
  have := Integrable.fourierInv_fourier_eq (f := fun x => (k x : ℂ)) (v := x) h.int.ofReal i (Complex.continuous_ofReal.comp h.cont).continuousAt
  --> this : 𝓕⁻ (𝓕 fun x => ↑(k x)) x = ↑(k x)
  rw [fourierInv_eq_fourier_neg, fourier_eq_ft] at this
  --> this : ∫ (x_1 : ℝ), Complex.exp (↑(-(2 * π) * -x) * ↑x_1 * Complex.I) * 𝓕 (fun x => ↑(k x)) x_1 = ↑(k x)
  have r := integral_re (i.bdd_mul (f := fun w : ℝ => Complex.exp ((-(2 * π) * -x : ℝ) * w * Complex.I)) (c := 1) (by fun_prop)
    (.of_forall fun x => by simp [Complex.norm_exp]))
  --> r : ∫ (x_1 : ℝ), RCLike.re (Complex.exp (↑(-(2 * π) * -x) * ↑x_1 * Complex.I) * 𝓕 (fun x => ↑(k x)) x_1) = RCLike.re (∫ (x_1 : ℝ), Complex.exp (↑(-(2 * π) * -x) * ↑x_1 * Complex.I) * 𝓕 (fun x => ↑(k x)) x_1)
  rw [this] at r
  --> r : … = RCLike.re ↑(k x)
  have s := Measure.integral_comp_mul_left (fun w => g w * cos (w * x)) (-(2 * π))
  --> s : ∫ (x_1 : ℝ), g (-(2 * π) * x_1) * cos (-(2 * π) * x_1 * x) = |(-(2 * π))⁻¹| • ∫ (y : ℝ), g y * cos (y * x)
  rw [abs_inv, abs_neg, abs_of_pos two_pi_pos, smul_eq_mul, inv_mul_eq_div] at s
  --> s : ∫ (x_1 : ℝ), g (-(2 * π) * x_1) * cos (-(2 * π) * x_1 * x) = (∫ (y : ℝ), g y * cos (y * x)) / (2 * π)
  rw [← s]
  --> ⊢ k x = ∫ (x_1 : ℝ), g (-(2 * π) * x_1) * cos (-(2 * π) * x_1 * x)
  refine r.symm.trans (integral_congr_ae (e.mono fun w hw => ?_))
  --> w : ℝ;  hw : 𝓕 (fun x => ↑(k x)) w = (fun w => ↑(g (-(2 * π) * w))) w
  --> ⊢ (fun x_1 => RCLike.re (Complex.exp (↑(-(2 * π) * -x) * ↑x_1 * Complex.I) * 𝓕 (fun x => ↑(k x)) x_1)) w = (fun x_1 => …) w
  simp only [hw, ← Complex.ofReal_mul, RCLike.re_to_complex, Complex.re_mul_ofReal, Complex.exp_ofReal_mul_I_re]
  --> ⊢ cos (-(2 * π) * -x * w) * g (-(2 * π) * w) = g (-(2 * π) * w) * cos (-(2 * π) * w * x)
  rw [mul_comm, ← cos_neg]; /-> ⊢ g (-(2 * π) * w) * cos (-(-(2 * π) * -x * w)) = g (-(2 * π) * w) * cos (-(2 * π) * w * x) -/ ring_nf

lemma HasFT.unique {k g k' g'} (h : HasFT k g) (h' : HasFT k' g') (e : ∀ w, w ≠ 0 → g w = g' w) : k = k' := by
  funext x
  --> x : ℝ  ⊢ k x = k' x
  simpa [sub_eq_zero] using ((h.sub h').congr (g' := 0) fun w hw => by simp [e w hw]).inv (integrable_zero _ _ _) x

lemma HasFT.psd {k g} (h : HasFT k g) (hg : Integrable g) (h0 : ∀ w, 0 ≤ g w) {M} (x v : Fin M → ℝ) :
    0 ≤ ∑ j, ∑ l, v j * (k (x j - x l) * v l) := by
  have : ∀ j l, v j * (k (x j - x l) * v l) = ∫ w, v j * v l / (2 * π) * (g w * cos (w * (x j - x l))) := fun j l => by
    --> j l : Fin M
    --> ⊢ v j * (k (x j - x l) * v l) = ∫ (w : ℝ), v j * v l / (2 * π) * (g w * cos (w * (x j - x l)))
    rw [h.inv hg, integral_const_mul]; /-> ⊢ v j * ((∫ (w : ℝ), g w * cos (w * (x j - x l))) / (2 * π) * v l) = v j * v l / (2 * π) * ∫ (a : ℝ), g a * cos (a * (x j - x l)) -/ ring
  simp only [this]
  --> ⊢ 0 ≤ ∑ x_1, ∑ x_2, ∫ (w : ℝ), v x_1 * v x_2 / (2 * π) * (g w * cos (w * (x x_1 - x x_2)))
  rw [← Fintype.sum_prod_type', ← integral_finsetSum]
  --> ⊢ 0 ≤ ∫ (a : ℝ), ∑ i, v i.1 * v i.2 / (2 * π) * (g a * cos (a * (x i.1 - x i.2)))
  · refine integral_nonneg fun w => ?_
    --> w : ℝ  ⊢ 0 w ≤ ∑ i, v i.1 * v i.2 / (2 * π) * (g w * cos (w * (x i.1 - x i.2)))
    have := h0 w
    --> this : 0 ≤ g w
    refine le_of_le_of_eq (b := g w / (2 * π) * ((∑ j, v j * cos (w * x j)) ^ 2 + (∑ j, v j * sin (w * x j)) ^ 2))
      (by dsimp; positivity) ?_
    --> ⊢ g w / (2 * π) * ((∑ j, v j * cos (w * x j)) ^ 2 + (∑ j, v j * sin (w * x j)) ^ 2) = …
    simp only [sq, Finset.sum_mul_sum, ← Finset.sum_add_distrib]
    --> ⊢ g w / (2 * π) * ∑ x_1, ∑ x_2, (v x_1 * cos (w * x x_1) * (v x_2 * cos (w * x x_2)) + v x_1 * sin (w * x x_1) * (v x_2 * sin (w * x x_2))) = …
    simp only [Finset.mul_sum, Fintype.sum_prod_type, mul_sub, cos_sub]
    --> ⊢ ∑ x_1, ∑ i, g w / (2 * π) * (v x_1 * cos (w * x x_1) * (v i * cos (w * x i)) + v x_1 * sin (w * x x_1) * (v i * sin (w * x i))) = ∑ x_1, ∑ x_2, v x_1 * v x_2 / (2 * π) * (g w * (cos (w * x x_1) * cos (w * x x_2) + sin (w * x x_1) * sin (w * x x_2)))
    congr; funext j; congr; funext l; /-> j l : Fin M  ⊢ g w / (2 * π) * (v j * cos (w * x j) * (v l * cos (w * x l)) + v j * sin (w * x j) * (v l * sin (w * x l))) = v j * v l / (2 * π) * (g w * (cos (w * x j) * cos (w * x l) + sin (w * x j) * sin (w * x l))) -/ ring
  --> ⊢ ∀ i ∈ Finset.univ, Integrable (fun w => v i.1 * v i.2 / (2 * π) * (g w * cos (w * (x i.1 - x i.2)))) volume
  · exact fun _ _ => (hg.mul_bdd (c := 1) (by fun_prop) (.of_forall fun _ => abs_cos_le_one _)).const_mul _

lemma ratio_abs (a b w : ℝ) : sinh (a * w) / sinh (b * w) = sinh (a * |w|) / sinh (b * |w|) := by
  rcases abs_choice w with h | h <;> simp [h, neg_div_neg_eq]

lemma ratio_le {a b : ℝ} (h0 : 0 ≤ a) (h : a < b) (w) :
    0 ≤ sinh (a * w) / sinh (b * w) ∧ sinh (a * w) / sinh (b * w) ≤ exp (-(b - a) * |w|) := by
  have b0 := h0.trans_lt h
  --> b0 : 0 < b
  rw [ratio_abs]
  --> ⊢ 0 ≤ sinh (a * |w|) / sinh (b * |w|) ∧ sinh (a * |w|) / sinh (b * |w|) ≤ rexp (-(b - a) * |w|)
  refine ⟨by positivity, div_le_of_le_mul₀ (by positivity) (by positivity) ?_⟩
  --> ⊢ sinh (a * |w|) ≤ rexp (-(b - a) * |w|) * sinh (b * |w|)
  rw [sinh_eq, sinh_eq, ← mul_div_assoc, mul_sub, ← exp_add, ← exp_add]
  --> ⊢ (rexp (a * |w|) - rexp (-(a * |w|))) / 2 ≤ (rexp (-(b - a) * |w| + b * |w|) - rexp (-(b - a) * |w| + -(b * |w|))) / 2
  gcongr <;> nlinarith [abs_nonneg w]

lemma ratio_int {a b : ℝ} (h0 : 0 ≤ a) (h : a < b) : Integrable fun w => sinh (a * w) / sinh (b * w) :=
  (integrable_exp_abs (sub_pos.2 h)).mono' (Measurable.aestronglyMeasurable (by fun_prop))
    (.of_forall fun w => by rw [norm_of_nonneg (ratio_le h0 h w).1]; /-> ⊢ sinh (a * w) / sinh (b * w) ≤ rexp (-(b - a) * |w|) -/ exact (ratio_le h0 h w).2)

lemma conv_assoc {k k' g} (hk : Integrable k) (hk' : Integrable k') (hg : Bdd g) :
    conv k (conv k' g) = conv (conv k k') g := by
  funext y
  --> y : ℝ  ⊢ conv k (conv k' g) y = conv (conv k k') g y
  obtain ⟨m, C, hC⟩ := hg
  --> m : Measurable g;  C : ℝ;  hC : ∀ (x : ℝ), |g x| ≤ C
  simp only [conv, ← integral_mul_const, ← integral_const_mul]
  --> ⊢ ∫ (u : ℝ) (a : ℝ), k u * (k' a * g (y - u - a)) = ∫ (u : ℝ) (a : ℝ), k a * k' (u - a) * g (y - u)
  rw [integral_integral_swap (f := fun u v => k v * k' (u - v) * g (y - u))]
  --> ⊢ … = ∫ (y_1 : ℝ), ∫ (x : ℝ), k y_1 * k' (x - y_1) * g (y - x) ∂volume ∂volume
  · congr; funext u
    --> u : ℝ  ⊢ ∫ (a : ℝ), k u * (k' a * g (y - u - a)) = ∫ (x : ℝ), k u * k' (x - u) * g (y - x) ∂volume
    rw [← integral_sub_right_eq_self _ u]; /-> ⊢ ∫ (x : ℝ), k u * (k' (x - u) * g (y - u - (x - u))) ∂volume = ∫ (x : ℝ), k u * k' (x - u) * g (y - x) ∂volume -/ simp [mul_assoc]
  --> ⊢ Integrable (uncurry fun u v => k v * k' (u - v) * g (y - u)) (volume.prod volume)
  · exact (hk.convolution_integrand (.mul ℝ ℝ) hk').mul_bdd (c := C) (g := fun p => g (y - p.1))
      (m.comp (by fun_prop)).aestronglyMeasurable (.of_forall fun x => hC _)

lemma conv_comm (k k') : conv k k' = conv k' k := by
  funext y; rw [conv, ← integral_sub_left_eq_self _ _ y]; simp [conv, mul_comm]

def step (x : ℝ) : ℝ := (if 0 ≤ x then 1 else 0) - 1 / 2

lemma step_bdd : Bdd step :=
  ⟨(Measurable.ite measurableSet_Ici measurable_const measurable_const).sub_const _, 1, fun x => by
    --> ⊢ |step x| ≤ 1
    unfold step; /-> ⊢ |(if 0 ≤ x then 1 else 0) - 1 / 2| ≤ 1 -/ split_ifs <;> norm_num [abs_le]⟩

lemma conv_step {k} (hk : Integrable k) (y) : conv k step y = (∫ u in Iic y, k u) - (∫ u, k u) / 2 := by
  rw [← integral_indicator measurableSet_Iic, ← integral_div, ← integral_sub (hk.indicator measurableSet_Iic) (hk.div_const _)]
  --> ⊢ conv k step y = ∫ (a : ℝ), (Iic y).indicator k a - k a / 2
  unfold conv; congr; funext u
  --> u : ℝ  ⊢ k u * step (y - u) = (Iic y).indicator k u - k u / 2
  simp only [step, indicator, sub_nonneg, mem_Iic]; /-> ⊢ k u * ((if u ≤ y then 1 else 0) - 1 / 2) = (if u ≤ y then k u else 0) - k u / 2 -/ split_ifs <;> ring

lemma conv_step_deriv {k} (hk : Integrable k) (c : Continuous k) (y) : HasDerivAt (conv k step) (k y) y := by
  have : conv k step = fun y => (∫ u in 0..y, k u) + conv k step 0 := by
    funext y
    --> ⊢ conv k step y = (∫ (u : ℝ) in 0..y, k u) + conv k step 0
    rw [conv_step hk, conv_step hk, ← intervalIntegral.integral_Iic_sub_Iic hk.integrableOn hk.integrableOn]; /-> ⊢ (∫ (u : ℝ) in Iic y, k u) - (∫ (u : ℝ), k u) / 2 = ∫ (x : ℝ) in Iic y, k x ∂volume - ∫ (x : ℝ) in Iic 0, k x ∂volume + ((∫ (u : ℝ) in Iic 0, k u) - (∫ (u : ℝ), k u) / 2) -/ ring
  rw [this]; /-> ⊢ HasDerivAt (fun y => (∫ (u : ℝ) in 0..y, k u) + conv k step 0) (k y) y -/ exact (c.integral_hasStrictDerivAt 0 y).hasDerivAt.add_const _

lemma k0_step {a c : ℝ} (h : |a| < π) (hc : 0 < c) :
    ∫ x, scale c (k0 a) x = a / π ∧ ∀ y, conv (scale c (k0 a)) step y = th a (c * y) / π := by
  have i := ((k0_ft h).scale hc).int
  --> i : Integrable (scale c (k0 a)) volume
  have d : ∀ y, HasDerivAt (fun y => th a (c * y) / π) (scale c (k0 a) y) y := fun y =>
    (((th_deriv h _).comp y ((hasDerivAt_id' y).const_mul c)).div_const π).congr_deriv (by unfold scale; /-> y : ℝ  ⊢ π * k0 a (c * y) * (c * 1) / π = c * k0 a (c * y) -/ field_simp)
  have b := ((th_bot h).comp (tendsto_id.const_mul_atBot hc)).div_const π
  --> b : Tendsto (fun a_1 => (th a ∘ fun x => c * id x) a_1 / π) atBot (𝓝 (-(a / 2) / π))
  have e := integral_of_hasDerivAt_of_tendsto d i b (((th_top h).comp (tendsto_id.const_mul_atTop hc)).div_const π)
  --> e : ∫ (x : ℝ), scale c (k0 a) x = a / 2 / π - -(a / 2) / π
  refine ⟨by rw [e]; ring, fun y => ?_⟩
  --> y : ℝ
  rw [conv_step i, e, integral_Iic_of_hasDerivAt_of_tendsto' (fun y _ => d y) i.integrableOn b]; /-> ⊢ th a (c * y) / π - -(a / 2) / π - (a / 2 / π - -(a / 2) / π) / 2 = th a (c * y) / π -/ ring

end XXZ
end

/-! ## Perron–Frobenius theory of the ring -/
noncomputable section
namespace XXZ
open Finset Filter Topology Function

section general
variable {Λ : Type} [Fintype Λ] [DecidableEq Λ] {R : Type} [CommRing R]

/-- One bond of `G = LΔ/2 - 2H`, after the sublattice rotation, with hopping `t`. -/
def bond (t d : R) (a b : Λ) (φ : (Λ → Fin 2) → R) (s : Λ → Fin 2) : R :=
  if s a = s b then 0 else t * φ (s ∘ Equiv.swap a b) + d * φ s

def cnt (s : Λ → Fin 2) : ℕ := ∑ a, (s a).val

lemma cnt_perm (s : Λ → Fin 2) (σ : Equiv.Perm Λ) : cnt (s ∘ σ) = cnt s :=
  Equiv.sum_comp σ (fun a => (s a).val)

lemma cnt_card (s : Λ → Fin 2) : cnt s = #{a | s a = 1} := by
  rw [card_filter]
  --> ⊢ cnt s = ∑ i, if s i = 1 then 1 else 0
  refine sum_congr rfl fun a _ => ?_
  --> a : Λ;  x✝ : a ∈ univ  ⊢ ↑(s a) = if s a = 1 then 1 else 0
  generalize s a = v; /-> v : Fin 2  ⊢ ↑v = if v = 1 then 1 else 0 -/ fin_cases v <;> rfl

lemma swap_same {s : Λ → Fin 2} {a b : Λ} (h : s a = s b) : s ∘ Equiv.swap a b = s := by
  funext x; simp only [comp, Equiv.swap_apply_def]; /-> x : Λ  ⊢ s (if x = a then b else if x = b then a else x) = s x -/ split_ifs <;> simp_all

lemma swap_swap (a b : Λ) : Involutive fun s : Λ → Fin 2 => s ∘ Equiv.swap a b := by
  intro s; funext x; /-> s : Λ → Fin 2;  x : Λ  ⊢ (fun s => s ∘ ⇑(Equiv.swap a b)) ((fun s => s ∘ ⇑(Equiv.swap a b)) s) x = s x -/ simp

lemma exists_perm {s s' : Λ → Fin 2} (h : cnt s' = cnt s) : ∃ σ : Equiv.Perm Λ, s' = s ∘ σ := by
  have e : {a // s' a = 1} ≃ {a // s a = 1} := Fintype.equivOfCardEq (by
    --> ⊢ Fintype.card { a // s' a = 1 } = Fintype.card { a // s a = 1 }
    simpa [Fintype.card_subtype, cnt_card] using h)
  refine ⟨e.extendSubtype, funext fun a => ?_⟩
  --> a : Λ  ⊢ s' a = (s ∘ ⇑e.extendSubtype) a
  by_cases ha : s' a = 1
  --> ha : s' a = 1
  · rw [ha]; /-> ⊢ 1 = (s ∘ ⇑e.extendSubtype) a -/ exact (e.extendSubtype_mem a ha).symm
  --> ha : ¬s' a = 1
  · have := e.extendSubtype_not_mem a ha
    --> this : ¬s (e.extendSubtype a) = 1
    simp only [comp]; /-> ⊢ s' a = s (e.extendSubtype a) -/ omega

def nrm (φ : (Λ → Fin 2) → ℝ) : ℝ := ∑ s, φ s ^ 2
def Qb (t d : ℝ) (a b : Λ) (φ : (Λ → Fin 2) → ℝ) : ℝ := ∑ s, φ s * bond t d a b φ s

lemma nrm_nonneg (φ : (Λ → Fin 2) → ℝ) : 0 ≤ nrm φ := sum_nonneg fun _ _ => sq_nonneg _

lemma nrm_pos {φ : (Λ → Fin 2) → ℝ} (h : φ ≠ 0) : 0 < nrm φ := by
  obtain ⟨s, hs⟩ := Function.ne_iff.1 h
  --> s : Λ → Fin 2;  hs : φ s ≠ 0 s
  exact sum_pos' (fun _ _ => sq_nonneg _) ⟨s, mem_univ _, by have : φ s ≠ 0 := hs; /-> ⊢ 0 < φ s ^ 2 -/ positivity⟩

lemma sum_le_swap (a b : Λ) {f g : (Λ → Fin 2) → ℝ}
    (h : ∀ s, f s + f (s ∘ Equiv.swap a b) ≤ g s + g (s ∘ Equiv.swap a b)) : ∑ s, f s ≤ ∑ s, g s := by
  have := sum_le_sum fun s (_ : s ∈ univ) => h s
  --> this : ∑ i, (f i + f (i ∘ ⇑(Equiv.swap a b))) ≤ ∑ i, (g i + g (i ∘ ⇑(Equiv.swap a b)))
  rw [sum_add_distrib, sum_add_distrib, (swap_swap a b).bijective.sum_comp f,
    (swap_swap a b).bijective.sum_comp g] at this
  --> this : ∑ x, f x + ∑ i, f i ≤ ∑ x, g x + ∑ i, g i
  linarith

lemma bond_swap (t d : R) (a b : Λ) (φ : (Λ → Fin 2) → R) (s : Λ → Fin 2) :
    bond t d a b φ (s ∘ Equiv.swap a b) =
      if s a = s b then 0 else t * φ s + d * φ (s ∘ Equiv.swap a b) := by
  have := swap_swap a b s
  --> this : (fun s => s ∘ ⇑(Equiv.swap a b)) ((fun s => s ∘ ⇑(Equiv.swap a b)) s) = s
  simp only at this
  --> this : (s ∘ ⇑(Equiv.swap a b)) ∘ ⇑(Equiv.swap a b) = s
  simp [bond, this, eq_comm]
end general

abbrev Cfg (L : ℕ) := ZMod L → Fin 2
variable {L M : ℕ} [NeZero L]

def Gop {R : Type} [CommRing R] (t d : R) (φ : Cfg L → R) (s : Cfg L) : R :=
  ∑ a, bond t d a (a + 1) φ s

/-- `φ` has `M` down spins and eigenvalue `E`, where `p = (t, d, E)`. -/
def Eig (M : ℕ) (p : ℝ × ℝ × ℝ) (φ : Cfg L → ℝ) : Prop :=
  (∀ s, cnt s ≠ M → φ s = 0) ∧ ∀ s, Gop p.1 p.2.1 φ s = p.2.2 * φ s

def Good (L M : ℕ) [NeZero L] (p : ℝ × ℝ × ℝ) : Prop :=
  ∃ φ : Cfg L → ℝ, Eig M p φ ∧ φ ≠ 0 ∧ ∀ s, 0 ≤ φ s

def HasEig (L M : ℕ) [NeZero L] (p : ℝ × ℝ × ℝ) : Prop :=
  ∃ φ : Cfg L → ℝ, Eig M p φ ∧ φ ≠ 0 ∧ ∀ s : Cfg L, φ (fun a => s (a + 1)) = φ s

lemma Eig.lin {p} {φ ψ : Cfg L → ℝ} (h : Eig M p φ) (h' : Eig M p ψ) (c : ℝ) :
    Eig M p (φ + c • ψ) := by
  refine ⟨fun s hs => by simp [h.1 s hs, h'.1 s hs], fun s => ?_⟩
  --> s : Cfg L  ⊢ Gop p.1 p.2.1 (φ + c • ψ) s = p.2.2 * (φ + c • ψ) s
  have : Gop p.1 p.2.1 (φ + c • ψ) s = Gop p.1 p.2.1 φ s + c * Gop p.1 p.2.1 ψ s := by
    simp only [Gop, mul_sum, ← sum_add_distrib]
    --> ⊢ ∑ a, bond p.1 p.2.1 a (a + 1) (φ + c • ψ) s = ∑ x, (bond p.1 p.2.1 x (x + 1) φ s + c * bond p.1 p.2.1 x (x + 1) ψ s)
    refine sum_congr rfl fun a _ => ?_
    --> a : ZMod L;  x✝ : a ∈ univ
    --> ⊢ bond p.1 p.2.1 a (a + 1) (φ + c • ψ) s = bond p.1 p.2.1 a (a + 1) φ s + c * bond p.1 p.2.1 a (a + 1) ψ s
    simp only [bond]; split_ifs <;> simp; /-> h✝ : ¬s a = s (a + 1)  ⊢ p.1 * (φ (s ∘ ⇑(Equiv.swap a (a + 1))) + c * ψ (s ∘ ⇑(Equiv.swap a (a + 1)))) + p.2.1 * (φ s + c * ψ s) = p.1 * φ (s ∘ ⇑(Equiv.swap a (a + 1))) + p.2.1 * φ s + c * (p.1 * ψ (s ∘ ⇑(Equiv.swap a (a + 1))) + p.2.1 * ψ s) -/ ring
  rw [this, h.2, h'.2]; simp; /-> ⊢ p.2.2 * φ s + c * (p.2.2 * ψ s) = p.2.2 * (φ s + c * ψ s) -/ ring

lemma Eig.smul {p} {φ : Cfg L → ℝ} (h : Eig M p φ) (c : ℝ) : Eig M p (c • φ) := by
  convert h.lin h (c - 1) using 1; /-> ⊢ c • φ = φ + (c - 1) • φ -/ module

lemma Eig.pos {p} {φ : Cfg L → ℝ} (h : Eig M p φ) (ht : 0 < p.1) (h0 : φ ≠ 0) (hn : ∀ s, 0 ≤ φ s)
    (s : Cfg L) (hs : cnt s = M) : 0 < φ s := by
  have h1 : ∀ a s, φ s = 0 → φ (s ∘ Equiv.swap a (a + 1)) = 0 := by
    intro a s hs
    --> hs✝ : cnt s✝ = M;  a : ZMod L;  hs : φ s = 0
    have := h.2 s
    --> this : Gop p.1 p.2.1 φ s = p.2.2 * φ s
    rw [hs, mul_zero, Gop, sum_eq_zero_iff_of_nonneg] at this
    --> this : ∀ i ∈ univ, bond p.1 p.2.1 i (i + 1) φ s = 0
    · have := this a (mem_univ _)
      --> this : bond p.1 p.2.1 a (a + 1) φ s = 0
      by_cases e : s a = s (a + 1)
      --> e : s a = s (a + 1)
      · rwa [swap_same e]
      --> e : ¬s a = s (a + 1)
      · simpa [bond, e, hs, ht.ne'] using this
    --> this : ∑ a, bond p.1 p.2.1 a (a + 1) φ s = 0  ⊢ ∀ i ∈ univ, 0 ≤ bond p.1 p.2.1 i (i + 1) φ s
    · intro a _; simp only [bond, hs]; split_ifs
      --> a✝ : a ∈ univ;  h✝ : s a = s (a + 1)  ⊢ 0 ≤ 0
      · rfl
      --> a✝ : a ∈ univ;  h✝ : ¬s a = s (a + 1)  ⊢ 0 ≤ p.1 * φ (s ∘ ⇑(Equiv.swap a (a + 1))) + p.2.1 * 0
      · simpa using mul_nonneg ht.le (hn _)
  let S : Submonoid (Equiv.Perm (ZMod L)) :=
    { carrier := {σ | ∀ s, φ s = 0 → φ (s ∘ σ) = 0}
      mul_mem' := fun ha hb s hs => hb _ (ha s hs)
      one_mem' := fun s hs => hs }
  have h2 : ∀ (a : ZMod L) (n : ℕ), Equiv.swap a (a + n) ∈ S := by
    intro a n
    --> a : ZMod L;  n : ℕ
    induction n with
    --> ⊢ Equiv.swap a (a + ↑0) ∈ S
    | zero => simp only [Nat.cast_zero, add_zero, Equiv.swap_self]; /-> ⊢ Equiv.refl (ZMod L) ∈ S -/ exact S.one_mem
    | succ n ih =>
      --> ih : Equiv.swap a (a + ↑n) ∈ S  ⊢ Equiv.swap a (a + ↑(n + 1)) ∈ S
      rw [Nat.cast_succ, ← add_assoc]
      --> ⊢ Equiv.swap a (a + ↑n + 1) ∈ S
      exact SubmonoidClass.swap_mem_trans S ih (h1 _)
  have h3 : ∀ σ, σ ∈ S := by
    intro σ
    --> σ : Equiv.Perm (ZMod L)
    induction σ using Equiv.Perm.swap_induction_on with
    --> ⊢ 1 ∈ S
    | one => exact S.one_mem
    --> f : Equiv.Perm (ZMod L);  x y : ZMod L;  a✝ : x ≠ y;  ih : f ∈ S  ⊢ Equiv.swap x y * f ∈ S
    | swap_mul f x y _ ih => exact S.mul_mem (by simpa using h2 x (y - x).val) ih
  refine (hn s).lt_of_ne' fun e => h0 (funext fun s' => ?_)
  --> e : φ s = 0;  s' : Cfg L  ⊢ φ s' = 0 s'
  by_cases hs' : cnt s' = M
  --> hs' : cnt s' = M
  · obtain ⟨σ, rfl⟩ := exists_perm (hs'.trans hs.symm)
    --> σ : Equiv.Perm (ZMod L);  hs' : cnt (s ∘ ⇑σ) = M  ⊢ φ (s ∘ ⇑σ) = 0 (s ∘ ⇑σ)
    exact h3 σ s e
  --> hs' : ¬cnt s' = M
  · exact h.1 s' hs'

lemma Good.simple {p} (h : Good L M p) (ht : 0 < p.1) {v : Cfg L → ℝ} (hv : Eig M p v) (v0 : v ≠ 0) :
    ∃ c : ℝ, ∀ s, cnt s = M → 0 < c * v s := by
  obtain ⟨φ, h, h0, hn⟩ := h
  --> φ : Cfg L → ℝ;  h : Eig M p φ;  h0 : φ ≠ 0;  hn : ∀ (s : Cfg L), 0 ≤ φ s
  have hp := h.pos ht h0 hn
  --> hp : ∀ (s : Cfg L), cnt s = M → 0 < φ s
  obtain ⟨s0, hs0⟩ := Function.ne_iff.1 v0
  --> s0 : Cfg L;  hs0 : v s0 ≠ 0 s0
  obtain ⟨s, hs, hm⟩ := exists_min_image {s : Cfg L | cnt s = M} (fun s => v s / φ s)
    ⟨s0, by simpa using not_imp_comm.1 (hv.1 s0) hs0⟩
  --> s : Cfg L;  hs : s ∈ {s | cnt s = M};  hm : ∀ x' ∈ {s | cnt s = M}, v s / φ s ≤ v x' / φ x'
  simp only [mem_filter, mem_univ, true_and] at hs hm
  --> hs : cnt s = M;  hm : ∀ (x' : Cfg L), cnt x' = M → v s / φ s ≤ v x' / φ x'
  have e : v + (-(v s / φ s)) • φ = 0 := by
    by_contra hne
    --> hne : ¬v + -(v s / φ s) • φ = 0  ⊢ False
    have := (hv.lin h _).pos ht hne (fun s' => by
      --> s' : Cfg L  ⊢ 0 ≤ (v + -(v s / φ s) • φ) s'
      by_cases hs' : cnt s' = M
      --> hs' : cnt s' = M
      · simpa using (le_div_iff₀ (hp s' hs')).1 (hm s' hs')
      --> hs' : ¬cnt s' = M
      · simp [h.1 s' hs', hv.1 s' hs']) s hs
    --> this : 0 < (v + -(v s / φ s) • φ) s
    simp [(hp s hs).ne'] at this
  generalize v s / φ s = c at e
  --> c : ℝ;  e : v + -c • φ = 0
  obtain rfl : v = c • φ := by rwa [neg_smul, add_neg_eq_zero] at e
  --> ⊢ ∃ c_1, ∀ (s : ZMod L → Fin 2), cnt s = M → 0 < c_1 * (c • φ) s
  have : c ≠ 0 := by rintro rfl; /-> hv : Eig M p (0 • φ);  v0 : 0 • φ ≠ 0;  hs0 : (0 • φ) s0 ≠ 0 s0;  hm : ∀ (x' : Cfg L), cnt x' = M → (0 • φ) s / φ s ≤ (0 • φ) x' / φ x';  e : 0 • φ + -0 • φ = 0  ⊢ False -/ simp at v0
  exact ⟨c⁻¹, fun s hs => by simpa [this] using hp s hs⟩

lemma eig_closed : IsClosed {q : (ℝ × ℝ × ℝ) × (Cfg L → ℝ) | Eig M q.1 q.2} := by
  simp only [Eig, Set.ofPred_and, Set.ofPred_forall]
  --> ⊢ IsClosed ((⋂ i, ⋂ (_ : cnt i ≠ M), {x | x.2 i = 0}) ∩ ⋂ i, {x | Gop x.1.1 x.1.2.1 x.2 i = x.1.2.2 * x.2 i})
  refine .inter (isClosed_iInter fun s => isClosed_iInter fun _ => isClosed_eq (by fun_prop) (by fun_prop))
    (isClosed_iInter fun s => isClosed_eq ?_ (by fun_prop))
  --> s : Cfg L  ⊢ Continuous fun x => Gop x.1.1 x.1.2.1 x.2 s
  refine continuous_finsetSum _ fun a _ => ?_
  --> a : ZMod L;  x✝ : a ∈ univ  ⊢ Continuous fun x => bond x.1.1 x.1.2.1 a (a + 1) x.2 s
  unfold bond; /-> ⊢ Continuous fun x => if s a = s (a + 1) then 0 else x.1.1 * x.2 (s ∘ ⇑(Equiv.swap a (a + 1))) + x.1.2.1 * x.2 s -/ split_ifs <;> fun_prop

/-- An open property of the unit eigenvectors persists nearby. -/
lemma eig_near (p) (P : (Cfg L → ℝ) → Prop) (h : ∀ v, Eig M p v → v ≠ 0 → ∀ᶠ w in 𝓝 v, P w) :
    ∀ᶠ q in 𝓝 p, ∀ v, Eig M q v → v ≠ 0 → P (‖v‖⁻¹ • v) := by
  have := (isCompact_sphere (0 : Cfg L → ℝ) 1).eventually_forall_of_forall_eventually (x₀ := p)
    (P := fun q v => Eig M q v → P v) (fun v hv => by
      --> v : Cfg L → ℝ;  hv : v ∈ Metric.sphere 0 1
      --> ⊢ ∀ᶠ (z : (ℝ × ℝ × ℝ) × (Cfg L → ℝ)) in 𝓝 (p, v), Eig M z.1 z.2 → P z.2
      by_cases e : Eig M p v
      --> e : Eig M p v
      · exact (continuous_snd.tendsto (p, v) |>.eventually (h v e (by rintro rfl; simp at hv))).mono
          fun _ h _ => h
      --> e : ¬Eig M p v
      · filter_upwards [eig_closed.isOpen_compl.mem_nhds (x := (p, v)) e] with q h h' using (h h').elim)
  --> this : ∀ᶠ (x : ℝ × ℝ × ℝ) in 𝓝 p, ∀ y ∈ Metric.sphere 0 1, Eig M x y → P y
  filter_upwards [this] with q hq v hv v0
  --> q : ℝ × ℝ × ℝ;  hq : ∀ y ∈ Metric.sphere 0 1, Eig M q y → P y;  v : Cfg L → ℝ;  hv : Eig M q v
  --> v0 : v ≠ 0
  exact hq _ (by simp [norm_smul, v0]) (hv.smul _)

lemma good_closed : IsClosed {p | Good L M p} := by
  rw [← isOpen_compl_iff, isOpen_iff_mem_nhds]
  --> ⊢ ∀ x ∈ {p | Good L M p}ᶜ, {p | Good L M p}ᶜ ∈ 𝓝 x
  intro p hp
  --> p : ℝ × ℝ × ℝ;  hp : p ∈ {p | Good L M p}ᶜ  ⊢ {p | Good L M p}ᶜ ∈ 𝓝 p
  filter_upwards [eig_near (L := L) (M := M) p (fun v => ∃ s, v s < 0) (fun v hv v0 => by
    --> v : Cfg L → ℝ;  hv : Eig M p v;  v0 : v ≠ 0  ⊢ ∀ᶠ (w : Cfg L → ℝ) in 𝓝 v, ∃ s, w s < 0
    obtain ⟨s, hs⟩ : ∃ s, v s < 0 := by by_contra! h; /-> h : ∀ (s : Cfg L), 0 ≤ v s  ⊢ False -/ exact hp ⟨v, hv, v0, h⟩
    exact ((continuous_apply s).tendsto v |>.eventually (gt_mem_nhds hs)).mono fun _ h => ⟨s, h⟩)]
  --> ⊢ ∀ (a : ℝ × ℝ × ℝ), (∀ (v : Cfg L → ℝ), Eig M a v → v ≠ 0 → ∃ s, (‖v‖⁻¹ • v) s < 0) → a ∈ {p | Good L M p}ᶜ
  rintro q hq ⟨v, hv, v0, hn⟩
  --> q : ℝ × ℝ × ℝ;  hq : ∀ (v : Cfg L → ℝ), Eig M q v → v ≠ 0 → ∃ s, (‖v‖⁻¹ • v) s < 0;  v : Cfg L → ℝ
  --> hv : Eig M q v;  v0 : v ≠ 0;  hn : ∀ (s : Cfg L), 0 ≤ v s  ⊢ False
  obtain ⟨s, hs⟩ := hq v hv v0
  --> s : Cfg L;  hs : (‖v‖⁻¹ • v) s < 0
  exact hs.not_ge (mul_nonneg (by positivity) (hn s))

lemma Good.near {p} (h : Good L M p) (ht : 0 < p.1) : ∀ᶠ q in 𝓝 p, HasEig L M q → Good L M q := by
  filter_upwards [eig_near (L := L) (M := M) p (fun v => ∃ c : ℝ, ∀ s, cnt s = M → 0 < c * v s) (fun v hv v0 => by
    --> v : Cfg L → ℝ;  hv : Eig M p v;  v0 : v ≠ 0
    --> ⊢ ∀ᶠ (w : Cfg L → ℝ) in 𝓝 v, ∃ c, ∀ (s : ZMod L → Fin 2), cnt s = M → 0 < c * w s
    obtain ⟨c, hc⟩ := h.simple ht hv v0
    --> c : ℝ;  hc : ∀ (s : ZMod L → Fin 2), cnt s = M → 0 < c * v s
    refine Eventually.mono (p := fun v : Cfg L → ℝ => ∀ s, cnt s = M → 0 < c * v s) ?_ fun _ h => ⟨c, h⟩
    --> ⊢ ∀ᶠ (x : Cfg L → ℝ) in 𝓝 v, ∀ (s : ZMod L → Fin 2), cnt s = M → 0 < c * x s
    simp only [eventually_all]
    --> ⊢ ∀ (i : ZMod L → Fin 2), cnt i = M → ∀ᶠ (x : Cfg L → ℝ) in 𝓝 v, 0 < c * x i
    exact fun s hs => ((continuous_apply s).tendsto v).const_mul c |>.eventually (lt_mem_nhds (hc s hs)))]
  --> ⊢ ∀ (a : ℝ × ℝ × ℝ), (∀ (v : Cfg L → ℝ), Eig M a v → v ≠ 0 → ∃ c, ∀ (s : ZMod L → Fin 2), cnt s = M → 0 < c * (‖v‖⁻¹ • v) s) → HasEig L M a → Good L M a
  rintro q hq ⟨v, hv, v0, -⟩
  --> q : ℝ × ℝ × ℝ
  --> hq : ∀ (v : Cfg L → ℝ), Eig M q v → v ≠ 0 → ∃ c, ∀ (s : ZMod L → Fin 2), cnt s = M → 0 < c * (‖v‖⁻¹ • v) s
  --> v : Cfg L → ℝ;  hv : Eig M q v;  v0 : v ≠ 0  ⊢ Good L M q
  obtain ⟨c, hc⟩ := hq v hv v0
  --> c : ℝ;  hc : ∀ (s : ZMod L → Fin 2), cnt s = M → 0 < c * (‖v‖⁻¹ • v) s
  obtain ⟨s0, hs0⟩ := Function.ne_iff.1 v0
  --> s0 : Cfg L;  hs0 : v s0 ≠ 0 s0
  refine ⟨c • ‖v‖⁻¹ • v, (hv.smul _).smul _, fun e =>
    (hc s0 (not_imp_comm.1 (hv.1 s0) hs0)).ne' (congrFun e s0), fun s => ?_⟩
  --> s : Cfg L  ⊢ 0 ≤ (c • ‖v‖⁻¹ • v) s
  by_cases hs : cnt s = M
  --> hs : cnt s = M
  · exact (hc s hs).le
  --> hs : ¬cnt s = M
  · simp [hv.1 s hs]

def Q (t d : ℝ) (φ : Cfg L → ℝ) : ℝ := ∑ s, φ s * Gop t d φ s

lemma Q_eq (t d : ℝ) (φ : Cfg L → ℝ) : Q t d φ = ∑ a, Qb t d a (a + 1) φ := by
  simp only [Q, Qb, Gop, mul_sum]; /-> ⊢ ∑ s, ∑ i, φ s * bond t d i (i + 1) φ s = ∑ a, ∑ s, φ s * bond t d a (a + 1) φ s -/ exact sum_comm

lemma Good.top {d E} (h : Good L M (1, d, E)) (v : Cfg L → ℝ) (hv : ∀ s, cnt s ≠ M → v s = 0) :
    Q 1 d v ≤ E * nrm v := by
  obtain ⟨φ, h, h0, hn⟩ := h
  --> φ : Cfg L → ℝ;  h : Eig M (1, d, E) φ;  h0 : φ ≠ 0;  hn : ∀ (s : Cfg L), 0 ≤ φ s
  obtain ⟨u, rfl⟩ : ∃ u : Cfg L → ℝ, v = fun s => u s * φ s := ⟨fun s => v s / φ s, funext fun s => by
    --> s : Cfg L  ⊢ v s = (fun s => v s / φ s) s * φ s
    by_cases hs : cnt s = M
    --> hs : cnt s = M
    · simp [(h.pos one_pos h0 hn s hs).ne']
    --> hs : ¬cnt s = M
    · simp [hv s hs]⟩
  --> ⊢ (Q 1 d fun s => u s * φ s) ≤ E * nrm fun s => u s * φ s
  have : E * nrm (fun s => u s * φ s) = ∑ a, ∑ s, u s ^ 2 * φ s * bond 1 d a (a + 1) φ s := by
    rw [sum_comm, nrm, mul_sum]
    --> ⊢ ∑ i, E * (u i * φ i) ^ 2 = ∑ y, ∑ x, u y ^ 2 * φ y * bond 1 d x (x + 1) φ y
    refine sum_congr rfl fun s _ => ?_
    --> s : ZMod L → Fin 2;  x✝ : s ∈ univ
    --> ⊢ E * (u s * φ s) ^ 2 = ∑ x, u s ^ 2 * φ s * bond 1 d x (x + 1) φ s
    rw [← mul_sum, ← Gop, h.2 s]; /-> ⊢ E * (u s * φ s) ^ 2 = u s ^ 2 * φ s * ((1, d, E).2.2 * φ s) -/ ring
  rw [this, Q_eq]
  --> ⊢ (∑ a, Qb 1 d a (a + 1) fun s => u s * φ s) ≤ ∑ a, ∑ s, u s ^ 2 * φ s * bond 1 d a (a + 1) φ s
  refine sum_le_sum fun a _ => sum_le_swap a (a + 1) fun s => ?_
  --> a : ZMod L;  x✝ : a ∈ univ;  s : ZMod L → Fin 2
  --> ⊢ (fun s => u s * φ s) s * bond 1 d a (a + 1) (fun s => u s * φ s) s + (fun s => u s * φ s) (s ∘ ⇑(Equiv.swap a (a + 1))) * bond 1 d a (a + 1) (fun s => u s * φ s) (s ∘ ⇑(Equiv.swap a (a + 1))) ≤ … + u (s ∘ ⇑(Equiv.swap a (a + 1))) ^ 2 * φ (s ∘ ⇑(Equiv.swap a (a + 1))) * bond 1 d a (a + 1) φ (s ∘ ⇑(Equiv.swap a (a + 1)))
  simp only [bond_swap]; simp only [bond]; split_ifs
  --> h✝ : s a = s (a + 1)
  --> ⊢ u s * φ s * 0 + u (s ∘ ⇑(Equiv.swap a (a + 1))) * φ (s ∘ ⇑(Equiv.swap a (a + 1))) * 0 ≤ u s ^ 2 * φ s * 0 + … * 0
  · simp
  --> h✝ : ¬s a = s (a + 1)
  --> ⊢ u s * φ s * (1 * (u (s ∘ ⇑(Equiv.swap a (a + 1))) * φ (s ∘ ⇑(Equiv.swap a (a + 1)))) + d * (u s * φ s)) + u (s ∘ ⇑(Equiv.swap a (a + 1))) * φ (s ∘ ⇑(Equiv.swap a (a + 1))) * (1 * (u s * φ s) + d * (u (s ∘ ⇑(Equiv.swap a (a + 1))) * φ (s ∘ ⇑(Equiv.swap a (a + 1))))) ≤ u s ^ 2 * φ s * (1 * φ (s ∘ ⇑(Equiv.swap a (a + 1))) + d * φ s) + … * (1 * φ s + d * φ (s ∘ ⇑(Equiv.swap a (a + 1))))
  · nlinarith [mul_nonneg (mul_nonneg (hn s) (hn (s ∘ Equiv.swap a (a + 1))))
      (sq_nonneg (u s - u (s ∘ Equiv.swap a (a + 1))))]

end XXZ
end

/-! ## Bethe's wave function is an eigenvector -/
noncomputable section
namespace XXZ
open Finset Filter Topology Function
variable {L M : ℕ} [NeZero L]

/-- The term of Bethe's sum in which magnon `j` sits at `x j`. -/
def Wn (z : Fin M → ℂ) (f : Fin M → Fin M → ℂ) (x : Fin M → ℕ) : ℂ :=
  (∏ j, z j ^ x j) * ∏ j, ∏ l, if x j < x l then f j l else 1

def Repr (x : Fin M → ZMod L) (s : Cfg L) : Prop := Injective x ∧ ∀ a, s a = 1 ↔ ∃ j, x j = a
instance (x : Fin M → ZMod L) (s : Cfg L) : Decidable (Repr x s) := Classical.dec _

def psi (z : Fin M → ℂ) (f : Fin M → Fin M → ℂ) (s : Cfg L) : ℂ :=
  ∑ x, if Repr x s then Wn z f (fun j => (x j).val) else 0

lemma repr_perm (x : Fin M → ZMod L) (s : Cfg L) (σ : Equiv.Perm (ZMod L)) :
    Repr (σ ∘ x) s ↔ Repr x (s ∘ σ) := by
  unfold Repr
  --> ⊢ (Injective (⇑σ ∘ x) ∧ ∀ (a : ZMod L), s a = 1 ↔ ∃ j, (⇑σ ∘ x) j = a) ↔ Injective x ∧ ∀ (a : ZMod L), (s ∘ ⇑σ) a = 1 ↔ ∃ j, x j = a
  rw [← σ.forall_congr_right]; /-> ⊢ (Injective (⇑σ ∘ x) ∧ ∀ (a : ZMod L), s (σ a) = 1 ↔ ∃ j, (⇑σ ∘ x) j = σ a) ↔ … -/ simp

lemma sum_repr_perm (g : (Fin M → ZMod L) → ℂ) (s : Cfg L) (σ : Equiv.Perm (ZMod L)) :
    (∑ x, if Repr x s then g x else 0) = ∑ x, if Repr x (s ∘ σ) then g (σ ∘ x) else 0 := by
  rw [← σ.bijective.comp_left.sum_comp]; /-> ⊢ (∑ i, if Repr (⇑σ ∘ i) s then g (⇑σ ∘ i) else 0) = ∑ x, if Repr x (s ∘ ⇑σ) then g (⇑σ ∘ x) else 0 -/ simp only [repr_perm]

lemma Repr.cnt {x : Fin M → ZMod L} {s} (h : Repr x s) : cnt s = M := by
  have : ({a | s a = 1} : Finset _) = univ.image x := by ext a; /-> a : ZMod L  ⊢ a ∈ {a | s a = 1} ↔ a ∈ image x univ -/ simp [h.2]
  --> this : {a | s a = 1} = image x univ
  rw [cnt_card, this, card_image_of_injective _ h.1]; /-> ⊢ #univ = M -/ simp

variable {z : Fin M → ℂ} {f : Fin M → Fin M → ℂ}

lemma psi_supp {s : Cfg L} (h : cnt s ≠ M) : psi z f s = 0 :=
  sum_eq_zero fun _ _ => if_neg fun e => h e.cnt

lemma Wn_hop {x : Fin M → ℕ} (hx : Injective x) {j} (h0 : x j = 0) (h1 : ∀ l, x l ≠ 1) :
    Wn z f (fun i => Equiv.swap 0 1 (x i)) = z j * Wn z f x := by
  have e0 : ∀ i, x i = 0 ↔ i = j := fun i => by rw [← h0, hx.eq_iff]
  unfold Wn
  --> ⊢ ((∏ j, z j ^ (fun i => (Equiv.swap 0 1) (x i)) j) * ∏ j, ∏ l, if (fun i => (Equiv.swap 0 1) (x i)) j < (fun i => (Equiv.swap 0 1) (x i)) l then f j l else 1) = z j * ((∏ j, z j ^ x j) * ∏ j, ∏ l, if x j < x l then f j l else 1)
  rw [← mul_assoc]; congr 1
  --> ⊢ ∏ j, z j ^ (fun i => (Equiv.swap 0 1) (x i)) j = z j * ∏ j, z j ^ x j
  · rw [← Fintype.prod_ite_eq' j z, ← prod_mul_distrib]
    --> ⊢ ∏ j, z j ^ (fun i => (Equiv.swap 0 1) (x i)) j = ∏ x_1, (if x_1 = j then z x_1 else 1) * z x_1 ^ x x_1
    refine prod_congr rfl fun i _ => ?_
    --> i : Fin M;  x✝ : i ∈ univ
    --> ⊢ z i ^ (fun i => (Equiv.swap 0 1) (x i)) i = (if i = j then z i else 1) * z i ^ x i
    by_cases e : x i = 0 <;> simp [← e0, Equiv.swap_apply_def, h1, e]
  --> ⊢ (∏ j, ∏ l, if (fun i => (Equiv.swap 0 1) (x i)) j < (fun i => (Equiv.swap 0 1) (x i)) l then f j l else 1) = ∏ j, ∏ l, if x j < x l then f j l else 1
  · refine prod_congr rfl fun a _ => prod_congr rfl fun b _ => if_congr ?_ rfl rfl
    --> a : Fin M;  x✝¹ : a ∈ univ;  b : Fin M;  x✝ : b ∈ univ
    --> ⊢ (fun i => (Equiv.swap 0 1) (x i)) a < (fun i => (Equiv.swap 0 1) (x i)) b ↔ x a < x b
    have := h1 a; have := h1 b
    --> this✝ : x a ≠ 1;  this : x b ≠ 1
    simp only [Equiv.swap_apply_def]; /-> ⊢ ((if x a = 0 then 1 else if x a = 1 then 0 else x a) < if x b = 0 then 1 else if x b = 1 then 0 else x b) ↔ x a < x b -/ split_ifs <;> omega

lemma Wn_exchange {x : Fin M → ℕ} (hx : Injective x) {j l} (h0 : x j = 0) (h1 : x l = 1) :
    Wn z f (fun i => Equiv.swap 0 1 (x i)) * (z l * f j l) = Wn z f x * (z j * f l j) := by
  have e0 : ∀ i, i = j ↔ x i = 0 := fun i => by rw [← h0, hx.eq_iff]
  have e1 : ∀ i, i = l ↔ x i = 1 := fun i => by rw [← h1, hx.eq_iff]
  unfold Wn
  --> ⊢ ((∏ j, z j ^ (fun i => (Equiv.swap 0 1) (x i)) j) * ∏ j, ∏ l, if (fun i => (Equiv.swap 0 1) (x i)) j < (fun i => (Equiv.swap 0 1) (x i)) l then f j l else 1) * (z l * f j l) = ((∏ j, z j ^ x j) * ∏ j, ∏ l, if x j < x l then f j l else 1) * (z j * f l j)
  rw [mul_mul_mul_comm, mul_mul_mul_comm _ _ (z j)]; congr 1
  --> ⊢ (∏ j, z j ^ (fun i => (Equiv.swap 0 1) (x i)) j) * z l = (∏ j, z j ^ x j) * z j
  · rw [← Fintype.prod_ite_eq' j z, ← Fintype.prod_ite_eq' l z, ← prod_mul_distrib, ← prod_mul_distrib]
    --> ⊢ (∏ x_1, z x_1 ^ (fun i => (Equiv.swap 0 1) (x i)) x_1 * if x_1 = l then z x_1 else 1) = ∏ x_1, z x_1 ^ x x_1 * if x_1 = j then z x_1 else 1
    refine prod_congr rfl fun i _ => ?_
    --> i : Fin M;  x✝ : i ∈ univ
    --> ⊢ (z i ^ (fun i => (Equiv.swap 0 1) (x i)) i * if i = l then z i else 1) = z i ^ x i * if i = j then z i else 1
    simp only [e0, e1]
    --> ⊢ (z i ^ (Equiv.swap 0 1) (x i) * if x i = 1 then z i else 1) = z i ^ x i * if x i = 0 then z i else 1
    rcases x i with _ | _ | n <;> simp [Equiv.swap_apply_def]
  --> ⊢ (∏ j, …) * f j l = (∏ j, ∏ l, if x j < x l then f j l else 1) * f l j
  · have : ∀ j l, f j l = ∏ a, ∏ b, if a = j then if b = l then f a b else 1 else 1 := by simp
    rw [this j l, this l j]; simp only [← prod_mul_distrib]
    --> ⊢ (∏ x_1, ∏ x_2, (if (Equiv.swap 0 1) (x x_1) < (Equiv.swap 0 1) (x x_2) then f x_1 x_2 else 1) * if x_1 = j then if x_2 = l then f x_1 x_2 else 1 else 1) = ∏ x_1, ∏ x_2, (if x x_1 < x x_2 then f x_1 x_2 else 1) * if x_1 = l then if x_2 = j then f x_1 x_2 else 1 else 1
    refine prod_congr rfl fun a _ => prod_congr rfl fun b _ => ?_
    --> a : Fin M;  x✝¹ : a ∈ univ;  b : Fin M;  x✝ : b ∈ univ
    --> ⊢ ((if (Equiv.swap 0 1) (x a) < (Equiv.swap 0 1) (x b) then f a b else 1) * if a = j then if b = l then f a b else 1 else 1) = (if x a < x b then f a b else 1) * if a = l then if b = j then f a b else 1 else 1
    simp only [e0, e1]
    --> ⊢ (… * if x a = 0 then if x b = 1 then f a b else 1 else 1) = (if x a < x b then f a b else 1) * if x a = 1 then if x b = 0 then f a b else 1 else 1
    simp only [Equiv.swap_apply_def]; /-> ⊢ ((if (if x a = 0 then 1 else if x a = 1 then 0 else x a) < if x b = 0 then 1 else if x b = 1 then 0 else x b then f a b else 1) * …) = … -/ split_ifs <;> first | omega | simp

structure Bethe (L : ℕ) (t d : ℂ) (z : Fin M → ℂ) (f : Fin M → Fin M → ℂ) : Prop where
  z0 : ∀ j, z j ≠ 0
  f0 : ∀ j l, f j l ≠ 0
  tot : ∏ j, z j = 1
  coll : ∀ j l, j ≠ l → (t * z j * z l + t + 2 * d * z l) * f j l + (t * z j * z l + t + 2 * d * z j) * f l j = 0
  per : ∀ j, z j ^ L * ∏ l, f l j = ∏ l, f j l

lemma Bethe.Wn_shift {t d} (h : Bethe L t d z f) {x : Fin M → ℕ} (hx : Injective x) (hL : ∀ j, x j < L) :
    Wn z f (fun i => (x i + 1) % L) = Wn z f x := by
  have e : ∀ i, (x i + 1) % L = if x i + 1 = L then 0 else x i + 1 := fun i => by
    --> i : Fin M  ⊢ (x i + 1) % L = if x i + 1 = L then 0 else x i + 1
    split_ifs with e
    --> e : x i + 1 = L  ⊢ (x i + 1) % L = 0
    · simp [e]
    --> e : ¬x i + 1 = L  ⊢ (x i + 1) % L = x i + 1
    · exact Nat.mod_eq_of_lt (by have := hL i; /-> this : x i < L  ⊢ x i + 1 < L -/ omega)
  simp only [e]
  --> ⊢ (Wn z f fun i => if x i + 1 = L then 0 else x i + 1) = Wn z f x
  by_cases H : ∃ j, x j + 1 = L
  --> H : ∃ j, x j + 1 = L
  · obtain ⟨j, hj⟩ := H
    --> j : Fin M;  hj : x j + 1 = L
    have e0 : ∀ i, i = j ↔ x i + 1 = L := fun i => by rw [← hj, add_left_inj, hx.eq_iff]
    refine mul_right_cancel₀ (prod_ne_zero_iff.2 fun l (_ : l ∈ univ) => h.f0 j l) ?_
    --> ⊢ (Wn z f fun i => if x i + 1 = L then 0 else x i + 1) * ∏ x, f j x = Wn z f x * ∏ x, f j x
    nth_rw 1 [← h.per j]
    --> ⊢ (Wn z f fun i => if x i + 1 = L then 0 else x i + 1) * (z j ^ L * ∏ l, f l j) = Wn z f x * ∏ x, f j x
    rw [← one_mul (∏ l, f j l), ← h.tot]
    --> ⊢ … = Wn z f x * ((∏ j, z j) * ∏ l, f j l)
    unfold Wn
    --> ⊢ ((∏ j, z j ^ (fun i => if x i + 1 = L then 0 else x i + 1) j) * ∏ j, ∏ l, if (fun i => if x i + 1 = L then 0 else x i + 1) j < (fun i => if x i + 1 = L then 0 else x i + 1) l then f j l else 1) * (z j ^ L * ∏ l, f l j) = ((∏ j, z j ^ x j) * ∏ j, ∏ l, if x j < x l then f j l else 1) * ((∏ j, z j) * ∏ l, f j l)
    rw [mul_mul_mul_comm, mul_mul_mul_comm _ _ (∏ j, z j)]; congr 1
    --> ⊢ (∏ j, z j ^ (fun i => if x i + 1 = L then 0 else x i + 1) j) * z j ^ L = (∏ j, z j ^ x j) * ∏ j, z j
    · rw [← Fintype.prod_ite_eq' j (fun j => z j ^ L), ← prod_mul_distrib, ← prod_mul_distrib]
      --> ⊢ (∏ x_1, z x_1 ^ … x_1 * if x_1 = j then z x_1 ^ L else 1) = ∏ x_1, z x_1 ^ x x_1 * z x_1
      refine prod_congr rfl fun i _ => ?_
      --> i : Fin M;  x✝ : i ∈ univ
      --> ⊢ (z i ^ (fun i => if x i + 1 = L then 0 else x i + 1) i * if i = j then z i ^ L else 1) = z i ^ x i * z i
      simp only [e0]; split_ifs with e
      --> e : x i + 1 = L  ⊢ z i ^ 0 * z i ^ L = z i ^ x i * z i
      · rw [← e]; /-> ⊢ z i ^ 0 * z i ^ (x i + 1) = z i ^ x i * z i -/ ring
      --> e : ¬x i + 1 = L  ⊢ z i ^ (x i + 1) * 1 = z i ^ x i * z i
      · ring
    --> ⊢ (∏ j, …) * ∏ l, f l j = (∏ j, ∏ l, if x j < x l then f j l else 1) * ∏ l, f j l
    · have a1 : ∏ l, f l j = ∏ a, ∏ b, if b = j then f a b else 1 := by simp
      have a2 : ∏ l, f j l = ∏ a, ∏ b, if a = j then f a b else 1 := by simp
      rw [a1, a2]; simp only [← prod_mul_distrib]
      --> ⊢ (∏ x_1, ∏ x_2, (if (if x x_1 + 1 = L then 0 else x x_1 + 1) < if x x_2 + 1 = L then 0 else x x_2 + 1 then f x_1 x_2 else 1) * if x_2 = j then f x_1 x_2 else 1) = ∏ x_1, ∏ x_2, (if x x_1 < x x_2 then f x_1 x_2 else 1) * if x_1 = j then f x_1 x_2 else 1
      refine prod_congr rfl fun a _ => prod_congr rfl fun b _ => ?_
      --> a : Fin M;  x✝¹ : a ∈ univ;  b : Fin M;  x✝ : b ∈ univ
      --> ⊢ ((if (if x a + 1 = L then 0 else x a + 1) < if x b + 1 = L then 0 else x b + 1 then f a b else 1) * if b = j then f a b else 1) = (if x a < x b then f a b else 1) * if a = j then f a b else 1
      have := hL a; have := hL b
      --> this✝ : x a < L;  this : x b < L
      simp only [e0]; /-> ⊢ (… * if x b + 1 = L then f a b else 1) = (if x a < x b then f a b else 1) * if x a + 1 = L then f a b else 1 -/ split_ifs <;> first | omega | simp
  --> H : ¬∃ j, x j + 1 = L
  · push Not at H
    --> H : ∀ (j : Fin M), x j + 1 ≠ L
    simp [Wn, H, pow_succ, prod_mul_distrib, h.tot]

lemma Bethe.shift {t d} (h : Bethe L t d z f) (s : Cfg L) (b : ZMod L) :
    psi z f (fun a => s (a + b)) = psi z f s := by
  have one : ∀ s : Cfg L, psi z f (fun a => s (a + 1)) = psi z f s := fun s => by
    --> ⊢ (psi z f fun a => s (a + 1)) = psi z f s
    rw [psi, psi, sum_repr_perm _ s (Equiv.addRight 1)]
    --> ⊢ (∑ x, if Repr x fun a => s (a + 1) then Wn z f fun j => (x j).val else 0) = ∑ x, if Repr x (s ∘ ⇑(Equiv.addRight 1)) then Wn z f fun j => ((⇑(Equiv.addRight 1) ∘ x) j).val else 0
    refine sum_congr rfl fun x _ => if_ctx_congr Iff.rfl (fun hx => ?_) fun _ => rfl
    --> x : Fin M → ZMod L;  x✝ : x ∈ univ;  hx : Repr x (s ∘ ⇑(Equiv.addRight 1))
    --> ⊢ (Wn z f fun j => (x j).val) = Wn z f fun j => ((⇑(Equiv.addRight 1) ∘ x) j).val
    rw [← h.Wn_shift (x := fun j => (x j).val) ((ZMod.val_injective L).comp hx.1) fun j => ZMod.val_lt _]
    --> ⊢ (Wn z f fun i => ((x i).val + 1) % L) = Wn z f fun j => ((⇑(Equiv.addRight 1) ∘ x) j).val
    simp [ZMod.val_add, ZMod.val_one_eq_one_mod]
  obtain ⟨n, rfl⟩ := ZMod.natCast_zmod_surjective b
  --> n : ℕ  ⊢ (psi z f fun a => s (a + ↑n)) = psi z f s
  induction n generalizing s with
  --> ⊢ (psi z f fun a => s (a + ↑0)) = psi z f s
  | zero => simp
  --> ih : ∀ (s : Cfg L), (psi z f fun a => s (a + ↑n)) = psi z f s
  --> ⊢ (psi z f fun a => s (a + ↑(n + 1))) = psi z f s
  | succ n ih => rw [← one s, ← ih fun a => s (a + 1)]; /-> ⊢ (psi z f fun a => s (a + ↑(n + 1))) = psi z f fun a => s (a + ↑n + 1) -/ simp [add_assoc]

def Bx (t d : ℂ) (z : Fin M → ℂ) (x : Fin M → ZMod L) (a : ZMod L) : ℂ :=
  (∑ j, if x j = a then t * z j + d else 0) + ∑ j, if x j = a + 1 then t / z j + d else 0

lemma Bethe.bond_zero {t d} (h : Bethe L t d z f) [Fact (1 < L)] (s : Cfg L) :
    bond t d 0 1 (psi z f) s = ∑ x, if Repr x s then Wn z f (fun j => (x j).val) * Bx t d z x 0 else 0 := by
  have sv : ∀ a : ZMod L, (Equiv.swap 0 1 a).val = Equiv.swap 0 1 a.val := fun a => by
    --> a : ZMod L  ⊢ ((Equiv.swap 0 1) a).val = (Equiv.swap 0 1) a.val
    rw [← (ZMod.val_injective L).swap_apply, ZMod.val_one, ZMod.val_zero]
  have v1 : ∀ a : ZMod L, a.val = 1 ↔ a = 1 := fun a => by
    --> a : ZMod L  ⊢ a.val = 1 ↔ a = 1
    rw [← (ZMod.val_injective L).eq_iff, ZMod.val_one]
  have one : ∀ {x : Fin M → ZMod L} {j a} (g : Fin M → ℂ), Injective x → x j = a →
      (∑ i, if x i = a then g i else 0) = g j := by
    rintro x j a g hx rfl; /-> x : Fin M → ZMod L;  j : Fin M;  g : Fin M → ℂ;  hx : Injective x  ⊢ (∑ i, if x i = x j then g i else 0) = g j -/ simp [hx.eq_iff]
  have none : ∀ {x : Fin M → ZMod L} {a}, Repr x s → s a ≠ 1 → ∀ j, x j ≠ a :=
    fun hx hs j e => hs ((hx.2 _).2 ⟨j, e⟩)
  unfold bond; split_ifs with hs
  --> hs : s 0 = s 1  ⊢ 0 = ∑ x, if Repr x s then (Wn z f fun j => (x j).val) * Bx t d z x 0 else 0
  · by_cases h0 : s 0 = 1
    --> h0 : s 0 = 1
    · refine (add_self_eq_zero.1 ?_).symm
      --> ⊢ ((∑ x, …) + ∑ x, if Repr x s then (Wn z f fun j => (x j).val) * Bx t d z x 0 else 0) = 0
      nth_rw 1 [sum_repr_perm _ s (Equiv.swap 0 1)]
      --> ⊢ ((∑ x, if Repr x (s ∘ ⇑(Equiv.swap 0 1)) then (Wn z f fun j => ((⇑(Equiv.swap 0 1) ∘ x) j).val) * Bx t d z (⇑(Equiv.swap 0 1) ∘ x) 0 else 0) + …) = 0
      rw [swap_same hs, ← sum_add_distrib]
      --> ⊢ ∑ x, ((if Repr x s then … else 0) + …) = 0
      refine sum_eq_zero fun x _ => ?_
      --> x : Fin M → ZMod L;  x✝ : x ∈ univ
      split_ifs with hx; swap; /-> hx : ¬Repr x s  ⊢ 0 + 0 = 0 -/ simp
      --> hx : Repr x s
      --> ⊢ (Wn z f fun j => ((⇑(Equiv.swap 0 1) ∘ x) j).val) * Bx t d z (⇑(Equiv.swap 0 1) ∘ x) 0 + (Wn z f fun j => (x j).val) * Bx t d z x 0 = 0
      obtain ⟨j, hj⟩ := (hx.2 0).1 h0
      --> j : Fin M;  hj : x j = 0
      obtain ⟨l, hl⟩ := (hx.2 1).1 (hs ▸ h0)
      --> l : Fin M;  hl : x l = 1
      have e := Wn_exchange (z := z) (f := f) (x := fun j => (x j).val) ((ZMod.val_injective L).comp hx.1)
        (j := j) (l := l) (by simp [hj]) ((v1 _).2 hl)
      --> e : (Wn z f fun i => (Equiv.swap 0 1) (x i).val) * (z l * f j l) = (Wn z f fun j => (x j).val) * (z j * f l j)
      have c := h.coll j l (by rintro rfl; /-> hl : x j = 1;  e : (Wn z f fun i => (Equiv.swap 0 1) (x i).val) * (z j * f j j) = (Wn z f fun j => (x j).val) * (z j * f j j)  ⊢ False -/ simp [hj] at hl)
      --> c : (t * z j * z l + t + 2 * d * z l) * f j l + (t * z j * z l + t + 2 * d * z j) * f l j = 0
      have i2 := (Equiv.swap (0 : ZMod L) 1).injective.comp hx.1
      --> i2 : Injective (⇑(Equiv.swap 0 1) ∘ x)
      rw [Bx, Bx, zero_add, one _ hx.1 hj, one _ hx.1 hl, one (j := l) _ i2 (by simp [hl]),
        one (j := j) _ i2 (by simp [hj])]
      --> ⊢ … * (t * z l + d + (t / z j + d)) + (Wn z f fun j => (x j).val) * (t * z j + d + (t / z l + d)) = 0
      simp only [comp, sv]
      --> ⊢ (Wn z f fun j => (Equiv.swap 0 1) (x j).val) * (t * z l + d + (t / z j + d)) + … = 0
      have := h.z0 j; have := h.z0 l
      --> this✝ : z j ≠ 0;  this : z l ≠ 0
      refine mul_right_cancel₀ (mul_ne_zero (h.z0 l) (h.f0 j l)) ?_
      --> ⊢ (… + …) * (z l * f j l) = 0 * (z l * f j l)
      rw [add_mul, mul_right_comm, e]
      --> ⊢ (Wn z f fun j => (x j).val) * (z j * f l j) * (t * z l + d + (t / z j + d)) + … * (z l * f j l) = 0 * (z l * f j l)
      field_simp
      --> ⊢ (Wn z f fun j => (x j).val) * (f l j * (z j * (t * z l + d) + (t + z j * d)) + (z l * (z j * t + d) + (t + z l * d)) * f j l) = z l * f j l * 0
      linear_combination Wn z f (fun j => (x j).val) * c
    --> h0 : ¬s 0 = 1
    · refine (sum_eq_zero fun x _ => ?_).symm
      --> x : Fin M → ZMod L;  x✝ : x ∈ univ
      --> ⊢ (if Repr x s then (Wn z f fun j => (x j).val) * Bx t d z x 0 else 0) = 0
      split_ifs with hx; swap; /-> hx : ¬Repr x s  ⊢ 0 = 0 -/ rfl
      --> hx : Repr x s  ⊢ (Wn z f fun j => (x j).val) * Bx t d z x 0 = 0
      simp [Bx, none hx h0, none hx (hs ▸ h0)]
  --> hs : ¬s 0 = s 1  ⊢ t * psi z f (s ∘ ⇑(Equiv.swap 0 1)) + d * psi z f s = …
  · have ss := swap_swap 0 1 s
    --> ss : (fun s => s ∘ ⇑(Equiv.swap 0 1)) ((fun s => s ∘ ⇑(Equiv.swap 0 1)) s) = s
    simp only at ss
    --> ss : (s ∘ ⇑(Equiv.swap 0 1)) ∘ ⇑(Equiv.swap 0 1) = s
    rw [psi, sum_repr_perm _ _ (Equiv.swap 0 1), ss, psi, mul_sum, mul_sum, ← sum_add_distrib]
    --> ⊢ ∑ x, ((t * if Repr x s then Wn z f fun j => ((⇑(Equiv.swap 0 1) ∘ x) j).val else 0) + d * if Repr x s then Wn z f fun j => (x j).val else 0) = …
    refine sum_congr rfl fun x _ => ?_
    --> x : Fin M → ZMod L;  x✝ : x ∈ univ
    --> ⊢ ((t * if Repr x s then Wn z f fun j => ((⇑(Equiv.swap 0 1) ∘ x) j).val else 0) + d * if Repr x s then Wn z f fun j => (x j).val else 0) = if Repr x s then (Wn z f fun j => (x j).val) * Bx t d z x 0 else 0
    split_ifs with hx; swap; /-> hx : ¬Repr x s  ⊢ t * 0 + d * 0 = 0 -/ simp
    --> hx : Repr x s  ⊢ ((t * …) + d * Wn z f fun j => (x j).val) = …
    have inj := (ZMod.val_injective L).comp hx.1
    --> inj : Injective (ZMod.val ∘ x)
    simp only [comp, sv]
    --> ⊢ ((t * Wn z f fun j => (Equiv.swap 0 1) (x j).val) + d * Wn z f fun j => (x j).val) = …
    by_cases h0 : s 0 = 1
    --> h0 : s 0 = 1
    · obtain ⟨j, hj⟩ := (hx.2 0).1 h0
      --> j : Fin M;  hj : x j = 0
      have n1 := none hx (a := 1) (by omega)
      --> n1 : ∀ (j : Fin M), x j ≠ 1
      rw [Wn_hop (x := fun j => (x j).val) inj (j := j) (by simp [hj]) (by simpa [v1] using n1), Bx, one _ hx.1 hj]
      --> ⊢ (t * (z j * Wn z f fun j => (x j).val) + d * Wn z f fun j => (x j).val) = (Wn z f fun j => (x j).val) * (t * z j + d + ∑ j, if x j = 0 + 1 then t / z j + d else 0)
      simp [n1]; /-> ⊢ … = (Wn z f fun j => (x j).val) * (t * z j + d) -/ ring
    --> h0 : ¬s 0 = 1
    · obtain ⟨j, hj⟩ := (hx.2 1).1 (by omega)
      --> j : Fin M;  hj : x j = 1
      have n1 := none hx h0
      --> n1 : ∀ (j : Fin M), x j ≠ 0
      have := Wn_hop (z := z) (f := f) (x := fun j => Equiv.swap 0 1 (x j).val) ((Equiv.injective _).comp inj) (j := j)
        (by simp [hj, ZMod.val_one]) (by simpa [Equiv.swap_apply_eq_iff] using n1)
      --> this : (Wn z f fun i => (Equiv.swap 0 1) ((Equiv.swap 0 1) (x i).val)) = z j * Wn z f fun j => (Equiv.swap 0 1) (x j).val
      simp only [Equiv.swap_apply_self] at this
      --> this : (Wn z f fun i => (x i).val) = z j * Wn z f fun j => (Equiv.swap 0 1) (x j).val
      rw [this, Bx, zero_add, one _ hx.1 hj]
      --> ⊢ … + d * (z j * Wn z f fun j => (Equiv.swap 0 1) (x j).val) = (z j * Wn z f fun j => (Equiv.swap 0 1) (x j).val) * ((∑ j, if x j = 0 then t * z j + d else 0) + (t / z j + d))
      have := h.z0 j
      --> this : z j ≠ 0
      simp [n1]; /-> ⊢ … = … * (t / z j + d) -/ field_simp

lemma Bethe.eigen {t d} (h : Bethe L t d z f) [Fact (1 < L)] (s : Cfg L) :
    Gop t d (psi z f) s = (∑ j, (t * (z j + (z j)⁻¹) + 2 * d)) * psi z f s := by
  have sh : ∀ (x : Fin M → ZMod L) (b : ZMod L), Injective x →
      Wn z f (fun j => (x j + b).val) = Wn z f (fun j => (x j).val) := fun x b hx => by
    --> x : Fin M → ZMod L;  b : ZMod L;  hx : Injective x
    --> ⊢ (Wn z f fun j => (x j + b).val) = Wn z f fun j => (x j).val
    obtain ⟨n, rfl⟩ := ZMod.natCast_zmod_surjective b
    --> n : ℕ  ⊢ (Wn z f fun j => (x j + ↑n).val) = Wn z f fun j => (x j).val
    induction n with
    --> ⊢ (Wn z f fun j => (x j + ↑0).val) = Wn z f fun j => (x j).val
    | zero => simp
    | succ n ih =>
      --> ih : (Wn z f fun j => (x j + ↑n).val) = Wn z f fun j => (x j).val
      --> ⊢ (Wn z f fun j => (x j + ↑(n + 1)).val) = Wn z f fun j => (x j).val
      rw [← ih, ← h.Wn_shift (x := fun j => (x j + n).val)
        ((ZMod.val_injective L).comp ((add_left_injective _).comp hx)) fun j => ZMod.val_lt _]
      --> ⊢ (Wn z f fun j => (x j + ↑(n + 1)).val) = Wn z f fun i => ((x i + ↑n).val + 1) % L
      congr 1; funext j
      --> j : Fin M  ⊢ (x j + ↑(n + 1)).val = ((x j + ↑n).val + 1) % L
      rw [Nat.cast_succ, ← add_assoc, ZMod.val_add, ZMod.val_one_eq_one_mod]; /-> ⊢ ((x j + ↑n).val + 1 % L) % L = ((x j + ↑n).val + 1) % L -/ simp
  have : ∀ a, bond t d a (a + 1) (psi z f) s =
      ∑ x, if Repr x s then Wn z f (fun j => (x j).val) * Bx t d z x a else 0 := fun a => by
    --> a : ZMod L
    --> ⊢ bond t d a (a + 1) (psi z f) s = ∑ x, if Repr x s then (Wn z f fun j => (x j).val) * Bx t d z x a else 0
    have e : bond t d a (a + 1) (psi z f) s = bond t d 0 1 (psi z f) (fun b => s (b + a)) := by
      simp only [bond, zero_add, add_comm 1 a, h.shift]
      --> ⊢ (if s a = s (a + 1) then 0 else t * psi z f (s ∘ ⇑(Equiv.swap a (a + 1))) + d * psi z f s) = if s a = s (a + 1) then 0 else t * psi z f ((fun b => s (b + a)) ∘ ⇑(Equiv.swap 0 1)) + d * psi z f s
      rw [← h.shift (s ∘ _) a]
      --> ⊢ (if s a = s (a + 1) then 0 else (t * psi z f fun a_1 => (s ∘ ⇑(Equiv.swap a (a + 1))) (a_1 + a)) + d * psi z f s) = …
      congr 4; funext b
      --> b : ZMod L  ⊢ (s ∘ ⇑(Equiv.swap a (a + 1))) (b + a) = ((fun b => s (b + a)) ∘ ⇑(Equiv.swap 0 1)) b
      simp only [comp]
      --> ⊢ s ((Equiv.swap a (a + 1)) (b + a)) = s ((Equiv.swap 0 1) b + a)
      rw [← (add_left_injective a).swap_apply 0 1 b, zero_add, add_comm 1 a]
    rw [e, h.bond_zero, sum_repr_perm _ s (Equiv.addRight a)]
    --> ⊢ (∑ x, if Repr x fun b => s (b + a) then (Wn z f fun j => (x j).val) * Bx t d z x 0 else 0) = ∑ x, if Repr x (s ∘ ⇑(Equiv.addRight a)) then (Wn z f fun j => ((⇑(Equiv.addRight a) ∘ x) j).val) * Bx t d z (⇑(Equiv.addRight a) ∘ x) a else 0
    refine sum_congr rfl fun x _ => if_ctx_congr Iff.rfl (fun hx => ?_) fun _ => rfl
    --> x : Fin M → ZMod L;  x✝ : x ∈ univ;  hx : Repr x (s ∘ ⇑(Equiv.addRight a))
    --> ⊢ (Wn z f fun j => (x j).val) * Bx t d z x 0 = (Wn z f fun j => ((⇑(Equiv.addRight a) ∘ x) j).val) * Bx t d z (⇑(Equiv.addRight a) ∘ x) a
    simp [sh x a hx.1, Bx, add_comm a 1]
  simp only [Gop, this]
  --> ⊢ (∑ x, ∑ x_1, if Repr x_1 s then (Wn z f fun j => (x_1 j).val) * Bx t d z x_1 x else 0) = …
  rw [sum_comm, psi, mul_sum]
  --> ⊢ (∑ y, ∑ x, if Repr y s then (Wn z f fun j => (y j).val) * Bx t d z y x else 0) = ∑ i, … * if Repr i s then Wn z f fun j => (i j).val else 0
  refine sum_congr rfl fun x _ => ?_
  --> x : Fin M → ZMod L;  x✝ : x ∈ univ
  --> ⊢ (∑ x_1, if Repr x s then (Wn z f fun j => (x j).val) * Bx t d z x x_1 else 0) = … * if Repr x s then Wn z f fun j => (x j).val else 0
  split_ifs; swap; /-> h✝ : ¬Repr x s  ⊢ ∑ x, 0 = (∑ j, (t * (z j + (z j)⁻¹) + 2 * d)) * 0 -/ simp
  --> h✝ : Repr x s  ⊢ ∑ x_1, … = … * Wn z f fun j => (x j).val
  rw [← mul_sum, mul_comm]; congr 1
  --> ⊢ ∑ i, Bx t d z x i = ∑ j, (t * (z j + (z j)⁻¹) + 2 * d)
  simp only [Bx, ← sum_add_distrib]
  --> ⊢ ∑ i, ∑ x_1, ((if x x_1 = i then t * z x_1 + d else 0) + if x x_1 = i + 1 then t / z x_1 + d else 0) = ∑ j, (t * (z j + (z j)⁻¹) + 2 * d)
  rw [sum_comm]
  --> ⊢ ∑ y, ∑ x_1, ((if x y = x_1 then t * z y + d else 0) + if x y = x_1 + 1 then t / z y + d else 0) = ∑ j, (t * (z j + (z j)⁻¹) + 2 * d)
  refine sum_congr rfl fun j _ => ?_
  --> j : Fin M;  x✝ : j ∈ univ
  --> ⊢ ∑ x_1, ((if x j = x_1 then t * z j + d else 0) + if x j = x_1 + 1 then t / z j + d else 0) = t * (z j + (z j)⁻¹) + 2 * d
  simp only [sum_add_distrib, ← sub_eq_iff_eq_add (a := x j), sum_ite_eq, mem_univ, if_true]; /-> ⊢ t * z j + d + (t / z j + d) = t * (z j + (z j)⁻¹) + 2 * d -/ ring

open Real in
/-- Bethe's equations for half-momenta `p` and half-phases `θ`, with the ground state's quantum numbers. -/
structure Sol (t d : ℝ) (p : Fin M → ℝ) (θ : Fin M → Fin M → ℝ) : Prop where
  anti : ∀ j l, θ l j = -θ j l
  coll : ∀ j l, t * cos (p j + p l) * sin (θ j l) + d * sin (θ j l - (p j - p l)) = 0
  eqn : ∀ j : Fin M, 2 * M * p j - ∑ l, θ j l = π * (j + 1 / 2 - M / 2)

def cis (x : ℝ) : ℂ := Complex.exp (x * Complex.I)
lemma cis_add (x y) : cis (x + y) = cis x * cis y := by simp [cis, add_mul, Complex.exp_add]
lemma cis_neg (x) : cis (-x) = (cis x)⁻¹ := by simp [cis, Complex.exp_neg]
lemma cis_sub (x y) : cis (x - y) = cis x / cis y := by rw [sub_eq_add_neg, cis_add, cis_neg]; /-> ⊢ cis x * (cis y)⁻¹ = cis x / cis y -/ rfl
@[simp] lemma cis_ne (x) : cis x ≠ 0 := Complex.exp_ne_zero _
@[simp] lemma cis_zero : cis 0 = 1 := by simp [cis]
@[simp] lemma cis_norm (x) : ‖cis x‖ = 1 := by simp [cis]
lemma cis_pow (x) (n : ℕ) : cis x ^ n = cis (n * x) := by simp [cis, ← Complex.exp_nat_mul, mul_assoc]
lemma cis_sum {ι} (s : Finset ι) (g : ι → ℝ) : ∏ i ∈ s, cis (g i) = cis (∑ i ∈ s, g i) := by
  simp [cis, sum_mul, Complex.exp_sum]
lemma cos_cis (x) : (Real.cos x : ℂ) = (cis x + (cis x)⁻¹) / 2 := by
  simp [cis, Complex.cos, Complex.exp_neg]
lemma sin_cis (x) : (Real.sin x : ℂ) = ((cis x)⁻¹ - cis x) * Complex.I / 2 := by
  simp [cis, Complex.sin, Complex.exp_neg]
lemma cis_two (x) : cis (2 * x) = cis x ^ 2 := by rw [cis_pow]; /-> ⊢ cis (2 * x) = cis (↑2 * x) -/ rfl
lemma cis_pi : cis Real.pi = -1 := Complex.exp_pi_mul_I

def wave [NeZero M] (p : Fin M → ℝ) (θ : Fin M → Fin M → ℝ) : Cfg (2 * M) → ℂ :=
  psi (fun j => cis (2 * p j)) fun j l => (if l < j then -1 else 1) * cis (θ j l)

lemma sum_quantum (M : ℕ) : ∑ j : Fin M, ((j : ℝ) + 1 / 2 - M / 2) = 0 := by
  have : ∀ n : ℕ, ∑ j : Fin n, ((j : ℝ) + 1 / 2) = n * n / 2 := fun n => by
    --> n : ℕ  ⊢ ∑ j, (↑↑j + 1 / 2) = ↑n * ↑n / 2
    induction n with
    --> ⊢ ∑ j, (↑↑j + 1 / 2) = ↑0 * ↑0 / 2
    | zero => simp
    --> ih : ∑ j, (↑↑j + 1 / 2) = ↑n * ↑n / 2  ⊢ ∑ j, (↑↑j + 1 / 2) = ↑(n + 1) * ↑(n + 1) / 2
    | succ n ih => rw [Fin.sum_univ_castSucc]; simp only [Fin.val_castSucc, ih]; simp; /-> ⊢ ↑n * ↑n / 2 + (↑n + 2⁻¹) = (↑n + 1) * (↑n + 1) / 2 -/ ring
  rw [sum_sub_distrib, this]; simp; /-> ⊢ ↑M * ↑M / 2 - ↑M * (↑M / 2) = 0 -/ ring

lemma sum_anti {ι} (s : Finset ι) (θ : ι → ι → ℝ) (h : ∀ j l, θ l j = -θ j l) : ∑ j ∈ s, ∑ l ∈ s, θ j l = 0 := by
  refine self_eq_neg.1 ?_
  --> ⊢ ∑ j ∈ s, ∑ l ∈ s, θ j l = -∑ j ∈ s, ∑ l ∈ s, θ j l
  nth_rw 1 [sum_comm]
  --> ⊢ ∑ y ∈ s, ∑ x ∈ s, θ x y = -∑ j ∈ s, ∑ l ∈ s, θ j l
  simp only [← sum_neg_distrib]
  --> ⊢ ∑ y ∈ s, ∑ x ∈ s, θ x y = ∑ x ∈ s, ∑ x_1 ∈ s, -θ x x_1
  exact sum_congr rfl fun j _ => sum_congr rfl fun l _ => h j l

variable [NeZero M] {t d : ℝ} {p : Fin M → ℝ} {θ : Fin M → Fin M → ℝ}

lemma Sol.total (h : Sol t d p θ) : ∑ j, p j = 0 := by
  have := sum_congr rfl fun j (_ : j ∈ univ) => h.eqn j
  --> this : ∑ j, (2 * ↑M * p j - ∑ l, θ j l) = ∑ j, Real.pi * (↑↑j + 1 / 2 - ↑M / 2)
  rw [sum_sub_distrib, sum_anti _ _ h.anti, ← mul_sum, ← mul_sum, sum_quantum] at this
  --> this : 2 * ↑M * ∑ i, p i - 0 = Real.pi * 0
  simpa [NeZero.ne M] using this

lemma Sol.bethe (h : Sol t d p θ) :
    Bethe (2 * M) t d (fun j => cis (2 * p j)) fun j l => (if l < j then -1 else 1) * cis (θ j l) where
  z0 := by simp
  f0 j l := by split_ifs <;> simp
  tot := by rw [cis_sum, ← mul_sum, h.total]; /-> ⊢ cis (2 * 0) = 1 -/ simp
  coll j l hjl := by
    --> ⊢ (↑t * cis (2 * p j) * cis (2 * p l) + ↑t + 2 * ↑d * cis (2 * p l)) * ((if l < j then -1 else 1) * cis (θ j l)) + (↑t * cis (2 * p j) * cis (2 * p l) + ↑t + 2 * ↑d * cis (2 * p j)) * ((if j < l then -1 else 1) * cis (θ l j)) = 0
    have := congrArg Complex.ofReal (h.coll j l)
    --> this : ↑(t * Real.cos (p j + p l) * Real.sin (θ j l) + d * Real.sin (θ j l - (p j - p l))) = ↑0
    simp only [Complex.ofReal_add, Complex.ofReal_mul, cos_cis, sin_cis, cis_add, cis_sub, Complex.ofReal_zero] at this
    --> this : ↑t * ((cis (p j) * cis (p l) + (cis (p j) * cis (p l))⁻¹) / 2) * (((cis (θ j l))⁻¹ - cis (θ j l)) * Complex.I / 2) + ↑d * (((cis (θ j l) / (cis (p j) / cis (p l)))⁻¹ - cis (θ j l) / (cis (p j) / cis (p l))) * Complex.I / 2) = 0
    have e : (if j < l then -1 else 1 : ℂ) = -if l < j then -1 else 1 := by
      split_ifs <;> first | omega | simp
    rw [e, h.anti j l, cis_neg, cis_two, cis_two]
    --> ⊢ (↑t * cis (p j) ^ 2 * cis (p l) ^ 2 + ↑t + 2 * ↑d * cis (p l) ^ 2) * … + (↑t * cis (p j) ^ 2 * cis (p l) ^ 2 + ↑t + 2 * ↑d * cis (p j) ^ 2) * ((-if l < j then -1 else 1) * (cis (θ j l))⁻¹) = 0
    generalize (if l < j then -1 else 1 : ℂ) = σ
    --> σ : ℂ  ⊢ … * (σ * cis (θ j l)) + … * (-σ * (cis (θ j l))⁻¹) = 0
    have := cis_ne (p j); have := cis_ne (p l); have := cis_ne (θ j l); have := Complex.I_ne_zero
    --> this✝² : cis (p j) ≠ 0;  this✝¹ : cis (p l) ≠ 0;  this✝ : cis (θ j l) ≠ 0;  this : Complex.I ≠ 0
    linear_combination (norm := (field_simp; ring)) (-4 * σ * cis (p j) * cis (p l) / Complex.I) * ‹_ = (0 : ℂ)›
  per j := by
    --> ⊢ cis (2 * p j) ^ (2 * M) * ∏ l, (if j < l then -1 else 1) * cis (θ l j) = ∏ l, (if l < j then -1 else 1) * cis (θ j l)
    have a1 : ∏ l : Fin M, (if l < j then -1 else 1 : ℂ) = cis Real.pi ^ j.val := by
      rw [← prod_filter, filter_gt_eq_Iio, cis_pi]; /-> ⊢ ∏ a < j, -1 = (-1) ^ ↑j -/ simp
    have a2 : ∏ l : Fin M, (if j < l then -1 else 1 : ℂ) = cis Real.pi ^ (M - 1 - j.val) := by
      rw [← prod_filter, filter_lt_eq_Ioi, cis_pi]; /-> ⊢ ∏ a > j, -1 = (-1) ^ (M - 1 - ↑j) -/ simp
    obtain ⟨r, hr⟩ := Nat.exists_eq_add_of_lt j.2
    --> r : ℕ;  hr : M = ↑j + r + 1
    have hM : (M : ℝ) = j + r + 1 := by exact_mod_cast hr
    have : ∑ l, θ l j = -∑ l, θ j l := by simp [h.anti j]
    rw [prod_mul_distrib, prod_mul_distrib, a1, a2, show M - 1 - j.val = r by omega, cis_sum, cis_sum, this]
    --> ⊢ cis (2 * p j) ^ (2 * M) * (cis Real.pi ^ r * cis (-∑ l, θ j l)) = cis Real.pi ^ ↑j * cis (∑ i, θ j i)
    nth_rw 2 [show cis Real.pi = cis Real.pi ^ 1 by simp]
    --> ⊢ cis (2 * p j) ^ (2 * M) * (cis Real.pi ^ r * cis (-∑ l, θ j l)) = (cis Real.pi ^ 1) ^ ↑j * cis (∑ i, θ j i)
    simp only [cis_pow, ← cis_add]
    --> ⊢ cis (↑(2 * M) * (2 * p j) + (↑r * Real.pi + -∑ l, θ j l)) = cis (↑↑j * (↑1 * Real.pi) + ∑ l, θ j l)
    congr 1; push_cast
    --> ⊢ 2 * ↑M * (2 * p j) + (↑r * Real.pi + -∑ l, θ j l) = ↑↑j * (1 * Real.pi) + ∑ l, θ j l
    linear_combination 2 * h.eqn j - Real.pi * hM

def energy (t d : ℝ) (p : Fin M → ℝ) : ℝ := ∑ j, (2 * t * Real.cos (2 * p j) + 2 * d)

lemma Sol.eig (h : Sol t d p θ) (c : ℂ) : Eig M (t, d, energy t d p) fun s => (c * wave p θ s).re := by
  have : Fact (1 < 2 * M) := ⟨by have := NeZero.pos M; /-> this : 0 < M  ⊢ 1 < 2 * M -/ omega⟩
  refine ⟨fun s hs => by simp [wave, psi_supp hs], fun s => ?_⟩
  --> s : Cfg (2 * M)
  --> ⊢ Gop (t, d, energy t d p).1 (t, d, energy t d p).2.1 (fun s => (c * wave p θ s).re) s = (t, d, energy t d p).2.2 * (fun s => (c * wave p θ s).re) s
  have e : Gop (t : ℂ) d (wave p θ) s = energy t d p * wave p θ s := by
    rw [wave, h.bethe.eigen s, energy, Complex.ofReal_sum]
    --> ⊢ (∑ j, (↑t * (cis (2 * p j) + (cis (2 * p j))⁻¹) + 2 * ↑d)) * psi (fun j => cis (2 * p j)) (fun j l => (if l < j then -1 else 1) * cis (θ j l)) s = (∑ i, ↑(2 * t * Real.cos (2 * p i) + 2 * d)) * psi (fun j => cis (2 * p j)) (fun j l => (if l < j then -1 else 1) * cis (θ j l)) s
    congr 2; funext j
    --> j : Fin M
    --> ⊢ ↑t * (cis (2 * p j) + (cis (2 * p j))⁻¹) + 2 * ↑d = ↑(2 * t * Real.cos (2 * p j) + 2 * d)
    simp only [Complex.ofReal_add, Complex.ofReal_mul, cos_cis]; push_cast; /-> ⊢ … = 2 * ↑t * ((cis (2 * p j) + (cis (2 * p j))⁻¹) / 2) + 2 * ↑d -/ ring
  dsimp only
  --> ⊢ Gop t d (fun s => (c * wave p θ s).re) s = energy t d p * (c * wave p θ s).re
  rw [← Complex.re_ofReal_mul, mul_left_comm, ← e, Gop, Gop, mul_sum, Complex.re_sum]
  --> ⊢ ∑ a, bond t d a (a + 1) (fun s => (c * wave p θ s).re) s = ∑ i, (c * bond (↑t) (↑d) i (i + 1) (wave p θ) s).re
  refine sum_congr rfl fun a _ => ?_
  --> a : ZMod (2 * M);  x✝ : a ∈ univ
  --> ⊢ bond t d a (a + 1) (fun s => (c * wave p θ s).re) s = (c * bond (↑t) (↑d) a (a + 1) (wave p θ) s).re
  unfold bond; split_ifs <;> simp; /-> h✝ : ¬s a = s (a + 1)  ⊢ t * (c.re * (wave p θ (s ∘ ⇑(Equiv.swap a (a + 1)))).re - c.im * (wave p θ (s ∘ ⇑(Equiv.swap a (a + 1)))).im) + d * (c.re * (wave p θ s).re - c.im * (wave p θ s).im) = c.re * (t * (wave p θ (s ∘ ⇑(Equiv.swap a (a + 1)))).re + d * (wave p θ s).re) - c.im * (t * (wave p θ (s ∘ ⇑(Equiv.swap a (a + 1)))).im + d * (wave p θ s).im) -/ ring

lemma Sol.hasEig (h : Sol t d p θ) (h0 : wave p θ ≠ 0) : HasEig (2 * M) M (t, d, energy t d p) := by
  obtain ⟨s, hs⟩ := Function.ne_iff.1 h0
  --> s : Cfg (2 * M);  hs : wave p θ s ≠ 0 s
  refine ⟨_, h.eig (wave p θ s)⁻¹, Function.ne_iff.2 ⟨s, ?_⟩, fun s' => ?_⟩
  --> ⊢ ((wave p θ s)⁻¹ * wave p θ s).re ≠ 0 s
  · rw [inv_mul_cancel₀ hs]; /-> ⊢ Complex.re 1 ≠ 0 s -/ simp
  --> s' : Cfg (2 * M)
  --> ⊢ ((wave p θ s)⁻¹ * wave p θ fun a => s' (a + 1)).re = ((wave p θ s)⁻¹ * wave p θ s').re
  · simp only [wave, h.bethe.shift]

/-- For free fermions (`c = 0`) and in the Ising limit (`c = 1`), Bethe's sum is a Vandermonde determinant. -/
lemma wave_det (κ c : ℝ) (hp : ∀ j, p j = κ * (2 * j + 1 - M)) (hθ : ∀ j l, θ j l = c * (p j - p l))
    {y : Fin M → ZMod (2 * M)} (hy : StrictMono fun j => (y j).val) {s} (hs : Repr y s) :
    wave p θ s = ∏ m, ∏ n ∈ Ioi m, (2 * Complex.I *
      Real.sin (2 * κ * (((y n).val - (y m).val : ℝ) - c * (n - m : ℝ)))) := by
  let u : Fin M → ℝ := fun m => κ * (2 * (y m).val + c * (M - 1 - 2 * m))
  have hd := Matrix.det_projVandermonde (fun m => cis (u m)) fun m => cis (-u m)
  --> hd : (Matrix.projVandermonde (fun m => cis (u m)) fun m => cis (-u m)).det = ∏ i, ∏ j > i, (cis (u j) * cis (-u i) - cis (u i) * cis (-u j))
  refine Eq.trans ?_ (hd.trans (prod_congr rfl fun m _ => prod_congr rfl fun n _ => ?_))
  swap
  --> m : Fin M;  x✝¹ : m ∈ univ;  n : Fin M;  x✝ : n ∈ Ioi m
  --> ⊢ cis (u n) * cis (-u m) - cis (u m) * cis (-u n) = …
  · rw [show 2 * κ * (((y n).val - (y m).val : ℝ) - c * (n - m : ℝ)) = u n - u m by simp only [u]; /-> ⊢ … = κ * (2 * ↑(y n).val + c * (↑M - 1 - 2 * ↑↑n)) - κ * (2 * ↑(y m).val + c * (↑M - 1 - 2 * ↑↑m)) -/ ring,
      sin_cis, cis_sub, cis_neg, cis_neg, inv_div]
    --> ⊢ cis (u n) * (cis (u m))⁻¹ - cis (u m) * (cis (u n))⁻¹ = 2 * Complex.I * ((cis (u m) / cis (u n) - cis (u n) / cis (u m)) * Complex.I / 2)
    linear_combination (cis (u n) / cis (u m) - cis (u m) / cis (u n)) * Complex.I_sq
  --> ⊢ wave p θ s = (Matrix.projVandermonde (fun m => cis (u m)) fun m => cis (-u m)).det
  rw [Matrix.det_apply', wave, psi]; symm
  --> ⊢ ∑ σ, ↑↑(Equiv.Perm.sign σ) * ∏ i, Matrix.projVandermonde (fun m => cis (u m)) (fun m => cis (-u m)) (σ i) i = ∑ x, if Repr x s then Wn (fun j => cis (2 * p j)) (fun j l => (if l < j then -1 else 1) * cis (θ j l)) fun j => (x j).val else 0
  refine Fintype.sum_of_injective (fun P : Equiv.Perm (Fin M) => y ∘ P)
    (fun P P' e => Equiv.ext fun j => hs.1 (congrFun e j)) _ _ (fun x hx => if_neg fun h => hx ?_) fun P => ?_
  --> x : Fin M → ZMod (2 * M);  hx : x ∉ Set.range fun P => y ∘ ⇑P;  h : Repr x s
  --> ⊢ x ∈ Set.range fun P => y ∘ ⇑P
  · choose P hP using fun j => (hs.2 _).1 ((h.2 (x j)).2 ⟨j, rfl⟩)
    --> P : Fin M → Fin M;  hP : ∀ (j : Fin M), y (P j) = x j
    exact ⟨.ofBijective P (Finite.injective_iff_bijective.1 fun a b e => h.1 (by rw [← hP, ← hP, e])), funext hP⟩
  --> P : Equiv.Perm (Fin M)
  --> ⊢ ↑↑(Equiv.Perm.sign P) * ∏ i, Matrix.projVandermonde (fun m => cis (u m)) (fun m => cis (-u m)) (P i) i = if Repr (y ∘ ⇑P) s then Wn (fun j => cis (2 * p j)) … fun j => ((y ∘ ⇑P) j).val else 0
  rw [if_pos ⟨hs.1.comp P.injective, fun a => (hs.2 a).trans P.surjective.exists⟩, Wn]
  --> ⊢ … = (∏ j, cis (2 * p j) ^ ((y ∘ ⇑P) j).val) * ∏ j, ∏ l, if ((y ∘ ⇑P) j).val < ((y ∘ ⇑P) l).val then … else 1
  have lt : ∀ a b, (y a).val < (y b).val ↔ a < b := fun a b => hy.lt_iff_lt
  have e1 : ∀ j l, (if P j < P l then (if l < j then -1 else 1) * cis (θ j l) else 1) =
      (if l < j then if P l < P j then 1 else -1 else 1) * cis (if P j < P l then θ j l else 0) := fun j l => by
    --> j l : Fin M
    --> ⊢ (if P j < P l then … else 1) = (if l < j then if P l < P j then 1 else -1 else 1) * cis (if P j < P l then θ j l else 0)
    have := P.injective.eq_iff (a := j) (b := l)
    --> this : P j = P l ↔ j = l
    split_ifs <;> first | omega | simp
  have e2 : ((Equiv.Perm.sign P : ℤ) : ℂ) = ∏ j, ∏ l, (if l < j then if P l < P j then 1 else -1 else 1) := by
    simp only [P.sign_eq_prod_prod_Iio, ← prod_filter, filter_gt_eq_Iio]; push_cast
    --> ⊢ ∏ x, ∏ i < x, ↑↑(if P i < P x then 1 else -1) = ∏ x, ∏ x_1 < x, if P x_1 < P x then 1 else -1
    refine prod_congr rfl fun j _ => prod_congr rfl fun l _ => ?_
    --> j : Fin M;  x✝¹ : j ∈ univ;  l : Fin M;  x✝ : l ∈ Iio j
    --> ⊢ ↑↑(if P l < P j then 1 else -1) = if P l < P j then 1 else -1
    split_ifs <;> simp
  have rv : ∀ j : Fin M, ((M - 1 - j.val : ℕ) : ℝ) = M - 1 - j := fun j => by
    --> j : Fin M  ⊢ ↑(M - 1 - ↑j) = ↑M - 1 - ↑↑j
    rw [Nat.sub_sub, Nat.cast_sub (by omega)]; push_cast; /-> ⊢ ↑M - (1 + ↑↑j) = ↑M - 1 - ↑↑j -/ ring
  have e3 : ∑ j, ∑ l, (if P j < P l then θ j l else 0) = ∑ j, c * p j * (M - 1 - 2 * P j) := by
    have : ∀ j l, (if P j < P l then θ j l else 0) =
        (if P j < P l then c * p j else 0) - if P j < P l then c * p l else 0 := fun j l => by
      --> j l : Fin M
      --> ⊢ (if P j < P l then θ j l else 0) = (if P j < P l then c * p j else 0) - if P j < P l then c * p l else 0
      rw [hθ]; /-> ⊢ (if P j < P l then c * (p j - p l) else 0) = … -/ split_ifs <;> ring
    simp only [this, sum_sub_distrib]
    --> ⊢ ((∑ x, ∑ x_1, if P x < P x_1 then c * p x else 0) - ∑ x, ∑ x_1, if P x < P x_1 then c * p x_1 else 0) = …
    nth_rw 2 [sum_comm]
    --> ⊢ (… - ∑ y, ∑ x, if P x < P y then c * p y else 0) = …
    rw [← sum_sub_distrib]
    --> ⊢ ∑ x, ((∑ x_1, if P x < P x_1 then c * p x else 0) - ∑ x_1, if P x_1 < P x then c * p x else 0) = …
    refine sum_congr rfl fun j _ => ?_
    --> j : Fin M;  x✝ : j ∈ univ
    --> ⊢ ((∑ x, if P j < P x then c * p j else 0) - ∑ x, if P x < P j then c * p j else 0) = c * p j * (↑M - 1 - 2 * ↑↑(P j))
    rw [Equiv.sum_comp P fun l => if P j < l then c * p j else 0, Equiv.sum_comp P fun l => if l < P j then c * p j else 0]
    --> ⊢ ((∑ i, if P j < i then c * p j else 0) - ∑ i, if i < P j then c * p j else 0) = c * p j * (↑M - 1 - 2 * ↑↑(P j))
    simp only [← sum_filter, filter_gt_eq_Iio, filter_lt_eq_Ioi]; simp [rv]; /-> ⊢ (↑M - 1 - ↑↑(P j)) * (c * p j) - ↑↑(P j) * (c * p j) = c * p j * (↑M - 1 - 2 * ↑↑(P j)) -/ ring
  simp only [comp, lt, e1, prod_mul_distrib, ← e2, Matrix.projVandermonde_apply, cis_pow, cis_sum, e3]
  --> ⊢ ↑↑(Equiv.Perm.sign P) * (cis (∑ i, ↑↑i * u (P i)) * cis (∑ i, ↑↑i.rev * -u (P i))) = cis (∑ i, ↑(y (P i)).val * (2 * p i)) * (↑↑(Equiv.Perm.sign P) * cis (∑ j, c * p j * (↑M - 1 - 2 * ↑↑(P j))))
  rw [mul_left_comm (cis _), ← cis_add, ← cis_add, ← sum_add_distrib, ← sum_add_distrib]
  --> ⊢ ↑↑(Equiv.Perm.sign P) * cis (∑ x, (↑↑x * u (P x) + ↑↑x.rev * -u (P x))) = ↑↑(Equiv.Perm.sign P) * cis (∑ x, (↑(y (P x)).val * (2 * p x) + c * p x * (↑M - 1 - 2 * ↑↑(P x))))
  congr 3; funext j
  --> j : Fin M
  --> ⊢ ↑↑j * u (P j) + ↑↑j.rev * -u (P j) = ↑(y (P j)).val * (2 * p j) + c * p j * (↑M - 1 - 2 * ↑↑(P j))
  rw [show j.rev.val = M - 1 - j.val by simp; omega, rv, hp]; simp only [u]; /-> ⊢ ↑↑j * (κ * (2 * ↑(y (P j)).val + c * (↑M - 1 - 2 * ↑↑(P j)))) + (↑M - 1 - ↑↑j) * -(κ * (2 * ↑(y (P j)).val + c * (↑M - 1 - 2 * ↑↑(P j)))) = ↑(y (P j)).val * (2 * (κ * (2 * ↑↑j + 1 - ↑M))) + c * (κ * (2 * ↑↑j + 1 - ↑M)) * (↑M - 1 - 2 * ↑↑(P j)) -/ ring

lemma exists_sorted {s : Cfg L} (h : cnt s = M) :
    ∃ y : Fin M → ZMod L, (StrictMono fun j => (y j).val) ∧ Repr y s := by
  let S := ({a | s a = 1} : Finset (ZMod L)).image ZMod.val
  have hS : S.card = M := by rw [card_image_of_injective _ (ZMod.val_injective L), ← cnt_card, h]
  choose y h1 h2 using fun j => mem_image.1 (S.orderEmbOfFin_mem hS j)
  --> y : Fin M → ZMod L;  h1 : ∀ (j : Fin M), y j ∈ {a | s a = 1}
  --> h2 : ∀ (j : Fin M), (y j).val = (S.orderEmbOfFin hS) j
  have m : StrictMono fun j => (y j).val := by simp only [h2]; /-> ⊢ StrictMono fun j => (S.orderEmbOfFin hS) j -/ exact OrderEmbedding.strictMono _
  refine ⟨y, m, m.injective.of_comp (f := ZMod.val), fun a => ⟨fun ha => ?_, ?_⟩⟩
  --> a : ZMod L;  ha : s a = 1  ⊢ ∃ j, y j = a
  · obtain ⟨j, hj⟩ : a.val ∈ Set.range (S.orderEmbOfFin hS) := by
      rw [range_orderEmbOfFin]; /-> ⊢ a.val ∈ ↑S -/ exact mem_image_of_mem _ (by simpa using ha)
    exact ⟨j, ZMod.val_injective L ((h2 j).trans hj)⟩
  --> a : ZMod L  ⊢ (∃ j, y j = a) → s a = 1
  · rintro ⟨j, rfl⟩; /-> j : Fin M  ⊢ s (y j) = 1 -/ simpa using h1 j

lemma exists_neel (M : ℕ) [NeZero M] :
    ∃ (y : Fin M → ZMod (2 * M)) (s : _), (∀ j, (y j).val = 2 * j) ∧ Repr y s := by
  let y : Fin M → ZMod (2 * M) := fun j => (2 * j : ℕ)
  have : ∀ j, (y j).val = 2 * j := fun j => ZMod.val_cast_of_lt (by omega)
  refine ⟨y, fun a => if ∃ j, y j = a then 1 else 0, this, fun a b e => ?_, by simp⟩
  --> a b : Fin M;  e : y a = y b  ⊢ a = b
  have e := congrArg ZMod.val e
  --> e : (y a).val = (y b).val
  rw [this, this] at e; /-> e : 2 * ↑a = 2 * ↑b -/ omega

lemma Sol.free (h : Sol t d p θ) (h0 : ∀ j l, θ j l = 0) :
    wave p θ ≠ 0 ∧ Good (2 * M) M (t, d, energy t d p) := by
  have M0 : (0 : ℝ) < M := by exact_mod_cast NeZero.pos M
  have pos : ∀ s, cnt s = M → 0 < ((∏ m : Fin M, ∏ n ∈ Ioi m, (2 * Complex.I)⁻¹) * wave p θ s).re := fun s hs => by
    --> s : ZMod (2 * M) → Fin 2;  hs : cnt s = M  ⊢ 0 < ((∏ m, ∏ n > m, (2 * Complex.I)⁻¹) * wave p θ s).re
    obtain ⟨y, hy, hs⟩ := exists_sorted hs
    --> y : Fin M → ZMod (2 * M);  hy : StrictMono fun j => (y j).val;  hs : Repr y s
    rw [wave_det (Real.pi / (4 * M)) 0 (fun j => by
      --> j : Fin M  ⊢ p j = Real.pi / (4 * ↑M) * (2 * ↑↑j + 1 - ↑M)
      have := h.eqn j
      --> this : 2 * ↑M * p j - ∑ l, θ j l = Real.pi * (↑↑j + 1 / 2 - ↑M / 2)
      simp only [h0, sum_const_zero] at this
      --> this : 2 * ↑M * p j - 0 = Real.pi * (↑↑j + 1 / 2 - ↑M / 2)
      field_simp; linarith) (by simp [h0]) hy hs]
    --> ⊢ 0 < ((∏ m, ∏ n > m, (2 * Complex.I)⁻¹) * ∏ m, ∏ n > m, 2 * Complex.I * ↑(Real.sin (2 * (Real.pi / (4 * ↑M)) * (↑(y n).val - ↑(y m).val - 0 * (↑↑n - ↑↑m))))).re
    simp only [← prod_mul_distrib, inv_mul_cancel_left₀ (show 2 * Complex.I ≠ 0 by simp),
      ← Complex.ofReal_prod, Complex.ofReal_re]
    --> ⊢ 0 < ∏ i, ∏ i_1 > i, Real.sin (2 * (Real.pi / (4 * ↑M)) * (↑(y i_1).val - ↑(y i).val - 0 * (↑↑i_1 - ↑↑i)))
    refine prod_pos fun m _ => prod_pos fun n hn => ?_
    --> m : Fin M;  x✝ : m ∈ univ;  n : Fin M;  hn : n ∈ Ioi m
    --> ⊢ 0 < Real.sin (2 * (Real.pi / (4 * ↑M)) * (↑(y n).val - ↑(y m).val - 0 * (↑↑n - ↑↑m)))
    have a1 : (0 : ℝ) < (y n).val - (y m).val := sub_pos.2 (Nat.cast_lt.2 (hy (mem_Ioi.1 hn)))
    have a2 : ((y n).val : ℝ) < 2 * M := by exact_mod_cast (y n).val_lt
    have a3 : (0 : ℝ) ≤ (y m).val := Nat.cast_nonneg _
    rw [zero_mul, sub_zero]
    --> ⊢ 0 < Real.sin (2 * (Real.pi / (4 * ↑M)) * (↑(y n).val - ↑(y m).val))
    refine Real.sin_pos_of_pos_of_lt_pi (by positivity) ?_
    --> ⊢ 2 * (Real.pi / (4 * ↑M)) * (↑(y n).val - ↑(y m).val) < Real.pi
    field_simp; /-> ⊢ 2 * (↑(y n).val - ↑(y m).val) < 4 * ↑M -/ linarith
  obtain ⟨y, s, -, hs⟩ := exists_neel M
  --> y : Fin M → ZMod (2 * M);  s : Cfg (2 * M);  hs : Repr y s
  have := pos s hs.cnt
  --> this : 0 < ((∏ m, ∏ n > m, (2 * Complex.I)⁻¹) * wave p θ s).re
  refine ⟨fun e => by simp [e] at this, _, h.eig _, Function.ne_iff.2 ⟨s, this.ne'⟩, fun s => ?_⟩
  --> hs : Repr y s✝;  this : 0 < ((∏ m, ∏ n > m, (2 * Complex.I)⁻¹) * wave p θ s✝).re
  --> ⊢ 0 ≤ ((∏ m, ∏ n > m, (2 * Complex.I)⁻¹) * wave p θ s).re
  by_cases hs : cnt s = M
  --> hs : cnt s = M
  · exact (pos s hs).le
  --> hs : ¬cnt s = M
  · exact ((h.eig _).1 s hs).ge

end XXZ
end

/-! ## Yang and Yang's continuation in the anisotropy -/
noncomputable section
namespace XXZ
open Finset Filter Topology Function Real
open scoped ContDiff

/-- A parametrisation of momenta and phases by rapidities, analytic in a parameter `τ ∈ D`. -/
structure Family where
  D : Set ℝ
  (t d : ℝ → ℝ)
  (p θ K1 K2 : ℝ → ℝ → ℝ)
  ct : Continuous t
  cd : Continuous d
  ap : ∀ q : ℝ × ℝ, q.1 ∈ D → ContDiffAt ℝ ω (fun q : ℝ × ℝ => p q.1 q.2) q
  aθ : ∀ q : ℝ × ℝ, q.1 ∈ D → ContDiffAt ℝ ω (fun q : ℝ × ℝ => θ q.1 q.2) q
  dp : ∀ τ ∈ D, ∀ x, HasDerivAt (p τ) (π * K1 τ x) x
  dθ : ∀ τ ∈ D, ∀ x, HasDerivAt (θ τ) (π * K2 τ x) x
  odd : ∀ τ x, θ τ (-x) = -θ τ x
  coll : ∀ τ ∈ D, ∀ x y, t τ * cos (p τ x + p τ y) * sin (θ τ (x - y)) +
    d τ * sin (θ τ (x - y) - (p τ x - p τ y)) = 0

abbrev Pt (M : ℕ) := ℝ × (Fin M → ℝ)

namespace Family
variable (F : Family) {M : ℕ} [NeZero M]

/-- The counting function, and its derivative. -/
def z (q : Pt M) (y : ℝ) : ℝ := (2 * M * F.p q.1 y - ∑ l, F.θ q.1 (y - q.2 l)) / π + M / 2
def z' (q : Pt M) (y : ℝ) : ℝ := 2 * M * F.K1 q.1 y - ∑ l, F.K2 q.1 (y - q.2 l)
def Roots (q : Pt M) : Prop := ∀ j, F.z q (q.2 j) = j + 1 / 2
def Nondeg (q : Pt M) : Prop :=
  ∀ v : Fin M → ℝ, (∀ j, F.z' q (q.2 j) * v j + ∑ l, F.K2 q.1 (q.2 j - q.2 l) * v l = 0) → v = 0
def par (q : Pt M) : ℝ × ℝ × ℝ := (F.t q.1, F.d q.1, energy (F.t q.1) (F.d q.1) fun j => F.p q.1 (q.2 j))
def vec (q : Pt M) := wave (fun j => F.p q.1 (q.2 j)) fun j l => F.θ q.1 (q.2 j - q.2 l)

variable {F} {q : Pt M}

lemma dz (h : q.1 ∈ F.D) (y) : HasDerivAt (F.z q) (F.z' q y) y := by
  have := ((((F.dp _ h y).const_mul (2 * M : ℝ)).fun_sub (HasDerivAt.fun_sum (u := univ)
    fun l _ => (F.dθ _ h (y - q.2 l)).comp_sub_const y (q.2 l))).div_const π).add_const (M / 2 : ℝ)
  --> this : HasDerivAt (fun x => (2 * ↑M * F.p q.1 x - ∑ i, F.θ q.1 (x - q.2 i)) / π + ↑M / 2) ((2 * ↑M * (π * F.K1 q.1 y) - ∑ i, π * F.K2 q.1 (y - q.2 i)) / π) y
  refine this.congr_deriv ?_
  --> ⊢ (2 * ↑M * (π * F.K1 q.1 y) - ∑ i, π * F.K2 q.1 (y - q.2 i)) / π = F.z' q y
  rw [z', ← mul_sum]; /-> ⊢ (2 * ↑M * (π * F.K1 q.1 y) - π * ∑ i, F.K2 q.1 (y - q.2 i)) / π = 2 * ↑M * F.K1 q.1 y - ∑ l, F.K2 q.1 (y - q.2 l) -/ field_simp

lemma Roots.sol (h : F.Roots q) (hD : q.1 ∈ F.D) :
    Sol (F.t q.1) (F.d q.1) (fun j => F.p q.1 (q.2 j)) fun j l => F.θ q.1 (q.2 j - q.2 l) where
  anti j l := by rw [← F.odd, neg_sub]
  coll j l := F.coll _ hD _ _
  eqn j := by rw [← h j, z]; field_simp; /-> ⊢ 2 * (2 * ↑M * F.p q.1 (q.2 j) - ∑ l, F.θ q.1 (q.2 j - q.2 l)) = 2 * (2 * ↑M * F.p q.1 (q.2 j) - ∑ l, F.θ q.1 (q.2 j - q.2 l)) + ↑M * π - ↑M * π -/ ring

lemma nondeg_of_pos (h : ∀ j, 0 < F.z' q (q.2 j))
    (hK : ∀ v : Fin M → ℝ, 0 ≤ ∑ j, ∑ l, v j * (F.K2 q.1 (q.2 j - q.2 l) * v l)) : F.Nondeg q := by
  intro v hv
  --> v : Fin M → ℝ;  hv : ∀ (j : Fin M), F.z' q (q.2 j) * v j + ∑ l, F.K2 q.1 (q.2 j - q.2 l) * v l = 0
  --> ⊢ v = 0
  by_contra v0
  --> v0 : ¬v = 0  ⊢ False
  obtain ⟨i, hi⟩ := Function.ne_iff.1 v0
  --> i : Fin M;  hi : v i ≠ 0 i
  have hi : v i ≠ 0 := hi
  have : 0 < ∑ j, F.z' q (q.2 j) * v j ^ 2 := sum_pos' (fun j _ => by have := h j; /-> j : Fin M;  x✝ : j ∈ univ;  this : 0 < F.z' q (q.2 j)  ⊢ 0 ≤ F.z' q (q.2 j) * v j ^ 2 -/ positivity)
    ⟨i, mem_univ _, by have := h i; /-> this : 0 < F.z' q (q.2 i)  ⊢ 0 < F.z' q (q.2 i) * v i ^ 2 -/ positivity⟩
  refine (add_pos_of_pos_of_nonneg this (hK v)).ne' ?_
  --> ⊢ ∑ j, F.z' q (q.2 j) * v j ^ 2 + ∑ j, ∑ l, v j * (F.K2 q.1 (q.2 j - q.2 l) * v l) = 0
  rw [← sum_add_distrib]
  --> ⊢ ∑ x, (F.z' q (q.2 x) * v x ^ 2 + ∑ l, v x * (F.K2 q.1 (q.2 x - q.2 l) * v l)) = 0
  exact sum_eq_zero fun j _ => by rw [← mul_sum]; /-> j : Fin M;  x✝ : j ∈ univ  ⊢ F.z' q (q.2 j) * v j ^ 2 + v j * ∑ i, F.K2 q.1 (q.2 j - q.2 i) * v i = 0 -/ linear_combination v j * hv j

lemma ap' (h : q.1 ∈ F.D) (j) : ContDiffAt ℝ ω (fun q : Pt M => F.p q.1 (q.2 j)) q :=
  (F.ap (q.1, q.2 j) h).comp (f := fun q : Pt M => (q.1, q.2 j)) q (by fun_prop)
lemma aθ' (h : q.1 ∈ F.D) (j l) : ContDiffAt ℝ ω (fun q : Pt M => F.θ q.1 (q.2 j - q.2 l)) q :=
  (F.aθ (q.1, q.2 j - q.2 l) h).comp (f := fun q : Pt M => (q.1, q.2 j - q.2 l)) q (by fun_prop)

lemma az (h : q.1 ∈ F.D) (j) : ContDiffAt ℝ ω (fun q : Pt M => F.z q (q.2 j)) q :=
  (((contDiffAt_const.mul (ap' h j)).sub (ContDiffAt.sum fun l _ => aθ' h j l)).div_const _).add contDiffAt_const

lemma cz (h : q.1 ∈ F.D) (y) : ContinuousAt (fun r : Pt M × ℝ => F.z r.1 r.2) (q, y) := by
  refine (((continuousAt_const.mul ?_).sub (tendsto_finsetSum _ fun l _ => ?_)).div_const _).add continuousAt_const
  --> ⊢ ContinuousAt (fun r => F.p r.1.1 r.2) (q, y)
  · exact (F.ap (q.1, y) h).continuousAt.comp (f := fun r : Pt M × ℝ => (r.1.1, r.2)) (x := (q, y)) (by fun_prop)
  --> l : Fin M;  x✝ : l ∈ univ
  --> ⊢ Tendsto (fun r => F.θ r.1.1 (r.2 - r.1.2 l)) (𝓝 (q, y)) (𝓝 (F.θ (q, y).1.1 ((q, y).2 - (q, y).1.2 l)))
  · exact (F.aθ (q.1, y - q.2 l) h).continuousAt.comp (f := fun r : Pt M × ℝ => (r.1.1, r.2 - r.1.2 l))
      (x := (q, y)) (by fun_prop)

lemma cpar (h : q.1 ∈ F.D) : ContinuousAt F.par q := by
  have := F.ct; have := F.cd
  --> this✝ : Continuous F.t;  this : Continuous F.d
  refine .prodMk (by fun_prop) (.prodMk (by fun_prop) (tendsto_finsetSum _ fun j _ => ?_))
  --> j : Fin M;  x✝ : j ∈ univ
  --> ⊢ Tendsto (fun x => 2 * F.t x.1 * cos (2 * (fun j => F.p x.1 (x.2 j)) j) + 2 * F.d x.1) (𝓝 q) (𝓝 (2 * F.t q.1 * cos (2 * (fun j => F.p q.1 (q.2 j)) j) + 2 * F.d q.1))
  have := (ap' h j).continuousAt
  --> this : ContinuousAt (fun q => F.p q.1 (q.2 j)) q
  exact ContinuousAt.tendsto (f := fun q : Pt M => 2 * F.t q.1 * cos (2 * F.p q.1 (q.2 j)) + 2 * F.d q.1) (by fun_prop)

lemma avec (h : q.1 ∈ F.D) : ContDiffAt ℝ ω F.vec q := by
  have hc : ContDiff ℝ ω cis := Complex.contDiff_exp.comp (Complex.ofRealCLM.contDiff.mul contDiff_const)
  refine contDiffAt_pi.2 fun s => ContDiffAt.sum fun x _ => ?_
  --> s : Cfg (2 * M);  x : Fin M → ZMod (2 * M);  x✝ : x ∈ univ
  --> ⊢ ContDiffAt ℝ ω (fun x_1 => if Repr x s then Wn (fun j => cis (2 * (fun j => F.p x_1.1 (x_1.2 j)) j)) (fun j l => (if l < j then -1 else 1) * cis ((fun j l => F.θ x_1.1 (x_1.2 j - x_1.2 l)) j l)) fun j => (x j).val else 0) q
  split_ifs; swap; /-> h✝ : ¬Repr x s  ⊢ ContDiffAt ℝ ω (fun x => 0) q -/ exact contDiffAt_const
  --> h✝ : Repr x s  ⊢ ContDiffAt ℝ ω (fun x_1 => …) q
  refine .mul (contDiffAt_prod fun j _ => .pow (hc.comp_contDiffAt _ (contDiffAt_const.mul (ap' h j))) _)
    (contDiffAt_prod fun j _ => contDiffAt_prod fun l _ => ?_)
  --> j : Fin M;  x✝¹ : j ∈ univ;  l : Fin M;  x✝ : l ∈ univ
  --> ⊢ ContDiffAt ℝ ω (fun x_1 => if (fun j => (x j).val) j < (fun j => (x j).val) l then … j l else 1) q
  by_cases e : (x j).val < (x l).val <;> simp only [e, if_true, if_false]
  --> e : (x j).val < (x l).val
  --> ⊢ ContDiffAt ℝ ω (fun x => (if l < j then -1 else 1) * cis (F.θ x.1 (x.2 j - x.2 l))) q
  · exact contDiffAt_const.mul (hc.comp_contDiffAt _ (aθ' h j l))
  --> e : ¬(x j).val < (x l).val  ⊢ ContDiffAt ℝ ω (fun x => 1) q
  · exact contDiffAt_const

/-- Near a nondegenerate solution, the solutions form an analytic curve. -/
lemma branch (h : q.1 ∈ F.D) (hr : F.Roots q) (hn : F.Nondeg q) : ∃ g : ℝ → Fin M → ℝ,
    g q.1 = q.2 ∧ ContDiffAt ℝ ω g q.1 ∧ ∀ᶠ r in 𝓝 q, F.Roots r ↔ g r.1 = r.2 := by
  let f : Pt M → Fin M → ℝ := fun q j => F.z q (q.2 j)
  have cf : ContDiffAt ℝ ω f q := contDiffAt_pi.2 (az h)
  have inj : Injective (fderiv ℝ f q ∘L .inr ℝ ℝ (Fin M → ℝ)) := by
    refine (injective_iff_map_eq_zero _).2 fun v hv => hn v fun j => ?_
    --> v : Fin M → ℝ;  hv : (fderiv ℝ f q ∘SL ContinuousLinearMap.inr ℝ ℝ (Fin M → ℝ)) v = 0;  j : Fin M
    --> ⊢ F.z' q (q.2 j) * v j + ∑ l, F.K2 q.1 (q.2 j - q.2 l) * v l = 0
    have d0 : HasDerivAt (fun u : ℝ => q.2 + u • v) v 0 := by
      simpa using ((hasDerivAt_id (0 : ℝ)).smul_const v).const_add q.2
    have d1 := (cf.differentiableAt (by simp)).hasFDerivAt.comp_hasDerivAt_of_eq 0
      ((hasDerivAt_const (0 : ℝ) q.1).prodMk d0) (by simp)
    --> d1 : HasDerivAt (f ∘ fun x => (q.1, q.2 + x • v)) ((fderiv ℝ f q) (0, v)) 0
    rw [show fderiv ℝ f q (0, v) = 0 from hv] at d1
    --> d1 : HasDerivAt (f ∘ fun x => (q.1, q.2 + x • v)) 0 0
    have dj := hasDerivAt_pi.1 d0
    --> dj : ∀ (i : Fin M), HasDerivAt (fun x => (q.2 + x • v) i) (v i) 0
    have d2 := (((((F.dp _ h _).comp 0 (dj j)).const_mul (2 * M : ℝ)).fun_sub (HasDerivAt.fun_sum (u := univ)
      fun l _ => (F.dθ _ h _).comp 0 ((dj j).fun_sub (dj l)))).div_const π).add_const (M / 2 : ℝ)
    --> d2 : HasDerivAt (fun x => (2 * ↑M * (F.p q.1 ∘ fun x => (q.2 + x • v) j) x - ∑ i, (F.θ q.1 ∘ fun i_1 => (q.2 + i_1 • v) j - (q.2 + i_1 • v) i) x) / π + ↑M / 2) ((2 * ↑M * (π * F.K1 q.1 ((q.2 + 0 • v) j) * v j) - ∑ i, π * F.K2 q.1 ((q.2 + 0 • v) j - (q.2 + 0 • v) i) * (v j - v i)) / π) 0
    refine Eq.trans ?_ (d2.unique (hasDerivAt_pi.1 d1 j))
    --> ⊢ … = (2 * ↑M * (π * F.K1 q.1 ((q.2 + 0 • v) j) * v j) - ∑ i, π * F.K2 q.1 ((q.2 + 0 • v) j - (q.2 + 0 • v) i) * (v j - v i)) / π
    simp only [zero_smul, add_zero, mul_assoc, ← mul_sum]
    --> ⊢ … = (2 * (↑M * (π * (F.K1 q.1 (q.2 j) * v j))) - π * ∑ i, F.K2 q.1 (q.2 j - q.2 i) * (v j - v i)) / π
    simp only [z', mul_sub, sum_sub_distrib, ← sum_mul]; field_simp; /-> ⊢ (2 * ↑M * F.K1 q.1 (q.2 j) - ∑ l, F.K2 q.1 (q.2 j - q.2 l)) * v j + ∑ x, F.K2 q.1 (q.2 j - q.2 x) * v x = 2 * ↑M * F.K1 q.1 (q.2 j) * v j - ((∑ l, F.K2 q.1 (q.2 j - q.2 l)) * v j - ∑ x, F.K2 q.1 (q.2 j - q.2 x) * v x) -/ ring
  have inv : (fderiv ℝ f q ∘L .inr ℝ ℝ (Fin M → ℝ)).IsInvertible :=
    ⟨(LinearEquiv.ofInjectiveEndo (fderiv ℝ f q ∘L .inr ℝ ℝ (Fin M → ℝ)).toLinearMap inj).toContinuousLinearEquiv, rfl⟩
  have w : (ω : ℕ∞ω) ≠ 0 := by simp
  refine ⟨_, cf.implicitFunction_apply_self w inv, cf.contDiffAt_implicitFunction w inv, ?_⟩
  --> ⊢ ∀ᶠ (r : Pt M) in 𝓝 q, F.Roots r ↔ cf.implicitFunction w inv r.1 = r.2
  filter_upwards [cf.eventually_apply_eq_iff_implicitFunction w inv] with r e
  --> r : Pt M;  e : f r = f q ↔ cf.implicitFunction w inv r.1 = r.2
  rw [← e, funext_iff]; /-> ⊢ F.Roots r ↔ ∀ (x : Fin M), f r x = f q x -/ simp only [f, hr _, Roots]

theorem continuation {I : Set ℝ} (hI : IsPreconnected I) (hD : I ⊆ F.D) {C : Set (Pt M)} (hC : IsCompact C)
    (h1 : ∀ q ∈ C, q.1 ∈ I ∧ F.Roots q ∧ F.Nondeg q)
    (h2 : ∀ q ∈ C, ∀ᶠ r in 𝓝 q, r.1 ∈ I → F.Roots r → r ∈ C)
    (h3 : ∀ q ∈ C, Good (2 * M) M (F.par q) →
      ∀ᶠ r in 𝓝 q, r.1 ∈ I → HasEig (2 * M) M (F.par r) → Good (2 * M) M (F.par r))
    (h0 : ∃ q ∈ C, F.vec q ≠ 0 ∧ Good (2 * M) M (F.par q)) :
    ∀ τ ∈ I, ∃ q ∈ C, q.1 = τ ∧ Good (2 * M) M (F.par q) := by
  let W := {q | q ∈ C ∧ F.vec q ≠ 0 ∧ Good (2 * M) M (F.par q)}
  have WC : closure W ⊆ C := closure_minimal (fun q h => h.1) hC.isClosed
  have WG : ∀ q ∈ closure W, Good (2 * M) M (F.par q) := fun q hq =>
    good_closed.closure_subset ((cpar (hD (h1 q (WC hq)).1)).continuousWithinAt.mem_closure hq fun _ h => h.2.2)
  have cl : IsClosed (Prod.fst '' closure W) := ((hC.of_isClosed_subset isClosed_closure WC).image continuous_fst).isClosed
  have op : ∀ q ∈ closure W, ∀ᶠ τ in 𝓝 q.1, τ ∈ I → τ ∈ Prod.fst '' closure W := fun q hq => by
    --> q : Pt M;  hq : q ∈ closure W  ⊢ ∀ᶠ (τ : ℝ) in 𝓝 q.1, τ ∈ I → τ ∈ Prod.fst '' closure W
    obtain ⟨a1, a2, a3⟩ := h1 q (WC hq)
    --> a1 : q.1 ∈ I;  a2 : F.Roots q;  a3 : F.Nondeg q
    obtain ⟨g, g0, ga, ge⟩ := branch (hD a1) a2 a3
    --> g : ℝ → Fin M → ℝ;  g0 : g q.1 = q.2;  ga : ContDiffAt ℝ ω g q.1
    --> ge : ∀ᶠ (r : Pt M) in 𝓝 q, F.Roots r ↔ g r.1 = r.2
    have ca : ContDiffAt ℝ ω (fun τ => (τ, g τ)) q.1 := contDiffAt_id.prodMk ga
    have tt : Tendsto (fun τ => (τ, g τ)) (𝓝 q.1) (𝓝 q) := by simpa [g0] using ca.continuousAt.tendsto
    have an : AnalyticAt ℝ (fun τ => F.vec (τ, g τ)) q.1 :=
      ((avec (q := (q.1, g q.1)) (hD a1)).comp (f := fun τ => (τ, g τ)) q.1 ca).analyticAt
    rcases an.eventually_eq_zero_or_eventually_ne_zero with e | e
    --> e : ∀ᶠ (z : ℝ) in 𝓝 q.1, F.vec (z, g z) = 0
    · obtain ⟨r, w, b1, b2⟩ := ((mem_closure_iff_frequently.1 hq).and_eventually
        (ge.and ((continuous_fst.tendsto q).eventually e))).exists
      --> r : Pt M;  w : r ∈ W;  b1 : F.Roots r ↔ g r.1 = r.2;  b2 : F.vec (r.1, g r.1) = 0
      rw [b1.1 (h1 r w.1).2.1] at b2
      --> b2 : F.vec (r.1, r.2) = 0
      exact (w.2.1 b2).elim
    --> e : ∀ᶠ (z : ℝ) in 𝓝[≠] q.1, F.vec (z, g z) ≠ 0
    filter_upwards [eventually_nhdsWithin_iff.1 e, tt.eventually ge, tt.eventually (h2 q (WC hq)),
      tt.eventually (h3 q (WC hq) (WG q hq))] with τ b1 b2 b3 b4 hτ
    --> τ : ℝ;  b1 : τ ∈ {q.1}ᶜ → F.vec (τ, g τ) ≠ 0;  b2 : F.Roots (τ, g τ) ↔ g τ = g τ
    --> b3 : τ ∈ I → F.Roots (τ, g τ) → (τ, g τ) ∈ C
    --> b4 : τ ∈ I → HasEig (2 * M) M (F.par (τ, g τ)) → Good (2 * M) M (F.par (τ, g τ));  hτ : τ ∈ I
    by_cases e : τ = q.1
    --> e : τ = q.1
    · exact ⟨q, hq, e.symm⟩
    --> e : ¬τ = q.1
    have r := b2.2 rfl
    --> r : F.Roots (τ, g τ)
    exact ⟨(τ, g τ), subset_closure ⟨b3 hτ r, b1 e, b4 hτ ((r.sol (hD hτ)).hasEig (b1 e))⟩, rfl⟩
  have := isPreconnected_iff_preconnectedSpace.1 hI
  --> this : PreconnectedSpace ↑I
  obtain ⟨q, hq⟩ := h0
  --> q : Pt M;  hq : q ∈ C ∧ F.vec q ≠ 0 ∧ Good (2 * M) M (F.par q)
  have all := IsClopen.eq_univ (s := ((↑) : I → ℝ) ⁻¹' (Prod.fst '' closure W)) ⟨cl.preimage continuous_subtype_val,
    isOpen_iff_mem_nhds.2 fun τ ⟨q, hq, e⟩ =>
      ((continuous_subtype_val.tendsto τ).eventually (e ▸ op q hq)).mono fun x h => h x.2⟩
    ⟨⟨q.1, (h1 q hq.1).1⟩, q, subset_closure hq, rfl⟩
  --> all : Subtype.val ⁻¹' Prod.fst '' closure W = Set.univ
  intro τ hτ
  --> τ : ℝ;  hτ : τ ∈ I
  obtain ⟨q, hq, e⟩ := Set.eq_univ_iff_forall.1 all ⟨τ, hτ⟩
  --> hq✝ : q✝ ∈ C ∧ F.vec q✝ ≠ 0 ∧ Good (2 * M) M (F.par q✝);  q : ℝ × (Fin M → ℝ);  hq : q ∈ closure W
  --> e : q.1 = ↑⟨τ, hτ⟩
  exact ⟨q, WC hq, e, WG q hq⟩

/-- The counting function stays within `1/2 + δ` of the number of roots to the left. -/
def Tidy (F : Family) (δ : ℝ) (q : Pt M) : Prop :=
  Monotone q.2 ∧ ∀ j, ∀ u ≥ 0, F.z q (q.2 j - u) ≤ j + 1 / 2 + δ ∧ j + 1 / 2 - δ ≤ F.z q (q.2 j + u)

lemma strict (h : F.Roots q) (m : Monotone q.2) : StrictMono q.2 :=
  m.strictMono_of_injective fun a b e => by
    --> ⊢ a = b
    have := h a; rw [e, h b] at this; /-> this : ↑↑b + 1 / 2 = ↑↑a + 1 / 2 -/ simpa [Fin.ext_iff, eq_comm] using this

lemma mono_near (m : StrictMono q.2) : ∀ᶠ r : Pt M in 𝓝 q, Monotone r.2 := by
  refine Eventually.mono (p := fun r : Pt M => ∀ a b, a < b → r.2 a < r.2 b) ?_ fun r h => StrictMono.monotone h
  --> ⊢ ∀ᶠ (x : Pt M) in 𝓝 q, ∀ (a b : Fin M), a < b → x.2 a < x.2 b
  simp only [eventually_all]
  --> ⊢ ∀ (i i_1 : Fin M), i < i_1 → ∀ᶠ (x : Pt M) in 𝓝 q, x.2 i < x.2 i_1
  exact fun a b h => ContinuousAt.eventually_lt (by fun_prop) (by fun_prop) (m h)

end Family
end XXZ
end

/-! ## From the half-filled ground state to the claim -/
noncomputable section
namespace XXZ
open Finset Filter Topology Function Matrix

section general
variable {Λ Λ' : Type} [Fintype Λ] [DecidableEq Λ] [Fintype Λ'] [DecidableEq Λ']

lemma Qb_bound (d : ℝ) (a b : Λ) (φ : (Λ → Fin 2) → ℝ) : |Qb 1 d a b φ| ≤ (1 + |d|) * nrm φ := by
  have h1 := le_abs_self d
  --> h1 : d ≤ |d|
  have h2 := neg_abs_le d
  --> h2 : -|d| ≤ d
  rw [abs_le, ← neg_mul, nrm, mul_sum, mul_sum]
  --> ⊢ ∑ i, -(1 + |d|) * φ i ^ 2 ≤ Qb 1 d a b φ ∧ Qb 1 d a b φ ≤ ∑ i, (1 + |d|) * φ i ^ 2
  constructor <;> refine sum_le_swap a b fun s => ?_ <;> simp only [bond_swap] <;> simp only [bond] <;>
    generalize φ s = x <;> generalize φ (s ∘ Equiv.swap a b) = y <;> split_ifs <;>
    nlinarith [sq_nonneg (x - y), sq_nonneg (x + y), sq_nonneg x, sq_nonneg y]

lemma sum_two (e : Λ ⊕ Λ ≃ Λ') (f g : (Λ → Fin 2) → ℝ) :
    ∑ S : Λ' → Fin 2, f (fun a => S (e (.inl a))) * g (fun a => S (e (.inr a))) = (∑ s, f s) * ∑ s, g s := by
  rw [sum_mul_sum, ← Fintype.sum_prod_type']
  --> ⊢ (∑ S, (f fun a => S (e (Sum.inl a))) * g fun a => S (e (Sum.inr a))) = ∑ x, f x.1 * g x.2
  exact Fintype.sum_equiv ((e.symm.arrowCongr (.refl _)).trans (Equiv.sumArrowEquivProdArrow _ _ _)) _ _
    fun _ => rfl

def tens (e : Λ ⊕ Λ ≃ Λ') (f g : (Λ → Fin 2) → ℝ) (S : Λ' → Fin 2) : ℝ :=
  f (fun a => S (e (.inl a))) * g (fun a => S (e (.inr a)))

lemma nrm_tens (e : Λ ⊕ Λ ≃ Λ') (f g) : nrm (tens e f g) = nrm f * nrm g := by
  simp only [nrm, tens, mul_pow, ← sum_two e]

lemma Qb_left (e : Λ ⊕ Λ ≃ Λ') (f g d a b) :
    Qb 1 d (e (.inl a)) (e (.inl b)) (tens e f g) = Qb 1 d a b f * nrm g := by
  simp only [nrm, Qb, ← sum_two e]
  --> ⊢ ∑ s, tens e f g s * bond 1 d (e (Sum.inl a)) (e (Sum.inl b)) (tens e f g) s = ∑ S, ((f fun a => S (e (Sum.inl a))) * bond 1 d a b f fun a => S (e (Sum.inl a))) * (g fun a => S (e (Sum.inr a))) ^ 2
  refine sum_congr rfl fun S _ => ?_
  --> S : Λ' → Fin 2;  x✝ : S ∈ univ
  --> ⊢ tens e f g S * bond 1 d (e (Sum.inl a)) (e (Sum.inl b)) (tens e f g) S = …
  have h1 : ∀ x, Equiv.swap (e (.inl a)) (e (.inl b)) (e (.inl x)) = e (.inl (Equiv.swap a b x)) :=
    (e.injective.comp Sum.inl_injective).swap_apply a b
  have h2 : ∀ x, Equiv.swap (e (.inl a)) (e (.inl b)) (e (.inr x)) = e (.inr x) := by
    simp [Equiv.swap_apply_def]
  simp only [bond, tens, comp_def, h1, h2]; split_ifs <;> ring

lemma Qb_right (e : Λ ⊕ Λ ≃ Λ') (f g d a b) :
    Qb 1 d (e (.inr a)) (e (.inr b)) (tens e f g) = Qb 1 d a b g * nrm f := by
  rw [← Qb_left ((Equiv.sumComm _ _).trans e)]
  --> ⊢ … = Qb 1 d (((Equiv.sumComm Λ Λ).trans e) (Sum.inl a)) (((Equiv.sumComm Λ Λ).trans e) (Sum.inl b)) (tens ((Equiv.sumComm Λ Λ).trans e) g f)
  congr 1; funext S; /-> S : Λ' → Fin 2  ⊢ tens e f g S = tens ((Equiv.sumComm Λ Λ).trans e) g f S -/ exact mul_comm _ _

def flipS (s : Λ → Fin 2) : Λ → Fin 2 := fun a => (s a).rev
lemma flip_inv : Involutive (flipS (Λ := Λ)) := fun s => by funext a; /-> a : Λ  ⊢ flipS (flipS s) a = s a -/ simp [flipS]

lemma spin_mulVec (a : Fin 3) (x : Λ) (ψ : (Λ → Fin 2) → ℂ) (s) :
    (spin a x *ᵥ ψ) s = ∑ v, spinMatrix a (s x) v * ψ (update s x v) := by
  simp only [mulVec, dotProduct, spin, of_apply]
  symm
  refine Fintype.sum_of_injective (update s x) (update_injective s x) _ _ (fun t ht => ?_) fun v => ?_
  · rw [if_neg, zero_mul]
    refine fun h => ht ⟨t x, funext fun y => ?_⟩
    by_cases e : y = x
    · simp [e]
    · simp [e, h y e]
  · rw [if_pos fun y hy => by simp [hy]]; simp

lemma bond_mulVec (d : ℝ) {x y : Λ} (h : x ≠ y) (ψ : (Λ → Fin 2) → ℂ) (s) :
    ((spin 0 x * spin 0 y + spin 1 x * spin 1 y + d • (spin 2 x * spin 2 y)) *ᵥ ψ) s =
      d / 4 * ψ s - bond (-1) (d : ℂ) x y ψ s / 2 := by
  have e1 : s ∘ Equiv.swap x y = update (update s x (s y)) y (s x) := by
    rw [Equiv.swap_comm, Equiv.comp_swap_eq_update]
  have e2 : ψ s = ψ (update (update s x (s x)) y (s y)) := by simp
  simp only [add_mulVec, smul_mulVec, ← mulVec_mulVec, Pi.add_apply, Pi.smul_apply, spin_mulVec,
    update_of_ne h.symm, bond, e1]
  --> ⊢ ∑ x_1, spinMatrix 0 (s x) x_1 * ∑ x_2, spinMatrix 0 (s y) x_2 * ψ (update (update s x x_1) y x_2) + ∑ x_1, spinMatrix 1 (s x) x_1 * ∑ x_2, spinMatrix 1 (s y) x_2 * ψ (update (update s x x_1) y x_2) + d • ∑ x_1, spinMatrix 2 (s x) x_1 * ∑ x_2, spinMatrix 2 (s y) x_2 * ψ (update (update s x x_1) y x_2) = ↑d / 4 * ψ s - (if s x = s y then 0 else -1 * ψ (update (update s x (s y)) y (s x)) + ↑d * ψ s) / 2
  rw [e2]
  --> ⊢ … = ↑d / 4 * ψ (update (update s x (s x)) y (s y)) - (if s x = s y then 0 else … + ↑d * ψ (update (update s x (s x)) y (s y))) / 2
  generalize s x = u; generalize s y = v
  --> u v : Fin 2
  --> ⊢ ∑ x_1, spinMatrix 0 u x_1 * ∑ x_2, spinMatrix 0 v x_2 * ψ (update (update s x x_1) y x_2) + ∑ x_1, spinMatrix 1 u x_1 * ∑ x_2, spinMatrix 1 v x_2 * ψ (update (update s x x_1) y x_2) + d • ∑ x_1, spinMatrix 2 u x_1 * ∑ x_2, spinMatrix 2 v x_2 * ψ (update (update s x x_1) y x_2) = ↑d / 4 * ψ (update (update s x u) y v) - (if u = v then 0 else -1 * ψ (update (update s x v) y u) + ↑d * ψ (update (update s x u) y v)) / 2
  fin_cases u <;> fin_cases v <;> simp [spinMatrix, Fin.sum_univ_two] <;> ring_nf <;> simp <;> ring
end general

variable {L M : ℕ} [NeZero L]

lemma exists_glue (L : ℕ) [NeZero L] : ∃ e : ZMod L ⊕ ZMod L ≃ ZMod (2 * L), ∀ a : ZMod L, a ≠ -1 →
    e (.inl a) + 1 = e (.inl (a + 1)) ∧ e (.inr a) + 1 = e (.inr (a + 1)) := by
  let f : ZMod L ⊕ ZMod L → ZMod (2 * L) := Sum.elim (fun a => (a.val : ℕ)) fun a => (a.val + L : ℕ)
  have : Bijective f := by
    rw [Fintype.bijective_iff_surjective_and_card]
    --> ⊢ Surjective f ∧ Fintype.card (ZMod L ⊕ ZMod L) = Fintype.card (ZMod (2 * L))
    refine ⟨fun b => ?_, by simp; /-> ⊢ L + L = 2 * L -/ ring⟩
    --> b : ZMod (2 * L)  ⊢ ∃ a, f a = b
    have := b.val_lt
    --> this : b.val < 2 * L
    by_cases h : b.val < L
    --> h : b.val < L
    · exact ⟨.inl b.val, by simp only [f, Sum.elim_inl, ZMod.val_cast_of_lt h, ZMod.natCast_zmod_val]⟩
    --> h : ¬b.val < L
    · exact ⟨.inr (b.val - L : ℕ), by
        --> ⊢ f (Sum.inr ↑(b.val - L)) = b
        simp only [f, Sum.elim_inr]
        --> ⊢ ↑((↑(b.val - L)).val + L) = b
        rw [ZMod.val_cast_of_lt (by omega), Nat.sub_add_cancel (by omega), ZMod.natCast_zmod_val]⟩
  refine ⟨.ofBijective f this, fun a ha => ?_⟩
  --> a : ZMod L;  ha : a ≠ -1
  --> ⊢ (Equiv.ofBijective f this) (Sum.inl a) + 1 = (Equiv.ofBijective f this) (Sum.inl (a + 1)) ∧ (Equiv.ofBijective f this) (Sum.inr a) + 1 = (Equiv.ofBijective f this) (Sum.inr (a + 1))
  have h1 : a + 1 = (a.val + 1 : ℕ) := by simp
  have : (a + 1).val = a.val + 1 := by
    rw [h1, ZMod.val_cast_of_lt]
    --> ⊢ a.val + 1 < L
    refine lt_of_le_of_ne a.val_lt fun h => ha ?_
    --> h : a.val + 1 = L  ⊢ a = -1
    rw [h, ZMod.natCast_self] at h1; /-> h1 : a + 1 = 0 -/ exact eq_neg_of_add_eq_zero_left h1
  --> ⊢ (Equiv.ofBijective f this✝) (Sum.inl a) + 1 = (Equiv.ofBijective f this✝) (Sum.inl (a + 1)) ∧ (Equiv.ofBijective f this✝) (Sum.inr a) + 1 = (Equiv.ofBijective f this✝) (Sum.inr (a + 1))
  simp only [Equiv.ofBijective_apply, f, Sum.elim_inl, Sum.elim_inr, this]
  --> ⊢ ↑a.val + 1 = ↑(a.val + 1) ∧ ↑(a.val + L) + 1 = ↑(a.val + 1 + L)
  push_cast; /-> ⊢ ↑a.val + 1 = ↑a.val + 1 ∧ ↑a.val + ↑L + 1 = ↑a.val + 1 + ↑L -/ constructor <;> ring

/-- A state and its spin flip, side by side, make a half-filled state of the doubled ring. -/
lemma Good.sector {d E} (h : Good (2 * L) L (1, d, E)) (m : ℕ) (v : Cfg L → ℝ)
    (hv : ∀ s, cnt s ≠ m → v s = 0) : Q 1 d v ≤ (E / 2 + 2 * (1 + |d|)) * nrm v := by
  by_cases v0 : v = 0
  --> v0 : v = 0
  · simp [v0, Q, nrm]
  --> v0 : ¬v = 0
  have np := nrm_pos v0
  --> np : 0 < nrm v
  obtain ⟨e, he⟩ := exists_glue L
  --> e : ZMod L ⊕ ZMod L ≃ ZMod (2 * L)
  --> he : ∀ (a : ZMod L), a ≠ -1 → e (Sum.inl a) + 1 = e (Sum.inl (a + 1)) ∧ e (Sum.inr a) + 1 = e (Sum.inr (a + 1))
  have n1 : nrm (v ∘ flipS) = nrm v := flip_inv.bijective.sum_comp fun s => v s ^ 2
  have q1 : ∀ a b, Qb 1 d a b (v ∘ flipS) = Qb 1 d a b v := fun a b => by
    --> a b : ZMod L  ⊢ Qb 1 d a b (v ∘ flipS) = Qb 1 d a b v
    rw [Qb, Qb, ← flip_inv.bijective.sum_comp fun s => v s * bond 1 d a b v s]
    --> ⊢ ∑ s, (v ∘ flipS) s * bond 1 d a b (v ∘ flipS) s = ∑ i, v (flipS i) * bond 1 d a b v (flipS i)
    refine sum_congr rfl fun s _ => ?_
    --> s : ZMod L → Fin 2;  x✝ : s ∈ univ
    --> ⊢ (v ∘ flipS) s * bond 1 d a b (v ∘ flipS) s = v (flipS s) * bond 1 d a b v (flipS s)
    have : flipS s a = flipS s b ↔ s a = s b := by simp [flipS]
    simp only [bond, this]; /-> ⊢ ((v ∘ flipS) s * if s a = s b then 0 else 1 * (v ∘ flipS) (s ∘ ⇑(Equiv.swap a b)) + d * (v ∘ flipS) s) = v (flipS s) * if s a = s b then 0 else 1 * v (flipS s ∘ ⇑(Equiv.swap a b)) + d * v (flipS s) -/ rfl
  have h1 := h.top (tens e v (v ∘ flipS)) fun S hS => by
    --> S : ZMod (2 * L) → Fin 2;  hS : cnt S ≠ L  ⊢ tens e v (v ∘ flipS) S = 0
    by_contra hne
    --> hne : ¬tens e v (v ∘ flipS) S = 0  ⊢ False
    have a1 := not_imp_comm.1 (hv _) (left_ne_zero_of_mul hne)
    --> a1 : (cnt fun a => S (e (Sum.inl a))) = m
    have a2 := not_imp_comm.1 (hv _) (right_ne_zero_of_mul hne)
    --> a2 : cnt (flipS fun a => S (e (Sum.inr a))) = m
    apply hS
    --> ⊢ cnt S = L
    rw [← a2] at a1
    --> a1 : (cnt fun a => S (e (Sum.inl a))) = cnt (flipS fun a => S (e (Sum.inr a)))
    simp only [cnt] at a1
    --> a1 : ∑ x, ↑(S (e (Sum.inl x))) = ∑ a, ↑(flipS (fun a => S (e (Sum.inr a))) a)
    rw [cnt, ← e.sum_comp, Fintype.sum_sum_type, a1, ← sum_add_distrib]
    --> ⊢ ∑ x, (↑(flipS (fun a => S (e (Sum.inr a))) x) + ↑(S (e (Sum.inr x)))) = L
    have : ∀ u : Fin 2, u.rev.val + u.val = 1 := by decide
    simp only [flipS, this]; /-> ⊢ ∑ x, 1 = L -/ simp
  --> h1 : Q 1 d (tens e v (v ∘ flipS)) ≤ E * nrm (tens e v (v ∘ flipS))
  have h2 : ∀ a : ZMod L, 2 * nrm v * Qb 1 d a (a + 1) v - (if a = -1 then 4 * (1 + |d|) * (nrm v * nrm v) else 0) ≤
      Qb 1 d (e (.inl a)) (e (.inl a) + 1) (tens e v (v ∘ flipS)) +
      Qb 1 d (e (.inr a)) (e (.inr a) + 1) (tens e v (v ∘ flipS)) := fun a => by
    --> a : ZMod L
    --> ⊢ (2 * nrm v * Qb 1 d a (a + 1) v - if a = -1 then 4 * (1 + |d|) * (nrm v * nrm v) else 0) ≤ Qb 1 d (e (Sum.inl a)) (e (Sum.inl a) + 1) (tens e v (v ∘ flipS)) + Qb 1 d (e (Sum.inr a)) (e (Sum.inr a) + 1) (tens e v (v ∘ flipS))
    split_ifs with ha
    --> ha : a = -1  ⊢ 2 * nrm v * Qb 1 d a (a + 1) v - 4 * (1 + |d|) * (nrm v * nrm v) ≤ …
    · have b1 := fun x => (abs_le.1 (Qb_bound d x (x + 1) (tens e v (v ∘ flipS)))).1
      --> b1 : ∀ (x : ZMod (2 * L)), -((1 + |d|) * nrm (tens e v (v ∘ flipS))) ≤ Qb 1 d x (x + 1) (tens e v (v ∘ flipS))
      simp only [nrm_tens, n1] at b1
      --> b1 : ∀ (x : ZMod (2 * L)), -((1 + |d|) * (nrm v * nrm v)) ≤ Qb 1 d x (x + 1) (tens e v (v ∘ flipS))
      nlinarith [b1 (e (.inl a)), b1 (e (.inr a)), (abs_le.1 (Qb_bound d a (a + 1) v)).2]
    --> ha : ¬a = -1  ⊢ 2 * nrm v * Qb 1 d a (a + 1) v - 0 ≤ …
    · rw [(he a ha).1, (he a ha).2, Qb_left, Qb_right, n1, q1]; /-> ⊢ 2 * nrm v * Qb 1 d a (a + 1) v - 0 ≤ Qb 1 d a (a + 1) v * nrm v + Qb 1 d a (a + 1) v * nrm v -/ linarith
  have h3 := sum_le_sum fun a (_ : a ∈ univ) => h2 a
  --> h3 : ∑ i, (2 * nrm v * Qb 1 d i (i + 1) v - if i = -1 then 4 * (1 + |d|) * (nrm v * nrm v) else 0) ≤ ∑ i, (Qb 1 d (e (Sum.inl i)) (e (Sum.inl i) + 1) (tens e v (v ∘ flipS)) + Qb 1 d (e (Sum.inr i)) (e (Sum.inr i) + 1) (tens e v (v ∘ flipS)))
  rw [Q_eq, ← e.sum_comp, Fintype.sum_sum_type, nrm_tens, n1] at h1
  --> h1 : ∑ a₁, Qb 1 d (e (Sum.inl a₁)) (e (Sum.inl a₁) + 1) (tens e v (v ∘ flipS)) + ∑ a₂, Qb 1 d (e (Sum.inr a₂)) (e (Sum.inr a₂) + 1) (tens e v (v ∘ flipS)) ≤ E * (nrm v * nrm v)
  rw [sum_add_distrib, sum_sub_distrib, ← mul_sum, ← Q_eq, sum_ite_eq', if_pos (mem_univ _)] at h3
  --> h3 : 2 * nrm v * Q 1 d v - 4 * (1 + |d|) * (nrm v * nrm v) ≤ ∑ x, Qb 1 d (e (Sum.inl x)) (e (Sum.inl x) + 1) (tens e v (v ∘ flipS)) + ∑ x, Qb 1 d (e (Sum.inr x)) (e (Sum.inr x) + 1) (tens e v (v ∘ flipS))
  refine le_of_mul_le_mul_left ?_ np
  --> ⊢ nrm v * Q 1 d v ≤ nrm v * ((E / 2 + 2 * (1 + |d|)) * nrm v)
  linarith

lemma Good.all {d E} (h : Good (2 * L) L (1, d, E)) (v : Cfg L → ℝ) :
    Q 1 d v ≤ (E / 2 + 2 * (1 + |d|)) * nrm v := by
  have H : ∀ s : Cfg L, s ∈ univ → cnt s ∈ univ.image (cnt (Λ := ZMod L)) := fun s => mem_image_of_mem _
  rw [Q, nrm, ← sum_fiberwise_of_maps_to H, ← sum_fiberwise_of_maps_to H, mul_sum]
  --> ⊢ ∑ j ∈ image cnt univ, ∑ i with cnt i = j, v i * Gop 1 d v i ≤ ∑ i ∈ image cnt univ, (E / 2 + 2 * (1 + |d|)) * ∑ i with cnt i = i, v i ^ 2
  refine sum_le_sum fun m _ => ?_
  --> m : ℕ;  x✝ : m ∈ image cnt univ
  --> ⊢ ∑ i with cnt i = m, v i * Gop 1 d v i ≤ (E / 2 + 2 * (1 + |d|)) * ∑ i with cnt i = m, v i ^ 2
  have := h.sector m (fun s => if cnt s = m then v s else 0) fun s hs => if_neg hs
  --> this : (Q 1 d fun s => if cnt s = m then v s else 0) ≤ (E / 2 + 2 * (1 + |d|)) * nrm fun s => if cnt s = m then v s else 0
  rw [sum_filter, sum_filter]
  --> ⊢ (∑ a, if cnt a = m then v a * Gop 1 d v a else 0) ≤ (E / 2 + 2 * (1 + |d|)) * ∑ a, if cnt a = m then v a ^ 2 else 0
  refine le_trans (le_of_eq ?_) (this.trans_eq ?_)
  --> ⊢ (∑ a, if cnt a = m then v a * Gop 1 d v a else 0) = Q 1 d fun s => if cnt s = m then v s else 0
  · refine sum_congr rfl fun s _ => ?_
    --> s : Cfg L;  x✝ : s ∈ univ
    --> ⊢ (if cnt s = m then v s * Gop 1 d v s else 0) = (fun s => if cnt s = m then v s else 0) s * Gop 1 d (fun s => if cnt s = m then v s else 0) s
    by_cases hs : cnt s = m <;> simp [Gop, bond, cnt_perm, hs]
  --> ⊢ ((E / 2 + 2 * (1 + |d|)) * nrm fun s => if cnt s = m then v s else 0) = …
  · simp [nrm]

lemma exists_sign (n : ℕ) [NeZero n] : ∃ σ : Cfg (2 * n) → ℝ, (∀ s, σ s ^ 2 = 1) ∧
    ∀ s a, s a ≠ s (a + 1) → σ (s ∘ Equiv.swap a (a + 1)) = -σ s := by
  let π := ZMod.castHom (Dvd.intro n rfl) (ZMod 2)
  let c : Cfg (2 * n) → ZMod 2 := fun s => ∑ a, (s a).val * π a
  refine ⟨fun s => if c s = 0 then 1 else -1, fun s => by dsimp only; split_ifs <;> norm_num, fun s a h => ?_⟩
  --> s : ZMod (2 * n) → Fin 2;  a : ZMod (2 * n);  h : s a ≠ s (a + 1)
  --> ⊢ (fun s => if c s = 0 then 1 else -1) (s ∘ ⇑(Equiv.swap a (a + 1))) = -(fun s => if c s = 0 then 1 else -1) s
  have : c (s ∘ Equiv.swap a (a + 1)) - c s = 1 := by
    simp only [c, ← sum_sub_distrib]
    --> ⊢ ∑ x, (↑↑((s ∘ ⇑(Equiv.swap a (a + 1))) x) * π x - ↑↑(s x) * π x) = 1
    rw [Fintype.sum_eq_add a (a + 1) (fun e => h (congrArg s e))]
    --> ⊢ ↑↑((s ∘ ⇑(Equiv.swap a (a + 1))) a) * π a - ↑↑(s a) * π a + (↑↑((s ∘ ⇑(Equiv.swap a (a + 1))) (a + 1)) * π (a + 1) - ↑↑(s (a + 1)) * π (a + 1)) = 1
    · simp only [Function.comp, Equiv.swap_apply_left, Equiv.swap_apply_right, map_add, map_one]
      --> ⊢ ↑↑(s (a + 1)) * π a - ↑↑(s a) * π a + (↑↑(s a) * (π a + 1) - ↑↑(s (a + 1)) * (π a + 1)) = 1
      revert h; generalize s a = u; generalize s (a + 1) = v; generalize π a = w
      --> u v : Fin 2;  w : ZMod 2  ⊢ u ≠ v → ↑↑v * w - ↑↑u * w + (↑↑u * (w + 1) - ↑↑v * (w + 1)) = 1
      revert u v w; /-> ⊢ ∀ (u v : Fin 2) (w : ZMod 2), u ≠ v → ↑↑v * w - ↑↑u * w + (↑↑u * (w + 1) - ↑↑v * (w + 1)) = 1 -/ decide
    --> ⊢ ∀ (x : ZMod (2 * n)), x ≠ a ∧ x ≠ a + 1 → ↑↑((s ∘ ⇑(Equiv.swap a (a + 1))) x) * π x - ↑↑(s x) * π x = 0
    · intro x hx; /-> x : ZMod (2 * n);  hx : x ≠ a ∧ x ≠ a + 1 -/ simp [Equiv.swap_apply_of_ne_of_ne hx.1 hx.2]
  dsimp only
  --> ⊢ (if c (s ∘ ⇑(Equiv.swap a (a + 1))) = 0 then 1 else -1) = -if c s = 0 then 1 else -1
  rw [eq_add_of_sub_eq this]
  --> ⊢ (if 1 + c s = 0 then 1 else -1) = -if c s = 0 then 1 else -1
  have : ∀ w : ZMod 2, 1 + w = 0 ↔ ¬w = 0 := by decide
  simp only [this]; /-> ⊢ (if ¬c s = 0 then 1 else -1) = -if c s = 0 then 1 else -1 -/ split_ifs <;> simp

lemma mean_eq (n : ℕ) [NeZero n] : ∃ σ : Cfg (2 * n) → ℝ, (∀ s, σ s ^ 2 = 1) ∧ ∀ ψ, IsState ψ →
    mean (hamiltonian (2 * n)) ψ = n * anisotropy / 2 -
      (Q 1 anisotropy (fun s => σ s * (ψ s).re) + Q 1 anisotropy (fun s => σ s * (ψ s).im)) / 2 := by
  obtain ⟨σ, h1, h2⟩ := exists_sign n
  --> σ : Cfg (2 * n) → ℝ;  h1 : ∀ (s : Cfg (2 * n)), σ s ^ 2 = 1
  --> h2 : ∀ (s : ZMod (2 * n) → Fin 2) (a : ZMod (2 * n)), s a ≠ s (a + 1) → σ (s ∘ ⇑(Equiv.swap a (a + 1))) = -σ s
  refine ⟨σ, h1, fun ψ hψ => ?_⟩
  --> ψ : (ZMod (2 * n) → Fin 2) → ℂ;  hψ : IsState ψ
  have : Fact (1 < 2 * n) := ⟨by have := NeZero.pos n; /-> this : 0 < n  ⊢ 1 < 2 * n -/ omega⟩
  have hx : ∀ x : ZMod (2 * n), x ≠ x + 1 := by simp
  have : n * anisotropy / 2 = ∑ s, ∑ a : ZMod (2 * n), anisotropy / 4 * ‖ψ s‖ ^ 2 := by
    rw [sum_comm]; simp only [← mul_sum]; rw [hψ]; simp; /-> ⊢ ↑n * anisotropy / 2 = anisotropy / 4 * (2 * ↑n) -/ ring
  rw [this]
  --> ⊢ mean (hamiltonian (2 * n)) ψ = ∑ s, ∑ a, anisotropy / 4 * ‖ψ s‖ ^ 2 - …
  simp only [mean, hamiltonian, sum_mulVec, dotProduct, Finset.sum_apply, bond_mulVec _ (hx _), Q, Gop, mul_sum,
    Complex.re_sum, ← sum_add_distrib, sum_div, ← sum_sub_distrib]
  --> ⊢ ∑ x, ∑ i, (star ψ x * (↑anisotropy / 4 * ψ x - bond (-1) (↑anisotropy) i (i + 1) ψ x / 2)).re = ∑ x, ∑ x_1, (anisotropy / 4 * ‖ψ x‖ ^ 2 - (σ x * (ψ x).re * bond 1 anisotropy x_1 (x_1 + 1) (fun s => σ s * (ψ s).re) x + σ x * (ψ x).im * bond 1 anisotropy x_1 (x_1 + 1) (fun s => σ s * (ψ s).im) x) / 2)
  refine sum_congr rfl fun s _ => sum_congr rfl fun a _ => ?_
  --> s : ZMod (2 * n) → Fin 2;  x✝¹ : s ∈ univ;  a : ZMod (2 * n);  x✝ : a ∈ univ
  --> ⊢ (star ψ s * (↑anisotropy / 4 * ψ s - bond (-1) (↑anisotropy) a (a + 1) ψ s / 2)).re = anisotropy / 4 * ‖ψ s‖ ^ 2 - (σ s * (ψ s).re * bond 1 anisotropy a (a + 1) (fun s => σ s * (ψ s).re) s + σ s * (ψ s).im * bond 1 anisotropy a (a + 1) (fun s => σ s * (ψ s).im) s) / 2
  rw [Complex.sq_norm, Complex.normSq_apply]
  --> ⊢ … = anisotropy / 4 * ((ψ s).re * (ψ s).re + (ψ s).im * (ψ s).im) - …
  simp only [bond]; split_ifs with h
  --> h : s a = s (a + 1)
  --> ⊢ (star ψ s * (↑anisotropy / 4 * ψ s - 0 / 2)).re = … - (σ s * (ψ s).re * 0 + σ s * (ψ s).im * 0) / 2
  · simp; /-> ⊢ (ψ s).re * (anisotropy / 4 * (ψ s).re) + (ψ s).im * (anisotropy / 4 * (ψ s).im) = … -/ ring
  --> h : ¬s a = s (a + 1)
  --> ⊢ (star ψ s * (↑anisotropy / 4 * ψ s - (-1 * ψ (s ∘ ⇑(Equiv.swap a (a + 1))) + ↑anisotropy * ψ s) / 2)).re = … - (σ s * (ψ s).re * (1 * (σ (s ∘ ⇑(Equiv.swap a (a + 1))) * (ψ (s ∘ ⇑(Equiv.swap a (a + 1)))).re) + anisotropy * (σ s * (ψ s).re)) + σ s * (ψ s).im * (1 * (σ (s ∘ ⇑(Equiv.swap a (a + 1))) * (ψ (s ∘ ⇑(Equiv.swap a (a + 1)))).im) + anisotropy * (σ s * (ψ s).im))) / 2
  · rw [h2 s a h]; simp; ring_nf; simp only [h1]; ring

/-- `e` is the ground-state energy per site. -/
def IsEnergy (e : ℝ) : Prop := (∀ b < e, Claim b) ∧ ∀ b > e, ¬Claim b

/-- The top of `G` on a ring of `2n` sites is `nc + o(n)`. -/
def Rate (d c : ℝ) : Prop := ∀ ε > 0, ∀ᶠ n : ℕ in atTop, ∀ [NeZero n],
  (∀ v : Cfg (2 * n) → ℝ, Q 1 d v ≤ n * (c + ε) * nrm v) ∧
    ∃ v : Cfg (2 * n) → ℝ, nrm v = 1 ∧ n * (c - ε) ≤ Q 1 d v

lemma rate_of_good {d c : ℝ} (C : ℝ)
    (h : ∀ᶠ n : ℕ in atTop, ∀ [NeZero n], ∃ E, Good (2 * n) n (1, d, E) ∧ |E - n * c| ≤ C) : Rate d c := by
  intro ε hε
  --> ε : ℝ;  hε : ε > 0
  --> ⊢ ∀ᶠ (n : ℕ) in atTop, ∀ [inst : NeZero n], (∀ (v : Cfg (2 * n) → ℝ), Q 1 d v ≤ ↑n * (c + ε) * nrm v) ∧ ∃ v, nrm v = 1 ∧ ↑n * (c - ε) ≤ Q 1 d v
  obtain ⟨N, h⟩ := eventually_atTop.1 h
  --> N : ℕ;  h : ∀ (b : ℕ), N ≤ b → ∀ [inst : NeZero b], ∃ E, Good (2 * b) b (1, d, E) ∧ |E - ↑b * c| ≤ C
  filter_upwards [eventually_ge_atTop N, (tendsto_natCast_atTop_atTop.atTop_mul_const hε).eventually_ge_atTop
    (|C| + 2 * (1 + |d|))] with n hn h2 _
  --> n : ℕ;  hn : N ≤ n;  h2 : |C| + 2 * (1 + |d|) ≤ ↑n * ε
  have := le_abs_self C
  --> this : C ≤ |C|
  have := abs_nonneg C
  --> this : 0 ≤ |C|
  have := abs_nonneg d
  --> this : 0 ≤ |d|
  constructor
  --> ⊢ ∀ (v : Cfg (2 * n) → ℝ), Q 1 d v ≤ ↑n * (c + ε) * nrm v
  · intro v
    --> v : Cfg (2 * n) → ℝ
    obtain ⟨E, g, hE⟩ := h (2 * n) (by omega)
    --> E : ℝ;  g : Good (2 * (2 * n)) (2 * n) (1, d, E);  hE : |E - ↑(2 * n) * c| ≤ C
    refine (g.all v).trans (mul_le_mul_of_nonneg_right ?_ (nrm_nonneg v))
    --> ⊢ E / 2 + 2 * (1 + |d|) ≤ ↑n * (c + ε)
    push_cast at hE; /-> hE : |E - 2 * ↑n * c| ≤ C -/ linarith [(abs_le.1 hE).2]
  --> ⊢ ∃ v, nrm v = 1 ∧ ↑n * (c - ε) ≤ Q 1 d v
  · obtain ⟨E, ⟨v, hv, v0, -⟩, hE⟩ := h n hn
    --> E : ℝ;  hE : |E - ↑n * c| ≤ C;  v : Cfg (2 * n) → ℝ;  hv : Eig n (1, d, E) v;  v0 : v ≠ 0
    have np := nrm_pos v0
    --> np : 0 < nrm v
    have n1 : nrm ((√(nrm v))⁻¹ • v) = 1 := by
      rw [nrm]; simp only [Pi.smul_apply, smul_eq_mul, mul_pow, ← mul_sum, inv_pow, Real.sq_sqrt np.le]
      --> ⊢ (nrm v)⁻¹ * ∑ i, v i ^ 2 = 1
      exact inv_mul_cancel₀ np.ne'
    have hw := (hv.smul (√(nrm v))⁻¹).2
    --> hw : ∀ (s : Cfg (2 * n)), Gop (1, d, E).1 (1, d, E).2.1 ((√(nrm v))⁻¹ • v) s = (1, d, E).2.2 * ((√(nrm v))⁻¹ • v) s
    generalize (√(nrm v))⁻¹ • v = w at *
    --> w : Cfg (2 * n) → ℝ;  n1 : nrm w = 1
    --> hw : ∀ (s : Cfg (2 * n)), Gop (1, d, E).1 (1, d, E).2.1 w s = (1, d, E).2.2 * w s
    have : Q 1 d w = E * nrm w := by
      rw [Q, nrm, mul_sum]; /-> ⊢ ∑ s, w s * Gop 1 d w s = ∑ i, E * w i ^ 2 -/ exact sum_congr rfl fun s _ => by rw [hw s]; /-> s : Cfg (2 * n);  x✝ : s ∈ univ  ⊢ w s * ((1, d, E).2.2 * w s) = E * w s ^ 2 -/ ring
    exact ⟨w, n1, by rw [this, n1]; /-> ⊢ ↑n * (c - ε) ≤ E * 1 -/ linarith [(abs_le.1 hE).1]⟩

lemma Rate.energy {c : ℝ} (h : Rate anisotropy c) : IsEnergy ((anisotropy - c) / 4) := by
  constructor
  --> ⊢ ∀ b < (anisotropy - c) / 4, Claim b
  · intro b hb
    --> b : ℝ;  hb : b < (anisotropy - c) / 4
    filter_upwards [h (anisotropy - c - 4 * b) (by linarith)] with n hn _ ψ hψ
    --> n : ℕ
    --> hn : ∀ [inst : NeZero n], (∀ (v : Cfg (2 * n) → ℝ), Q 1 anisotropy v ≤ ↑n * (c + (anisotropy - c - 4 * b)) * nrm v) ∧ ∃ v, nrm v = 1 ∧ ↑n * (c - (anisotropy - c - 4 * b)) ≤ Q 1 anisotropy v
    --> ψ : (ZMod (2 * n) → Fin 2) → ℂ;  hψ : IsState ψ  ⊢ 2 * ↑n * b ≤ mean (hamiltonian (2 * n)) ψ
    obtain ⟨σ, h1, h2⟩ := mean_eq n
    --> σ : Cfg (2 * n) → ℝ;  h1 : ∀ (s : Cfg (2 * n)), σ s ^ 2 = 1
    --> h2 : ∀ (ψ : (ZMod (2 * n) → Fin 2) → ℂ), IsState ψ → mean (hamiltonian (2 * n)) ψ = ↑n * anisotropy / 2 - ((Q 1 anisotropy fun s => σ s * (ψ s).re) + Q 1 anisotropy fun s => σ s * (ψ s).im) / 2
    have a1 := hn.1 fun s => σ s * (ψ s).re
    --> a1 : (Q 1 anisotropy fun s => σ s * (ψ s).re) ≤ ↑n * (c + (anisotropy - c - 4 * b)) * nrm fun s => σ s * (ψ s).re
    have a2 := hn.1 fun s => σ s * (ψ s).im
    --> a2 : (Q 1 anisotropy fun s => σ s * (ψ s).im) ≤ ↑n * (c + (anisotropy - c - 4 * b)) * nrm fun s => σ s * (ψ s).im
    have : nrm (fun s => σ s * (ψ s).re) = 1 - nrm (fun s => σ s * (ψ s).im) := by
      rw [← hψ, nrm, nrm, ← sum_sub_distrib]
      --> ⊢ ∑ s, (σ s * (ψ s).re) ^ 2 = ∑ x, (‖ψ x‖ ^ 2 - (σ x * (ψ x).im) ^ 2)
      refine sum_congr rfl fun s _ => ?_
      --> s : ZMod (2 * n) → Fin 2;  x✝ : s ∈ univ  ⊢ (σ s * (ψ s).re) ^ 2 = ‖ψ s‖ ^ 2 - (σ s * (ψ s).im) ^ 2
      rw [Complex.sq_norm, Complex.normSq_apply, mul_pow, mul_pow, h1]; /-> ⊢ 1 * (ψ s).re ^ 2 = (ψ s).re * (ψ s).re + (ψ s).im * (ψ s).im - 1 * (ψ s).im ^ 2 -/ ring
    rw [this] at a1
    --> a1 : … ≤ ↑n * (c + (anisotropy - c - 4 * b)) * (1 - nrm fun s => σ s * (ψ s).im)
    rw [h2 ψ hψ]; /-> ⊢ 2 * ↑n * b ≤ ↑n * anisotropy / 2 - ((Q 1 anisotropy fun s => σ s * (ψ s).re) + Q 1 anisotropy fun s => σ s * (ψ s).im) / 2 -/ linarith
  --> ⊢ ∀ b > (anisotropy - c) / 4, ¬Claim b
  · intro b hb hc
    --> b : ℝ;  hb : b > (anisotropy - c) / 4;  hc : Claim b  ⊢ False
    obtain ⟨n, hn, hc, n0⟩ := ((h ((4 * b - anisotropy + c) / 2) (by linarith)).and (hc.and (eventually_gt_atTop 0))).exists
    --> n : ℕ
    --> hn : ∀ [inst : NeZero n], (∀ (v : Cfg (2 * n) → ℝ), Q 1 anisotropy v ≤ ↑n * (c + (4 * b - anisotropy + c) / 2) * nrm v) ∧ ∃ v, nrm v = 1 ∧ ↑n * (c - (4 * b - anisotropy + c) / 2) ≤ Q 1 anisotropy v
    --> hc : ∀ [inst : NeZero n] (ψ : (ZMod (2 * n) → Fin 2) → ℂ), IsState ψ → 2 * ↑n * b ≤ mean (hamiltonian (2 * n)) ψ
    --> n0 : 0 < n
    have : NeZero n := ⟨n0.ne'⟩
    obtain ⟨σ, h1, h2⟩ := mean_eq n
    --> σ : Cfg (2 * n) → ℝ;  h1 : ∀ (s : Cfg (2 * n)), σ s ^ 2 = 1
    --> h2 : ∀ (ψ : (ZMod (2 * n) → Fin 2) → ℂ), IsState ψ → mean (hamiltonian (2 * n)) ψ = ↑n * anisotropy / 2 - ((Q 1 anisotropy fun s => σ s * (ψ s).re) + Q 1 anisotropy fun s => σ s * (ψ s).im) / 2
    obtain ⟨v, v1, hv⟩ := hn.2
    --> v : Cfg (2 * n) → ℝ;  v1 : nrm v = 1;  hv : ↑n * (c - (4 * b - anisotropy + c) / 2) ≤ Q 1 anisotropy v
    have hψ : IsState fun s => ((σ s * v s : ℝ) : ℂ) := by
      simpa [IsState, mul_pow, h1, nrm] using v1
    have := hc _ hψ
    --> this : 2 * ↑n * b ≤ mean (hamiltonian (2 * n)) fun s => ↑(σ s * v s)
    rw [h2 _ hψ] at this
    --> this : 2 * ↑n * b ≤ ↑n * anisotropy / 2 - ((Q 1 anisotropy fun s => σ s * (↑(σ s * v s)).re) + Q 1 anisotropy fun s => σ s * (↑(σ s * v s)).im) / 2
    have q0 : Q 1 anisotropy (fun _ : Cfg (2 * n) => 0) = 0 := by simp [Q]
    --> q0 : (Q 1 anisotropy fun x => 0) = 0
    simp only [Complex.ofReal_re, Complex.ofReal_im, ← mul_assoc, ← sq, h1, one_mul, mul_zero, q0] at this
    --> this : 2 * ↑n * b ≤ ↑n * anisotropy / 2 - ((Q 1 anisotropy fun s => v s) + 0) / 2
    have n1 : (0 : ℝ) < n := by exact_mod_cast n0
    nlinarith

end XXZ
end

/-! ## The ground state for `Δ = cos γ` -/
noncomputable section
namespace XXZ
open Filter Topology Function Real MeasureTheory Set
open scoped ContDiff

lemma abs1 {γ : ℝ} (h : γ ∈ Ioo 0 π) : |π - γ| < π := abs_lt.2 ⟨by linarith [h.1, h.2], by linarith [h.1]⟩
lemma abs2 {γ : ℝ} (h : γ ∈ Ioo 0 π) : |π - 2 * γ| < π := abs_lt.2 ⟨by linarith [h.2], by linarith [h.1]⟩

lemma th_smooth {a : ℝ × ℝ → ℝ} {q} (ha : ContDiffAt ℝ ω a q) (h : |a q| < π) :
    ContDiffAt ℝ ω (fun q => th (a q) q.2) q := by
  simp only [th, tan_eq_sin_div_cos, tanh_eq_sinh_div_cosh]
  --> ⊢ ContDiffAt ℝ ω (fun q => arctan (sin (a q / 2) / cos (a q / 2) * (sinh (q.2 / 2) / cosh (q.2 / 2)))) q
  have a := ha.div_const 2
  --> ha : ContDiffAt ℝ ω a✝ q;  h : |a✝ q| < π;  a : ContDiffAt ℝ ω (fun x => a✝ x / 2) q
  --> ⊢ ContDiffAt ℝ ω (fun q => arctan (sin (a✝ q / 2) / cos (a✝ q / 2) * (sinh (q.2 / 2) / cosh (q.2 / 2)))) q
  have b : ContDiffAt ℝ ω (fun q : ℝ × ℝ => q.2 / 2) q := by fun_prop
  exact contDiff_arctan.comp_contDiffAt q ((a.sin.div a.cos (cos_half_pos h).ne').mul (b.sinh.div b.cosh (cosh_pos _).ne'))

def gl : Family where
  D := Ioo 0 π
  t _ := 1
  d := cos
  p γ := th (π - γ)
  θ γ := th (π - 2 * γ)
  K1 γ := k0 (π - γ)
  K2 γ := k0 (π - 2 * γ)
  ct := continuous_const
  cd := continuous_cos
  ap q h := th_smooth (by fun_prop) (abs1 h)
  aθ q h := th_smooth (by fun_prop) (abs2 h)
  dp _ h := th_deriv (abs1 h)
  dθ _ h := th_deriv (abs2 h)
  odd _ := th_odd _
  coll γ h x y := by
    --> ⊢ 1 * cos (th (π - γ) x + th (π - γ) y) * sin (th (π - 2 * γ) (x - y)) + cos γ * sin (th (π - 2 * γ) (x - y) - (th (π - γ) x - th (π - γ) y)) = 0
    have key : ∀ P Q T : ℝ, T * (1 - P * Q + cos γ * (1 + P * Q)) = cos γ * (P - Q) →
        1 * cos (arctan P + arctan Q) * sin (arctan T) + cos γ * sin (arctan T - (arctan P - arctan Q)) = 0 := by
      intro P Q T e
      --> P Q T : ℝ;  e : T * (1 - P * Q + cos γ * (1 + P * Q)) = cos γ * (P - Q)
      have : ∀ x, sin (arctan x) = x * cos (arctan x) := fun x => by rw [sin_arctan, cos_arctan]; /-> ⊢ x / √(1 + x ^ 2) = x * (1 / √(1 + x ^ 2)) -/ ring
      simp only [cos_add, sin_sub, cos_sub, this]
      --> ⊢ 1 * (cos (arctan P) * cos (arctan Q) - P * cos (arctan P) * (Q * cos (arctan Q))) * (T * cos (arctan T)) + cos γ * (T * cos (arctan T) * (cos (arctan P) * cos (arctan Q) + P * cos (arctan P) * (Q * cos (arctan Q))) - cos (arctan T) * (P * cos (arctan P) * cos (arctan Q) - cos (arctan P) * (Q * cos (arctan Q)))) = 0
      linear_combination cos (arctan P) * cos (arctan Q) * cos (arctan T) * e
    refine key _ _ _ ?_
    --> ⊢ tan ((π - 2 * γ) / 2) * tanh ((x - y) / 2) * (1 - tan ((π - γ) / 2) * tanh (x / 2) * (tan ((π - γ) / 2) * tanh (y / 2)) + cos γ * (1 + tan ((π - γ) / 2) * tanh (x / 2) * (tan ((π - γ) / 2) * tanh (y / 2)))) = cos γ * (tan ((π - γ) / 2) * tanh (x / 2) - tan ((π - γ) / 2) * tanh (y / 2))
    obtain ⟨g, rfl⟩ : ∃ g, γ = 2 * g := ⟨γ / 2, by ring⟩
    --> ⊢ tan ((π - 2 * (2 * g)) / 2) * tanh ((x - y) / 2) * (1 - tan ((π - 2 * g) / 2) * tanh (x / 2) * (tan ((π - 2 * g) / 2) * tanh (y / 2)) + cos (2 * g) * (1 + tan ((π - 2 * g) / 2) * tanh (x / 2) * (tan ((π - 2 * g) / 2) * tanh (y / 2)))) = cos (2 * g) * (tan ((π - 2 * g) / 2) * tanh (x / 2) - tan ((π - 2 * g) / 2) * tanh (y / 2))
    have s0 : 0 < sin g := sin_pos_of_pos_of_lt_pi (by linarith [h.1]) (by linarith [h.1, h.2])
    have c0 : 0 < cos g := cos_pos_of_mem_Ioo ⟨by linarith [h.1, h.2], by linarith [h.2]⟩
    rw [show (π - 2 * (2 * g)) / 2 = π / 2 - 2 * g by ring, show (π - 2 * g) / 2 = π / 2 - g by ring, sub_div]
    --> ⊢ tan (π / 2 - 2 * g) * tanh (x / 2 - y / 2) * (1 - tan (π / 2 - g) * tanh (x / 2) * (tan (π / 2 - g) * tanh (y / 2)) + cos (2 * g) * (1 + tan (π / 2 - g) * tanh (x / 2) * (tan (π / 2 - g) * tanh (y / 2)))) = cos (2 * g) * (tan (π / 2 - g) * tanh (x / 2) - tan (π / 2 - g) * tanh (y / 2))
    generalize x / 2 = x; generalize y / 2 = y
    --> ⊢ tan (π / 2 - 2 * g) * tanh (x - y) * (1 - tan (π / 2 - g) * tanh x * (tan (π / 2 - g) * tanh y) + cos (2 * g) * (1 + tan (π / 2 - g) * tanh x * (tan (π / 2 - g) * tanh y))) = cos (2 * g) * (tan (π / 2 - g) * tanh x - tan (π / 2 - g) * tanh y)
    have := cosh_pos x; have := cosh_pos y; have := cosh_pos (x - y)
    --> this✝¹ : 0 < cosh x;  this✝ : 0 < cosh y;  this : 0 < cosh (x - y)
    simp only [tan_eq_sin_div_cos, tanh_eq_sinh_div_cosh, sin_pi_div_two_sub, cos_pi_div_two_sub, sin_two_mul]
    --> ⊢ cos (2 * g) / (2 * sin g * cos g) * (sinh (x - y) / cosh (x - y)) * (1 - cos g / sin g * (sinh x / cosh x) * (cos g / sin g * (sinh y / cosh y)) + cos (2 * g) * (1 + cos g / sin g * (sinh x / cosh x) * (cos g / sin g * (sinh y / cosh y)))) = cos (2 * g) * (cos g / sin g * (sinh x / cosh x) - cos g / sin g * (sinh y / cosh y))
    field_simp
    --> ⊢ cos (2 * g) * sinh (x - y) * (sin g ^ 2 * cosh x * cosh y - cos g ^ 2 * sinh x * sinh y + cos (2 * g) * (sin g ^ 2 * cosh x * cosh y + cos g ^ 2 * sinh x * sinh y)) = 2 * cos (2 * g) * sin g ^ 2 * cos g ^ 2 * cosh (x - y) * (sinh x * cosh y - cosh x * sinh y)
    simp only [sinh_sub, cosh_sub, cos_two_mul, sin_sq]; /-> ⊢ (2 * cos g ^ 2 - 1) * (sinh x * cosh y - cosh x * sinh y) * ((1 - cos g ^ 2) * cosh x * cosh y - cos g ^ 2 * sinh x * sinh y + (2 * cos g ^ 2 - 1) * ((1 - cos g ^ 2) * cosh x * cosh y + cos g ^ 2 * sinh x * sinh y)) = 2 * (2 * cos g ^ 2 - 1) * (1 - cos g ^ 2) * cos g ^ 2 * (cosh x * cosh y - sinh x * sinh y) * (sinh x * cosh y - cosh x * sinh y) -/ ring

variable {M : ℕ} [NeZero M] {q : Pt M} {γ : ℝ}

/-- The number of roots to the left of `y`, less the counting function. -/
def sig (q : Pt M) (y : ℝ) : ℝ := ∑ l, step (y - q.2 l) + M / 2 - gl.z q y

lemma k0_step' {a : ℝ} (h : |a| < π) (y) : conv (k0 a) step y = th a y / π := by
  have : scale 1 (k0 a) = k0 a := by funext x; /-> x : ℝ  ⊢ scale 1 (k0 a) x = k0 a x -/ simp [scale]
  simpa [this] using (k0_step h one_pos).2 y

lemma sig_eq (h : q.1 ∈ Ioo 0 π) (y) : sig q y =
    ∑ l, (step (y - q.2 l) + conv (k0 (π - 2 * q.1)) step (y - q.2 l)) - 2 * M * conv (k0 (π - q.1)) step y := by
  simp only [sig, Family.z, gl, k0_step' (abs1 h), k0_step' (abs2 h), Finset.sum_add_distrib, ← Finset.sum_div]; /-> ⊢ ∑ l, step (y - q.2 l) + ↑M / 2 - ((2 * ↑M * th (π - q.1) y - ∑ l, th (π - 2 * q.1) (y - q.2 l)) / π + ↑M / 2) = ∑ l, step (y - q.2 l) + (∑ i, th (π - 2 * q.1) (y - q.2 i)) / π - 2 * ↑M * (th (π - q.1) y / π) -/ ring

lemma th_bdd {a : ℝ} (h : |a| < π) : Bdd (conv (k0 a) step) := step_bdd.conv (k0_int h) (k0_cont h)

lemma sig_bdd (h : q.1 ∈ Ioo 0 π) : Bdd (sig q) := by
  obtain ⟨m0, C0, h0⟩ := step_bdd
  --> m0 : Measurable step;  C0 : ℝ;  h0 : ∀ (x : ℝ), |step x| ≤ C0
  obtain ⟨m1, C1, h1⟩ := th_bdd (abs1 h)
  --> m1 : Measurable (conv (k0 (π - q.1)) step);  C1 : ℝ
  --> h1 : ∀ (x : ℝ), |conv (k0 (π - q.1)) step x| ≤ C1
  obtain ⟨m2, C2, h2⟩ := th_bdd (abs2 h)
  --> m2 : Measurable (conv (k0 (π - 2 * q.1)) step);  C2 : ℝ
  --> h2 : ∀ (x : ℝ), |conv (k0 (π - 2 * q.1)) step x| ≤ C2
  rw [funext (sig_eq h)]
  --> ⊢ Bdd fun x => ∑ l, (step (x - q.2 l) + conv (k0 (π - 2 * q.1)) step (x - q.2 l)) - 2 * ↑M * conv (k0 (π - q.1)) step x
  refine ⟨by fun_prop, ∑ l : Fin M, (C0 + C2) + |2 * (M : ℝ)| * C1, fun y => (abs_sub _ _).trans (add_le_add ?_ ?_)⟩
  --> y : ℝ  ⊢ |∑ l, (step (y - q.2 l) + conv (k0 (π - 2 * q.1)) step (y - q.2 l))| ≤ ∑ l, (C0 + C2)
  · exact (Finset.abs_sum_le_sum_abs _ _).trans (Finset.sum_le_sum fun l _ => (abs_add_le _ _).trans (add_le_add (h0 _) (h2 _)))
  --> y : ℝ  ⊢ |2 * ↑M * conv (k0 (π - q.1)) step y| ≤ |2 * ↑M| * C1
  · rw [abs_mul]; gcongr; /-> ⊢ |conv (k0 (π - q.1)) step y| ≤ C1 -/ exact h1 _

lemma conv_sub {k k' g} (h : Integrable k) (h' : Integrable k') (hg : Bdd g) (y) :
    conv (k - k') g y = conv k g y - conv k' g y := by
  simp only [conv, Pi.sub_apply, sub_mul]; /-> ⊢ ∫ (u : ℝ), k u * g (y - u) - k' u * g (y - u) = (∫ (u : ℝ), k u * g (y - u)) - ∫ (u : ℝ), k' u * g (y - u) -/ exact integral_sub (conv_int h hg y) (conv_int h' hg y)

lemma conv_sig (h : q.1 ∈ Ioo 0 π) {k k'} (hk : Integrable k) (hk' : Integrable k')
    (e : conv k (k0 (π - 2 * q.1)) = k' - k) (y) :
    conv k (sig q) y = ∑ l, conv k' step (y - q.2 l) - 2 * M * conv (conv k (k0 (π - q.1))) step y := by
  have i : ∀ y, Integrable fun u => k u * step (y - u) + k u * conv (k0 (π - 2 * q.1)) step (y - u) := fun y =>
    (conv_int hk step_bdd y).add (conv_int hk (th_bdd (abs2 h)) y)
  have : ∀ y, conv k' step y = ∫ u, (k u * step (y - u) + k u * conv (k0 (π - 2 * q.1)) step (y - u)) := fun y => by
    --> ⊢ conv k' step y = ∫ (u : ℝ), k u * step (y - u) + k u * conv (k0 (π - 2 * q.1)) step (y - u)
    rw [integral_add (conv_int hk step_bdd y) (conv_int hk (th_bdd (abs2 h)) y), ← conv, ← conv,
      conv_assoc hk (k0_int (abs2 h)) step_bdd, e, conv_sub hk' hk step_bdd]; /-> ⊢ conv k' step y = conv k step y + (conv k' step y - conv k step y) -/ ring
  simp only [this]
  --> ⊢ conv k (sig q) y = (∑ x, ∫ (u : ℝ), k u * step (y - q.2 x - u) + k u * conv (k0 (π - 2 * q.1)) step (y - q.2 x - u)) - …
  rw [← conv_assoc hk (k0_int (abs1 h)) step_bdd, conv, conv, ← integral_const_mul, ← integral_finsetSum _ fun _ _ => i _,
    ← integral_sub (integrable_finsetSum _ fun _ _ => i _) ((conv_int hk (th_bdd (abs1 h)) y).const_mul _)]
  --> ⊢ ∫ (u : ℝ), k u * sig q (y - u) = ∫ (a : ℝ), ∑ i, (k a * step (y - q.2 i - a) + k a * conv (k0 (π - 2 * q.1)) step (y - q.2 i - a)) - 2 * ↑M * (k a * conv (k0 (π - q.1)) step (y - a)) ∂volume
  congr; funext u
  --> u : ℝ
  --> ⊢ k u * sig q (y - u) = ∑ i, (k u * step (y - q.2 i - u) + k u * conv (k0 (π - 2 * q.1)) step (y - q.2 i - u)) - 2 * ↑M * (k u * conv (k0 (π - q.1)) step (y - u))
  simp only [sig_eq h, sub_right_comm y u, ← mul_add, ← Finset.mul_sum]; /-> ⊢ k u * (∑ x, (step (y - q.2 x - u) + conv (k0 (π - 2 * q.1)) step (y - q.2 x - u)) - 2 * ↑M * conv (k0 (π - q.1)) step (y - u)) = k u * ∑ i, (step (y - q.2 i - u) + …) - … -/ ring

/-- Hulthén's density of roots. -/
def rho (γ : ℝ) := scale (π / (2 * γ)) (k0 (π / 2))
lemma abs0 : |π / 2| < π := by rw [abs_of_pos (by positivity)]; /-> ⊢ π / 2 < π -/ linarith [pi_pos]

lemma rho_eq (h : 0 < γ) (x) : rho γ x = 1 / (4 * γ) / cosh (π / (2 * γ) * x) := by
  simp only [rho, scale, k0, sin_pi_div_two, cos_pi_div_two, add_zero]; field_simp; /-> ⊢ 4 = 2 ^ 2 -/ ring

lemma rho_ft (h : 0 < γ) : HasFT (rho γ) fun w => 1 / (2 * cosh (γ * w)) :=
  ((k0_ft abs0).scale (by positivity)).congr fun w hw => by
    --> ⊢ sinh (π / 2 * (w / (π / (2 * γ)))) / sinh (π * (w / (π / (2 * γ)))) = 1 / (2 * cosh (γ * w))
    rw [show π / 2 * (w / (π / (2 * γ))) = γ * w by field_simp, show π * (w / (π / (2 * γ))) = 2 * (γ * w) by field_simp, sinh_two_mul]
    --> ⊢ sinh (γ * w) / (2 * sinh (γ * w) * cosh (γ * w)) = 1 / (2 * cosh (γ * w))
    have : sinh (γ * w) ≠ 0 := by simp [hw, h.ne']
    field_simp

lemma rho_lip (h : 0 < γ) {σ S} (b : Bdd σ) (hS : ∀ x, |σ x| ≤ S) (x y) :
    |conv (rho γ) σ x - conv (rho γ) σ y| ≤ S / (2 * γ) * |x - y| := by
  wlog xy : x ≤ y
  --> this : ∀ {γ : ℝ}, 0 < γ → ∀ {σ : ℝ → ℝ} {S : ℝ}, Bdd σ → (∀ (x : ℝ), |σ x| ≤ S) → ∀ (x y : ℝ), x ≤ y → |conv (rho γ) σ x - conv (rho γ) σ y| ≤ S / (2 * γ) * |x - y|
  --> xy : ¬x ≤ y
  · rw [abs_sub_comm, abs_sub_comm x]; /-> ⊢ |conv (rho γ) σ y - conv (rho γ) σ x| ≤ S / (2 * γ) * |y - x| -/ exact this h b hS y x (le_of_not_ge xy)
  --> xy : x ≤ y
  obtain ⟨m, e, rfl, rfl⟩ : ∃ m e, x = m - e ∧ y = m - -e := ⟨(x + y) / 2, (y - x) / 2, by ring, by ring⟩
  --> ⊢ |conv (rho γ) σ (m - e) - conv (rho γ) σ (m - -e)| ≤ S / (2 * γ) * |m - e - (m - -e)|
  have e0 : 0 ≤ e := by linarith
  have r := rho_ft h
  --> r : HasFT (rho γ) fun w => 1 / (2 * cosh (γ * w))
  have sh : ∀ e, conv (rho γ) σ (m - e) = conv (fun u => rho γ (u - e)) σ m := fun e => by
    --> xy : m - e✝ ≤ m - -e✝;  e0 : 0 ≤ e✝  ⊢ conv (rho γ) σ (m - e) = conv (fun u => rho γ (u - e)) σ m
    rw [conv, ← integral_sub_right_eq_self _ e]; /-> ⊢ ∫ (x : ℝ), rho γ (x - e) * σ (m - e - (x - e)) ∂volume = conv (fun u => rho γ (u - e)) σ m -/ simp [conv]
  have i := (r.int.comp_sub_right e).sub (r.int.comp_sub_right (-e))
  --> i : Integrable ((fun t => rho γ (t - e)) - fun t => rho γ (t - -e)) volume
  rw [sh, sh, ← conv_sub (r.int.comp_sub_right _) (r.int.comp_sub_right _) b]
  --> ⊢ |conv ((fun t => rho γ (t - e)) - fun t => rho γ (t - -e)) σ m| ≤ S / (2 * γ) * |m - e - (m - -e)|
  refine (conv_le i hS m).trans ?_
  --> ⊢ (∫ (u : ℝ), |((fun t => rho γ (t - e)) - fun t => rho γ (t - -e)) u|) * S ≤ S / (2 * γ) * |m - e - (m - -e)|
  have pos : ∀ u ≥ 0, 0 ≤ rho γ (u - e) - rho γ (u - -e) := fun u hu => by
    --> u : ℝ;  hu : u ≥ 0  ⊢ 0 ≤ rho γ (u - e) - rho γ (u - -e)
    rw [sub_nonneg, rho_eq h, rho_eq h]
    --> ⊢ 1 / (4 * γ) / cosh (π / (2 * γ) * (u - -e)) ≤ 1 / (4 * γ) / cosh (π / (2 * γ) * (u - e))
    refine div_le_div_of_nonneg_left (by positivity) (cosh_pos _) (cosh_le_cosh.2 ?_)
    --> ⊢ |π / (2 * γ) * (u - e)| ≤ |π / (2 * γ) * (u - -e)|
    rw [abs_mul, abs_mul]; /-> ⊢ |π / (2 * γ)| * |u - e| ≤ |π / (2 * γ)| * |u - -e| -/ exact mul_le_mul_of_nonneg_left (abs_le_abs (by linarith) (by linarith)) (abs_nonneg _)
  have ev : ∀ u, |rho γ (u - e) - rho γ (u - -e)| = rho γ (|u| - e) - rho γ (|u| - -e) := fun u => by
    --> u : ℝ  ⊢ |rho γ (u - e) - rho γ (u - -e)| = rho γ (|u| - e) - rho γ (|u| - -e)
    rw [← abs_of_nonneg (pos _ (abs_nonneg u))]
    --> ⊢ |rho γ (u - e) - rho γ (u - -e)| = |rho γ (|u| - e) - rho γ (|u| - -e)|
    have : ∀ u e, rho γ (-u - e) = rho γ (u - -e) := fun u e => by
      --> xy : m - e✝ ≤ m - -e✝;  e0 : 0 ≤ e✝
      --> i : Integrable ((fun t => rho γ (t - e✝)) - fun t => rho γ (t - -e✝)) volume
      --> pos : ∀ u ≥ 0, 0 ≤ rho γ (u - e✝) - rho γ (u - -e✝)  ⊢ rho γ (-u - e) = rho γ (u - -e)
      rw [rho_eq h, rho_eq h, ← cosh_neg]; /-> ⊢ 1 / (4 * γ) / cosh (-(π / (2 * γ) * (-u - e))) = 1 / (4 * γ) / cosh (π / (2 * γ) * (u - -e)) -/ ring_nf
    rcases abs_choice u with a | a <;> rw [a]
    --> a : |u| = -u  ⊢ |rho γ (u - e) - rho γ (u - -e)| = |rho γ (-u - e) - rho γ (-u - -e)|
    rw [this, this, neg_neg, abs_sub_comm]
  have d := conv_step_deriv r.int r.cont
  --> d : ∀ (y : ℝ), HasDerivAt (conv (rho γ) step) (rho γ y) y
  have lim : Tendsto (conv (rho γ) step) atTop (𝓝 (π / 2 / 2 / π)) := by
    have c : 0 < π / (2 * γ) := by positivity
    rw [rho, funext (k0_step abs0 c).2]
    --> ⊢ Tendsto (fun x => th (π / 2) (π / (2 * γ) * x) / π) atTop (𝓝 (π / 2 / 2 / π))
    exact ((th_top abs0).comp (tendsto_id.const_mul_atTop c)).div_const π
  simp only [Pi.sub_apply, ev]
  --> ⊢ (∫ (u : ℝ), rho γ (|u| - e) - rho γ (|u| - -e)) * S ≤ S / (2 * γ) * |m - e - (m - -e)|
  rw [integral_comp_abs (f := fun u => rho γ (u - e) - rho γ (u - -e)), integral_Ioi_of_hasDerivAt_of_tendsto'
    (fun u _ => ((d _).comp_sub_const u e).sub ((d _).comp_sub_const u (-e))) i.integrableOn
    ((lim.comp (tendsto_atTop_add_const_right _ (-e) tendsto_id)).sub (lim.comp (tendsto_atTop_add_const_right _ (- -e) tendsto_id)))]
  --> ⊢ 2 * (π / 2 / 2 / π - π / 2 / 2 / π - ((fun x => conv (rho γ) step (x - e)) - fun x => conv (rho γ) step (x - -e)) 0) * S ≤ S / (2 * γ) * |m - e - (m - -e)|
  have mv := image_sub_le_mul_sub_of_deriv_le (fun x => (d x).differentiableAt) (C := 1 / (4 * γ)) (fun x => by
    --> ⊢ deriv (conv (rho γ) step) x ≤ 1 / (4 * γ)
    rw [(d x).deriv, rho_eq h]; exact div_le_self (by positivity) (one_le_cosh _)) (x := 0 - e) (y := 0 - -e) (by linarith)
  --> mv : conv (rho γ) step (0 - -e) - conv (rho γ) step (0 - e) ≤ 1 / (4 * γ) * (0 - -e - (0 - e))
  have := mul_le_mul_of_nonneg_right mv ((abs_nonneg _).trans (hS 0))
  --> this : (conv (rho γ) step (0 - -e) - conv (rho γ) step (0 - e)) * S ≤ 1 / (4 * γ) * (0 - -e - (0 - e)) * S
  rw [abs_of_nonpos (by linarith), Pi.sub_apply]
  --> ⊢ 2 * (π / 2 / 2 / π - π / 2 / 2 / π - (conv (rho γ) step (0 - e) - conv (rho γ) step (0 - -e))) * S ≤ S / (2 * γ) * -(m - e - (m - -e))
  linear_combination 2 * this

lemma deriv_le {f : ℝ → ℝ} {f' y C} (d : HasDerivAt f f' y) (C0 : 0 ≤ C) (h : ∀ x, |f x - f y| ≤ C * |x - y|) : |f'| ≤ C :=
  d.le_of_lip' C0 (.of_forall h)

lemma sinh_three (γ w : ℝ) : sinh ((π - 2 * γ) * w) = 2 * cosh (γ * w) * sinh ((π - γ) * w) - sinh (π * w) := by
  rw [show (π - 2 * γ) * w = (π - γ) * w - γ * w by ring, show π * w = (π - γ) * w + γ * w by ring, sinh_sub, sinh_add]; /-> ⊢ sinh ((π - γ) * w) * cosh (γ * w) - cosh ((π - γ) * w) * sinh (γ * w) = … - (sinh ((π - γ) * w) * cosh (γ * w) + cosh ((π - γ) * w) * sinh (γ * w)) -/ ring

/-- The integrand of Yang and Yang's formula. -/
def yy (γ w : ℝ) : ℝ := sinh ((π - γ) * w) / sinh (π * w) / cosh (γ * w)

lemma yy_int (h : γ ∈ Ioo 0 π) : Integrable (yy γ) :=
  (ratio_int (a := π - γ) (b := π) (by linarith [h.2]) (by linarith [h.1])).mul_bdd (c := 1) (Measurable.aestronglyMeasurable (by fun_prop))
    (.of_forall fun w => by rw [norm_of_nonneg (by positivity)]; /-> ⊢ (cosh (γ * w))⁻¹ ≤ 1 -/ exact inv_le_one_of_one_le₀ (one_le_cosh _))

lemma energy_close (h : q.1 ∈ Ioo 0 π) {S} (hS : ∀ x, |sig q x| ≤ S) :
    |(gl.par q).2.2 - M * (2 * sin q.1 * ∫ w, yy q.1 w)| ≤ |4 * π * sin q.1| * (S / (2 * q.1)) := by
  have r := rho_ft h.1
  --> r : HasFT (rho q.1) fun w => 1 / (2 * cosh (q.1 * w))
  have f1 := k0_ft (abs1 h)
  --> f1 : HasFT (k0 (π - q.1)) fun w => sinh ((π - q.1) * w) / sinh (π * w)
  have e := conv_sig h r.int f1.int ((r.conv (k0_ft (abs2 h))).unique (f1.sub r) fun w hw => by
    --> w : ℝ;  hw : w ≠ 0
    --> ⊢ 1 / (2 * cosh (q.1 * w)) * (sinh ((π - 2 * q.1) * w) / sinh (π * w)) = sinh ((π - q.1) * w) / sinh (π * w) - 1 / (2 * cosh (q.1 * w))
    have : sinh (π * w) ≠ 0 := by simp [hw]
    have := cosh_pos (q.1 * w)
    --> this : 0 < cosh (q.1 * w)
    rw [sinh_three]; generalize sinh (π * w) = a at *; /-> a : ℝ;  this : a ≠ 0  ⊢ 1 / (2 * cosh (q.1 * w)) * ((2 * cosh (q.1 * w) * sinh ((π - q.1) * w) - a) / a) = sinh ((π - q.1) * w) / a - 1 / (2 * cosh (q.1 * w)) -/ field_simp)
  --> e : ∀ (y : ℝ), conv (rho q.1) (sig q) y = ∑ l, conv (k0 (π - q.1)) step (y - q.2 l) - 2 * ↑M * conv (conv (rho q.1) (k0 (π - q.1))) step y
  have c := (r.conv f1).congr (g' := fun w => yy q.1 w / 2) fun w _ => by unfold yy; /-> w : ℝ;  x✝ : w ≠ 0  ⊢ 1 / (2 * cosh (q.1 * w)) * (sinh ((π - q.1) * w) / sinh (π * w)) = sinh ((π - q.1) * w) / sinh (π * w) / cosh (q.1 * w) / 2 -/ ring
  --> c : HasFT (conv (rho q.1) (k0 (π - q.1))) fun w => yy q.1 w / 2
  have d := (HasDerivAt.fun_sum (u := Finset.univ) fun l _ => (conv_step_deriv f1.int f1.cont _).comp_sub_const 0 (q.2 l)).fun_sub
    ((conv_step_deriv c.int c.cont 0).const_mul (2 * M : ℝ))
  --> d : HasDerivAt (fun i => ∑ i_1, conv (k0 (π - q.1)) step (i - q.2 i_1) - 2 * ↑M * conv (conv (rho q.1) (k0 (π - q.1))) step i) (∑ i, k0 (π - q.1) (0 - q.2 i) - 2 * ↑M * conv (rho q.1) (k0 (π - q.1)) 0) 0
  simp only [← e] at d
  --> d : HasDerivAt (fun i => conv (rho q.1) (sig q) i) … 0
  have S0 := (abs_nonneg _).trans (hS 0)
  --> S0 : 0 ≤ S
  have g0 := h.1
  --> g0 : 0 < q.1
  refine le_trans (le_of_eq ?_) (mul_le_mul_of_nonneg_left
    (deriv_le d (by positivity) fun x => rho_lip h.1 (sig_bdd h) hS x 0) (abs_nonneg _))
  --> ⊢ … = |4 * π * sin q.1| * |∑ i, k0 (π - q.1) (0 - q.2 i) - 2 * ↑M * conv (rho q.1) (k0 (π - q.1)) 0|
  have en : ∀ x, 2 * 1 * cos (2 * th (π - q.1) x) + 2 * cos q.1 = 4 * π * sin q.1 * k0 (π - q.1) x := fun x => by
    --> x : ℝ  ⊢ 2 * 1 * cos (2 * th (π - q.1) x) + 2 * cos q.1 = 4 * π * sin q.1 * k0 (π - q.1) x
    have ha := abs1 h
    --> ha : |π - q.1| < π
    rw [← sin_pi_sub, ← neg_neg (cos q.1), ← cos_pi_sub]
    --> ⊢ 2 * 1 * cos (2 * th (π - q.1) x) + 2 * -cos (π - q.1) = 4 * π * sin (π - q.1) * k0 (π - q.1) x
    generalize π - q.1 = a at ha
    --> a : ℝ;  ha : |a| < π  ⊢ 2 * 1 * cos (2 * th a x) + 2 * -cos a = 4 * π * sin a * k0 a x
    have c := cos_half_pos ha
    --> c : 0 < cos (a / 2)
    obtain ⟨a, rfl⟩ : ∃ g, a = 2 * g := ⟨a / 2, by ring⟩
    --> ⊢ 2 * 1 * cos (2 * th (2 * a) x) + 2 * -cos (2 * a) = 4 * π * sin (2 * a) * k0 (2 * a) x
    obtain ⟨x, rfl⟩ : ∃ g, x = 2 * g := ⟨x / 2, by ring⟩
    --> ⊢ 2 * 1 * cos (2 * th (2 * a) (2 * x)) + 2 * -cos (2 * a) = 4 * π * sin (2 * a) * k0 (2 * a) (2 * x)
    have e : cosh (2 * x) + cos (2 * a) = 2 * (cos a ^ 2 * cosh x ^ 2 + sin a ^ 2 * sinh x ^ 2) := by
      rw [cos_two_mul, cosh_two_mul, sin_sq, cosh_sq]; /-> ⊢ sinh x ^ 2 + 1 + sinh x ^ 2 + (2 * cos a ^ 2 - 1) = 2 * (cos a ^ 2 * (sinh x ^ 2 + 1) + (1 - cos a ^ 2) * sinh x ^ 2) -/ ring
    rw [k0, e, cos_two_mul, th, cos_sq_arctan, cos_two_mul, sin_two_mul, tan_eq_sin_div_cos, tanh_eq_sinh_div_cosh]
    --> ⊢ 2 * 1 * (2 * (1 / (1 + (sin (2 * a / 2) / cos (2 * a / 2) * (sinh (2 * x / 2) / cosh (2 * x / 2))) ^ 2)) - 1) + 2 * -(2 * cos a ^ 2 - 1) = 4 * π * (2 * sin a * cos a) * (2 * sin a * cos a / (2 * π) / (2 * (cos a ^ 2 * cosh x ^ 2 + sin a ^ 2 * sinh x ^ 2)))
    simp only [mul_div_cancel_left₀ _ (two_ne_zero (α := ℝ))] at c ⊢
    --> c : 0 < cos a
    --> ⊢ 2 * 1 * (2 * (1 / (1 + (sin a / cos a * (sinh x / cosh x)) ^ 2)) - 1) + 2 * -(2 * cos a ^ 2 - 1) = …
    have := cosh_pos x
    --> this : 0 < cosh x
    field_simp
    --> ⊢ 2 * (2 * cos a ^ 2 * cosh x ^ 2 - … + -((cos a ^ 2 * cosh x ^ 2 + sin a ^ 2 * sinh x ^ 2) * (2 * cos a ^ 2 - 1))) = sin a ^ 2 * cos a ^ 2 * 4
    rw [sin_sq, cosh_sq]; /-> ⊢ 2 * (2 * cos a ^ 2 * (sinh x ^ 2 + 1) - (cos a ^ 2 * (sinh x ^ 2 + 1) + (1 - cos a ^ 2) * sinh x ^ 2) + -((cos a ^ 2 * (sinh x ^ 2 + 1) + (1 - cos a ^ 2) * sinh x ^ 2) * (2 * cos a ^ 2 - 1))) = (1 - cos a ^ 2) * cos a ^ 2 * 4 -/ ring
  rw [← abs_mul, c.inv ((yy_int h).div_const 2)]
  --> ⊢ … = |4 * π * sin q.1 * (∑ i, k0 (π - q.1) (0 - q.2 i) - 2 * ↑M * ((∫ (w : ℝ), yy q.1 w / 2 * cos (w * 0)) / (2 * π)))|
  simp only [Family.par, energy, gl, en, ← Finset.mul_sum, zero_sub, k0_even]
  --> ⊢ |4 * π * sin q.1 * ∑ i, k0 (π - q.1) (q.2 i) - …| = |4 * π * sin q.1 * (∑ i, k0 (π - q.1) (q.2 i) - …)|
  simp only [mul_zero, cos_zero, mul_one, integral_div]
  --> ⊢ … = |4 * π * sin q.1 * (∑ i, k0 (π - q.1) (q.2 i) - 2 * ↑M * ((∫ (w : ℝ), yy q.1 w) / 2 / (2 * π)))|
  congr 1; field_simp; /-> ⊢ sin q.1 * 2 * (4 * π * ∑ i, k0 (π - q.1) (q.2 i) - ↑M * 2 * ∫ (w : ℝ), yy q.1 w) = 4 * sin q.1 * ((π * ∑ i, k0 (π - q.1) (q.2 i)) * 2 - ↑M * ∫ (w : ℝ), yy q.1 w) -/ ring

/-- For `Δ > 0`, the counting function and its derivative are close to those of Hulthén's density. -/
lemma z_close (h : q.1 ∈ Ioo 0 π) (h2 : q.1 ≤ π / 2) {S} (hS : ∀ x, |sig q x| ≤ S) (y) :
    |2 * M * conv (rho q.1) step y + M / 2 - gl.z q y| ≤ S / 2 ∧ |2 * M * rho q.1 y - gl.z' q y| ≤ S / (2 * q.1) := by
  have g0 := h.1
  --> g0 : 0 < q.1
  have g1 : 0 < π - q.1 := by linarith [h.2]
  have g2 : 0 ≤ π - 2 * q.1 := by linarith
  have S0 := (abs_nonneg _).trans (hS 0)
  --> S0 : 0 ≤ S
  have r := rho_ft g0
  --> r : HasFT (rho q.1) fun w => 1 / (2 * cosh (q.1 * w))
  have f1 := k0_ft (abs1 h)
  --> f1 : HasFT (k0 (π - q.1)) fun w => sinh ((π - q.1) * w) / sinh (π * w)
  have f2 := k0_ft (abs2 h)
  --> f2 : HasFT (k0 (π - 2 * q.1)) fun w => sinh ((π - 2 * q.1) * w) / sinh (π * w)
  have mass : ∀ {a c : ℝ}, |a| < π → 0 ≤ a → 0 < c → ∫ x, |scale c (k0 a) x| = a / π := fun ha a0 c0 => by
    --> ha : |a✝| < π;  a0 : 0 ≤ a✝;  c0 : 0 < c✝  ⊢ ∫ (x : ℝ), |scale c✝ (k0 a✝) x| = a✝ / π
    rw [← (k0_step ha c0).1]; congr; funext x; /-> x : ℝ  ⊢ |scale c✝ (k0 a✝) x| = scale c✝ (k0 a✝) x -/ exact abs_of_nonneg (mul_nonneg c0.le (k0_nonneg ha a0 _))
  obtain ⟨A, fA, A1⟩ : ∃ A, HasFT A (fun w => sinh ((π - 2 * q.1) * w) / sinh ((π - q.1) * w)) ∧ ∫ x, |A x| ≤ 1 := by
    have ha : |π * (π - 2 * q.1) / (π - q.1)| < π := by
      rw [abs_of_nonneg (by positivity), div_lt_iff₀ g1]; /-> ⊢ π * (π - 2 * q.1) < π * (π - q.1) -/ nlinarith
    have c0 : 0 < π / (π - q.1) := by positivity
    refine ⟨_, ((k0_ft ha).scale c0).congr fun w _ => by congr 2 <;> field_simp, ?_⟩
    --> ⊢ ∫ (x : ℝ), |scale (π / (π - q.1)) (k0 (π * (π - 2 * q.1) / (π - q.1))) x| ≤ 1
    rw [mass ha (by positivity) c0, div_le_one pi_pos]; /-> ⊢ π * (π - 2 * q.1) / (π - q.1) ≤ π -/ exact (abs_lt.1 ha).2.le
  have R := fA.conv r
  --> R : HasFT (conv A (rho q.1)) fun w => sinh ((π - 2 * q.1) * w) / sinh ((π - q.1) * w) * (1 / (2 * cosh (q.1 * w)))
  have nz : ∀ w : ℝ, w ≠ 0 → sinh (π * w) ≠ 0 ∧ sinh ((π - q.1) * w) ≠ 0 ∧ cosh (q.1 * w) ≠ 0 := fun w hw => by
    --> w : ℝ;  hw : w ≠ 0  ⊢ sinh (π * w) ≠ 0 ∧ sinh ((π - q.1) * w) ≠ 0 ∧ cosh (q.1 * w) ≠ 0
    simp [hw, g1.ne', (cosh_pos _).ne']
  have e : ∀ y, 2 * M * conv (rho q.1) step y + M / 2 - gl.z q y = conv A (conv (rho q.1) (sig q)) y := fun y => by
    --> ⊢ 2 * ↑M * conv (rho q.1) step y + ↑M / 2 - gl.z q y = conv A (conv (rho q.1) (sig q)) y
    rw [conv_assoc fA.int r.int (sig_bdd h), conv_sig h R.int f2.int ((R.conv f2).unique (f2.sub R) _),
      (R.conv f1).unique (f1.sub r), conv_sub f1.int r.int step_bdd]
    --> ⊢ … = ∑ l, conv (k0 (π - 2 * q.1)) step (y - q.2 l) - 2 * ↑M * (conv (k0 (π - q.1)) step y - conv (rho q.1) step y)
    · simp only [Family.z, gl, k0_step' (abs1 h), k0_step' (abs2 h), ← Finset.sum_div]; /-> ⊢ … - ((2 * ↑M * th (π - q.1) y - ∑ l, th (π - 2 * q.1) (y - q.2 l)) / π + ↑M / 2) = (∑ i, th (π - 2 * q.1) (y - q.2 i)) / π - 2 * ↑M * (th (π - q.1) y / π - conv (rho q.1) step y) -/ ring
    --> ⊢ ∀ (w : ℝ), w ≠ 0 → sinh ((π - 2 * q.1) * w) / sinh ((π - q.1) * w) * (1 / (2 * cosh (q.1 * w))) * (sinh ((π - q.1) * w) / sinh (π * w)) = sinh ((π - q.1) * w) / sinh (π * w) - 1 / (2 * cosh (q.1 * w))
    all_goals
      intro w hw
      obtain ⟨n1, n2, n3⟩ := nz w hw
      rw [sinh_three]
      generalize sinh (π * w) = a at *; generalize sinh ((π - q.1) * w) = b at *; generalize cosh (q.1 * w) = c at *
      field_simp
  have bA : ∀ {g C}, (∀ x, |g x| ≤ C) → ∀ y, |conv A g y| ≤ C := fun hC y =>
    (conv_le fA.int hC y).trans (mul_le_of_le_one_left ((abs_nonneg _).trans (hC 0)) A1)
  constructor
  --> ⊢ |2 * ↑M * conv (rho q.1) step y + ↑M / 2 - gl.z q y| ≤ S / 2
  · rw [e]
    --> ⊢ |conv A (conv (rho q.1) (sig q)) y| ≤ S / 2
    refine bA (fun x => (conv_le r.int hS x).trans_eq ?_) y
    --> x : ℝ  ⊢ (∫ (u : ℝ), |rho q.1 u|) * S = S / 2
    rw [rho, mass abs0 (by positivity) (by positivity)]; /-> ⊢ π / 2 / π * S = S / 2 -/ field_simp
  --> ⊢ |2 * ↑M * rho q.1 y - gl.z' q y| ≤ S / (2 * q.1)
  · refine deriv_le ((((conv_step_deriv r.int r.cont y).const_mul (2 * M : ℝ)).add_const (M / 2 : ℝ)).fun_sub
      (Family.dz (F := gl) h y)) (by positivity) fun x => ?_
    --> x : ℝ
    --> ⊢ |2 * ↑M * conv (rho q.1) step x + ↑M / 2 - gl.z q x - (2 * ↑M * conv (rho q.1) step y + ↑M / 2 - gl.z q y)| ≤ S / (2 * q.1) * |x - y|
    have b := (sig_bdd h).conv r.int r.cont
    --> b : Bdd (conv (rho q.1) (sig q))
    have := bA (g := fun u => conv (rho q.1) (sig q) (x + u) - conv (rho q.1) (sig q) (y + u)) (C := S / (2 * q.1) * |x - y|)
      (fun u => by simpa using rho_lip g0 (sig_bdd h) hS (x + u) (y + u)) 0
    --> this : |conv A (fun u => conv (rho q.1) (sig q) (x + u) - conv (rho q.1) (sig q) (y + u)) 0| ≤ S / (2 * q.1) * |x - y|
    rw [e, e, conv, conv, ← integral_sub (conv_int fA.int b x) (conv_int fA.int b y)]
    --> ⊢ |∫ (a : ℝ), A a * conv (rho q.1) (sig q) (x - a) - A a * conv (rho q.1) (sig q) (y - a)| ≤ S / (2 * q.1) * |x - y|
    rw [conv] at this
    --> this : |∫ (u : ℝ), A u * (conv (rho q.1) (sig q) (x + (0 - u)) - conv (rho q.1) (sig q) (y + (0 - u)))| ≤ S / (2 * q.1) * |x - y|
    simpa only [zero_sub, ← sub_eq_add_neg, mul_sub] using this

lemma Family.Tidy.count {F : Family} {δ} (t : F.Tidy δ q) (y) : ∃ n : ℕ, ∑ l, step (y - q.2 l) + M / 2 = n ∧
    (n = 0 ∨ n - F.z q y ≤ 1 / 2 + δ) ∧ (n = M ∨ F.z q y - n ≤ 1 / 2 + δ) := by
  have key := fun j => Tuple.lt_card_le_iff_apply_le_of_monotone (a := y) (j := j) t.1
  --> key : ∀ (j : Fin M), ↑j < {i | q.2 i ≤ y}.card ↔ q.2 j ≤ y
  have le := Finset.card_le_univ ({i | q.2 i ≤ y} : Finset (Fin M))
  --> le : {i | q.2 i ≤ y}.card ≤ Fintype.card (Fin M)
  refine ⟨Finset.card {i | q.2 i ≤ y}, by simp [step]; ring, ?_⟩
  --> ⊢ ({i | q.2 i ≤ y}.card = 0 ∨ ↑{i | q.2 i ≤ y}.card - F.z q y ≤ 1 / 2 + δ) ∧ ({i | q.2 i ≤ y}.card = M ∨ F.z q y - ↑{i | q.2 i ≤ y}.card ≤ 1 / 2 + δ)
  generalize Finset.card {i | q.2 i ≤ y} = n at key le
  --> n : ℕ;  key : ∀ (j : Fin M), ↑j < n ↔ q.2 j ≤ y;  le : n ≤ Fintype.card (Fin M)
  --> ⊢ (n = 0 ∨ ↑n - F.z q y ≤ 1 / 2 + δ) ∧ (n = M ∨ F.z q y - ↑n ≤ 1 / 2 + δ)
  rw [Fintype.card_fin] at le
  --> le : n ≤ M
  constructor
  --> ⊢ n = 0 ∨ ↑n - F.z q y ≤ 1 / 2 + δ
  · rcases n with _ | n
    --> key : ∀ (j : Fin M), ↑j < 0 ↔ q.2 j ≤ y;  le : 0 ≤ M  ⊢ 0 = 0 ∨ ↑0 - F.z q y ≤ 1 / 2 + δ
    · simp
    --> key : ∀ (j : Fin M), ↑j < n + 1 ↔ q.2 j ≤ y;  le : n + 1 ≤ M
    --> ⊢ n + 1 = 0 ∨ ↑(n + 1) - F.z q y ≤ 1 / 2 + δ
    have := (t.2 ⟨n, le⟩ _ (sub_nonneg.2 ((key ⟨n, le⟩).1 (by simp)))).2
    --> this : ↑↑⟨n, le⟩ + 1 / 2 - δ ≤ F.z q (q.2 ⟨n, le⟩ + (y - q.2 ⟨n, le⟩))
    rw [add_sub_cancel] at this
    --> this : ↑↑⟨n, le⟩ + 1 / 2 - δ ≤ F.z q y
    right; push_cast; /-> ⊢ ↑n + 1 - F.z q y ≤ 1 / 2 + δ -/ linarith
  --> ⊢ n = M ∨ F.z q y - ↑n ≤ 1 / 2 + δ
  · rcases le.eq_or_lt with e | lt
    --> e : n = M
    · exact .inl e
    --> lt : n < M
    have := (t.2 ⟨n, lt⟩ _ (sub_nonneg.2 (le_of_not_ge ((key ⟨n, lt⟩).not.1 (by simp))))).1
    --> this : F.z q (q.2 ⟨n, lt⟩ - (q.2 ⟨n, lt⟩ - y)) ≤ ↑↑⟨n, lt⟩ + 1 / 2 + δ
    rw [sub_sub_cancel] at this
    --> this : F.z q y ≤ ↑↑⟨n, lt⟩ + 1 / 2 + δ
    right; /-> ⊢ F.z q y - ↑n ≤ 1 / 2 + δ -/ linarith

lemma K1_pos (h : γ ∈ Ioo 0 π) (x) : 0 < k0 (π - γ) x := by
  have := den_pos (abs1 h) x
  --> this : 0 < cosh x + cos (π - γ)
  have := sin_pos_of_mem_Ioo h
  --> this : 0 < sin γ
  rw [k0, sin_pi_sub]; /-> ⊢ 0 < sin γ / (2 * π) / (cosh x + cos (π - γ)) -/ positivity

lemma K2_nonpos (h : γ ∈ Ioo 0 π) (h2 : π / 2 ≤ γ) (x) : k0 (π - 2 * γ) x ≤ 0 := by
  simpa only [k0_neg, neg_nonneg] using k0_nonneg (a := -(π - 2 * γ)) (by rw [abs_neg]; exact abs2 h) (by linarith) x

lemma z'_pos_of_ge (h : q.1 ∈ Ioo 0 π) (h2 : π / 2 ≤ q.1) (y) : 0 < gl.z' q y := by
  have := K1_pos h y
  --> this : 0 < k0 (π - q.1) y
  have := NeZero.pos M
  --> this : 0 < M
  exact sub_pos.2 ((Finset.sum_nonpos fun l _ => K2_nonpos h h2 _).trans_lt (by simp only [gl]; /-> ⊢ 0 < 2 * ↑M * k0 (π - q.1) y -/ positivity))

lemma sig_le (h : q.1 ∈ Ioo 0 π) {δ} (δ0 : 0 ≤ δ) (t : gl.Tidy δ q) (y) : |sig q y| ≤ 1 / 2 + δ := by
  have key : ∀ T ≥ 1 / 2 + δ, ∀ y, -T ≤ gl.z q y → gl.z q y ≤ M + T → |sig q y| ≤ T := fun T hT y a b => by
    --> T : ℝ;  hT : T ≥ 1 / 2 + δ;  a : -T ≤ gl.z q y;  b : gl.z q y ≤ ↑M + T  ⊢ |sig q y| ≤ T
    obtain ⟨n, e, h1, h2⟩ := t.count y
    --> n : ℕ;  e : ∑ l, step (y - q.2 l) + ↑M / 2 = ↑n;  h1 : n = 0 ∨ ↑n - gl.z q y ≤ 1 / 2 + δ
    --> h2 : n = M ∨ gl.z q y - ↑n ≤ 1 / 2 + δ
    rw [sig, e, abs_le]
    --> ⊢ -T ≤ ↑n - gl.z q y ∧ ↑n - gl.z q y ≤ T
    constructor
    --> ⊢ -T ≤ ↑n - gl.z q y
    · rcases h2 with h2 | h2
      --> h2 : n = M
      · rw [h2]; /-> ⊢ -T ≤ ↑M - gl.z q y -/ linarith
      --> h2 : gl.z q y - ↑n ≤ 1 / 2 + δ
      · linarith
    --> ⊢ ↑n - gl.z q y ≤ T
    · rcases h1 with rfl | h1
      --> e : ∑ l, step (y - q.2 l) + ↑M / 2 = ↑0;  h2 : 0 = M ∨ gl.z q y - ↑0 ≤ 1 / 2 + δ  ⊢ ↑0 - gl.z q y ≤ T
      · push_cast; /-> ⊢ 0 - gl.z q y ≤ T -/ linarith
      --> h1 : ↑n - gl.z q y ≤ 1 / 2 + δ
      · linarith
  rcases le_total q.1 (π / 2) with h2 | h2
  --> h2 : q.1 ≤ π / 2
  · obtain ⟨-, C, hC⟩ := sig_bdd h
    --> C : ℝ;  hC : ∀ (x : ℝ), |sig q x| ≤ C
    have hS : ∀ y, |sig q y| ≤ ⨆ y, |sig q y| := le_ciSup ⟨C, by rintro _ ⟨y, rfl⟩; /-> ⊢ (fun y => |sig q y|) y ≤ C -/ exact hC y⟩
    have : (⨆ y, |sig q y|) ≤ max (1 / 2 + δ) ((⨆ y, |sig q y|) / 2) := ciSup_le fun y => by
      --> ⊢ |sig q y| ≤ max (1 / 2 + δ) ((⨆ y, |sig q y|) / 2)
      have a := abs_le.1 (z_close h h2 hS y).1
      --> a : -((⨆ y, |sig q y|) / 2) ≤ 2 * ↑M * conv (rho q.1) step y + ↑M / 2 - gl.z q y ∧ 2 * ↑M * conv (rho q.1) step y + ↑M / 2 - gl.z q y ≤ (⨆ y, |sig q y|) / 2
      have b : |conv (rho q.1) step y| ≤ 1 / 4 := by
        have := h.1
        --> this : 0 < q.1
        rw [rho, (k0_step abs0 (by positivity)).2, th, show π / 2 / 2 = π / 4 by ring, tan_pi_div_four, one_mul]
        --> ⊢ |arctan (tanh (π / (2 * q.1) * y / 2)) / π| ≤ 1 / 4
        generalize π / (2 * q.1) * y / 2 = x
        --> x : ℝ  ⊢ |arctan (tanh x) / π| ≤ 1 / 4
        have a1 := arctan_strictMono (tanh_lt_one x)
        --> a1 : arctan (tanh x) < arctan 1
        have a2 := arctan_strictMono (neg_one_lt_tanh x)
        --> a2 : arctan (-1) < arctan (tanh x)
        rw [arctan_neg] at a2; rw [arctan_one] at a1 a2
        --> a1 : arctan (tanh x) < π / 4;  a2 : -(π / 4) < arctan (tanh x)
        rw [abs_le, le_div_iff₀ pi_pos, div_le_iff₀ pi_pos]; /-> ⊢ -(1 / 4) * π ≤ arctan (tanh x) ∧ arctan (tanh x) ≤ 1 / 4 * π -/ constructor <;> linarith
      have := le_max_right (1 / 2 + δ) ((⨆ y, |sig q y|) / 2)
      --> this : (⨆ y, |sig q y|) / 2 ≤ max (1 / 2 + δ) ((⨆ y, |sig q y|) / 2)
      have M0 : (0 : ℝ) ≤ M := Nat.cast_nonneg _
      refine key _ (le_max_left _ _) y ?_ ?_ <;> nlinarith [abs_le.1 b]
    rcases le_max_iff.1 this with e | e <;> linarith [hS y]
  --> h2 : π / 2 ≤ q.1
  · have m := (strictMono_of_hasDerivAt_pos (Family.dz (F := gl) h) (z'_pos_of_ge h h2)).monotone
    --> m : Monotone (gl.z q)
    refine key _ le_rfl y (le_trans ?_ (m.le_of_tendsto (((((th_bot (abs1 h)).const_mul _).sub (tendsto_finsetSum _ fun l _ =>
      (th_bot (abs2 h)).comp (tendsto_atBot_add_const_right _ (-q.2 l) tendsto_id))).div_const _).add_const _) y))
      ((m.ge_of_tendsto (((((th_top (abs1 h)).const_mul _).sub (tendsto_finsetSum _ fun l _ =>
      (th_top (abs2 h)).comp (tendsto_atTop_add_const_right _ (-q.2 l) tendsto_id))).div_const _).add_const _) y).trans ?_)
    --> ⊢ -(1 / 2 + δ) ≤ (2 * ↑M * -((π - q.1) / 2) - ∑ c, -((π - 2 * q.1) / 2)) / π + ↑M / 2
    all_goals simp only [Finset.sum_const, Finset.card_univ, Fintype.card_fin, nsmul_eq_mul]; field_simp; nlinarith [pi_pos]

lemma z'_pos (h : q.1 ∈ Ioo 0 π) (t : gl.Tidy (1 / 20) q) {y} {j : Fin M} (e : gl.z q y = j + 1 / 2) : 0 < gl.z' q y := by
  rcases le_total q.1 (π / 2) with h2 | h2
  swap; /-> h2 : π / 2 ≤ q.1 -/ exact z'_pos_of_ge h h2 y
  --> h2 : q.1 ≤ π / 2
  obtain ⟨a, b⟩ := z_close h h2 (sig_le h (by norm_num) t) y
  --> a : |2 * ↑M * conv (rho q.1) step y + ↑M / 2 - gl.z q y| ≤ (1 / 2 + 1 / 20) / 2
  --> b : |2 * ↑M * rho q.1 y - gl.z' q y| ≤ (1 / 2 + 1 / 20) / (2 * q.1)
  have g0 := h.1
  --> g0 : 0 < q.1
  rw [rho, (k0_step abs0 (by positivity)).2, th, show π / 2 / 2 = π / 4 by ring, tan_pi_div_four, one_mul, e] at a
  --> a : |2 * ↑M * (arctan (tanh (π / (2 * q.1) * y / 2)) / π) + ↑M / 2 - (↑↑j + 1 / 2)| ≤ (1 / 2 + 1 / 20) / 2
  rw [rho_eq g0] at b
  --> b : |2 * ↑M * (1 / (4 * q.1) / cosh (π / (2 * q.1) * y)) - gl.z' q y| ≤ (1 / 2 + 1 / 20) / (2 * q.1)
  generalize π / (2 * q.1) * y = x at a b
  --> x : ℝ;  a : |2 * ↑M * (arctan (tanh (x / 2)) / π) + ↑M / 2 - (↑↑j + 1 / 2)| ≤ (1 / 2 + 1 / 20) / 2
  --> b : |2 * ↑M * (1 / (4 * q.1) / cosh x) - gl.z' q y| ≤ (1 / 2 + 1 / 20) / (2 * q.1)
  have c : cos (2 * arctan (tanh (x / 2))) = 1 / cosh x := by
    have e3 := cosh_two_mul (x / 2)
    --> e3 : cosh (2 * (x / 2)) = cosh (x / 2) ^ 2 + sinh (x / 2) ^ 2
    rw [mul_div_cancel₀ _ two_ne_zero] at e3
    --> e3 : cosh x = cosh (x / 2) ^ 2 + sinh (x / 2) ^ 2
    have := cosh_pos (x / 2)
    --> this : 0 < cosh (x / 2)
    rw [cos_two_mul, cos_sq_arctan, tanh_eq_sinh_div_cosh, e3]; field_simp; rw [cosh_sq]; /-> ⊢ 2 * (sinh (x / 2) ^ 2 + 1) - (sinh (x / 2) ^ 2 + 1 + sinh (x / 2) ^ 2) = 1 -/ ring
  obtain ⟨u, hu⟩ : ∃ u, arctan (tanh (x / 2)) = u * π := ⟨_, (div_mul_cancel₀ _ pi_ne_zero).symm⟩
  rw [hu] at a c
  --> c : cos (2 * (u * π)) = 1 / cosh x
  --> a : |2 * ↑M * (u * π / π) + ↑M / 2 - (↑↑j + 1 / 2)| ≤ (1 / 2 + 1 / 20) / 2
  rw [mul_div_cancel_right₀ _ pi_ne_zero] at a
  --> a : |2 * ↑M * u + ↑M / 2 - (↑↑j + 1 / 2)| ≤ (1 / 2 + 1 / 20) / 2
  have j0 : (0 : ℝ) ≤ j := Nat.cast_nonneg _
  have j1 : (j : ℝ) + 1 ≤ M := by exact_mod_cast j.2
  have M0 : (0 : ℝ) < M := by linarith
  obtain ⟨v, v0, hv⟩ : ∃ v : ℝ, 0 < v ∧ M * v = 2 / 3 := ⟨2 / 3 / M, by positivity, by field_simp⟩
  have v1 : v ≤ 2 / 3 := by nlinarith
  have p3 := pi_gt_three
  --> p3 : 3 < π
  have : sin v ≤ 1 / cosh x := by
    rw [← c, ← cos_pi_div_two_sub, ← cos_abs (2 * _)]
    --> ⊢ cos (π / 2 - v) ≤ cos |2 * (u * π)|
    refine cos_le_cos_of_nonneg_of_le_pi (abs_nonneg _) (by linarith) (abs_le.2 ⟨?_, ?_⟩) <;>
      refine le_of_mul_le_mul_left ?_ M0 <;> nlinarith [abs_le.1 a]
  have s := sin_gt_sub_cube v0
  --> s : v - v ^ 3 / 6 < sin v
  have : 0.6 ≤ M * (1 / cosh x) := by
    have : 0.9 * v ≤ 1 / cosh x := by nlinarith [mul_pos v0 v0]
    nlinarith
  have := mul_le_mul_of_nonneg_right this (inv_pos.2 g0).le
  --> this : 0.6 * q.1⁻¹ ≤ ↑M * (1 / cosh x) * q.1⁻¹
  linear_combination (abs_le.1 b).2 + this / 2 + (inv_pos.2 g0) / 40

lemma Family.tidy_of_pos {F : Family} (h : q.1 ∈ F.D) (r : F.Roots q) (m : Monotone q.2)
    (p : ∀ y (j : Fin M), F.z q y = j + 1 / 2 → 0 < F.z' q y) : F.Tidy 0 q := by
  refine ⟨m, fun j u hu => ?_⟩
  --> j : Fin M;  u : ℝ;  hu : u ≥ 0
  --> ⊢ F.z q (q.2 j - u) ≤ ↑↑j + 1 / 2 + 0 ∧ ↑↑j + 1 / 2 - 0 ≤ F.z q (q.2 j + u)
  rw [add_zero, sub_zero]
  --> ⊢ F.z q (q.2 j - u) ≤ ↑↑j + 1 / 2 ∧ ↑↑j + 1 / 2 ≤ F.z q (q.2 j + u)
  have d1 := fun u => (F.dz h _).comp_const_sub (q.2 j) u
  --> d1 : ∀ (u : ℝ), HasDerivAt (fun x => F.z q (q.2 j - x)) (-F.z' q (q.2 j - u)) u
  have d2 := fun u => (F.dz h _).comp_const_add (q.2 j) u
  --> d2 : ∀ (u : ℝ), HasDerivAt (fun x => F.z q (q.2 j + x)) (F.z' q (q.2 j + u)) u
  constructor
  --> ⊢ F.z q (q.2 j - u) ≤ ↑↑j + 1 / 2
  · exact image_le_of_deriv_right_lt_deriv_boundary (a := 0) (b := u) (fun u _ => (d1 u).continuousAt.continuousWithinAt)
      (fun u _ => (d1 u).hasDerivWithinAt) (by simp [r j]) (fun u => hasDerivAt_const u (j + 1 / 2 : ℝ))
      (fun u _ e => neg_neg_of_pos (p _ j e)) ⟨hu, le_rfl⟩
  --> ⊢ ↑↑j + 1 / 2 ≤ F.z q (q.2 j + u)
  · exact image_le_of_deriv_right_lt_deriv_boundary (a := 0) (b := u) continuousOn_const
      (fun u _ => hasDerivWithinAt_const u _ (j + 1 / 2 : ℝ)) (by simp [r j]) d2 (fun u _ e => p _ j e.symm) ⟨hu, le_rfl⟩

lemma Family.Tidy.mono {F : Family} {δ} (t : F.Tidy 0 q) (h : 0 ≤ δ) : F.Tidy δ q :=
  ⟨t.1, fun j u hu => by have := t.2 j u hu; /-> this : F.z q (q.2 j - u) ≤ ↑↑j + 1 / 2 + 0 ∧ ↑↑j + 1 / 2 - 0 ≤ F.z q (q.2 j + u)  ⊢ F.z q (q.2 j - u) ≤ ↑↑j + 1 / 2 + δ ∧ ↑↑j + 1 / 2 - δ ≤ F.z q (q.2 j + u) -/ constructor <;> linarith⟩

lemma Family.tidy_closed (F : Family) {I : Set ℝ} (hI : IsClosed I) (hD : I ⊆ F.D) :
    IsClosed {q : Pt M | q.1 ∈ I ∧ F.Roots q ∧ F.Tidy 0 q} := by
  refine isClosed_of_closure_subset fun q hq => ?_
  --> q : Pt M;  hq : q ∈ closure {q | q.1 ∈ I ∧ F.Roots q ∧ F.Tidy 0 q}
  --> ⊢ q ∈ {q | q.1 ∈ I ∧ F.Roots q ∧ F.Tidy 0 q}
  have i : q.1 ∈ I := closure_minimal (fun q h => h.1) (hI.preimage continuous_fst) hq
  have le : ∀ {f g : Pt M → ℝ}, ContinuousAt f q → ContinuousAt g q →
      (∀ q, F.Roots q → F.Tidy 0 q → f q ≤ g q) → f q ≤ g q := fun f g h =>
    f.continuousWithinAt.closure_le hq g.continuousWithinAt fun q a => h q a.2.1 a.2.2
  have c : ∀ g : Pt M → ℝ, Continuous g → ContinuousAt (fun q => F.z q (g q)) q := fun g hg =>
    (F.cz (hD i) (g q)).comp (f := fun q => (q, g q)) (by fun_prop)
  exact ⟨i, fun j => le_antisymm (le (c (fun q => q.2 j) (by fun_prop)) continuousAt_const fun q r _ => (r j).le)
    (le continuousAt_const (c (fun q => q.2 j) (by fun_prop)) fun q r _ => (r j).ge),
    fun a b h => le (f := fun q => q.2 a) (g := fun q => q.2 b) (by fun_prop) (by fun_prop) fun q _ t => t.1 h,
    fun j u hu => ⟨le (c (fun q => q.2 j - u) (by fun_prop)) continuousAt_const fun q _ t => (t.2 j u hu).1,
      le continuousAt_const (c (fun q => q.2 j + u) (by fun_prop)) fun q _ t => (t.2 j u hu).2⟩⟩

lemma Family.tidy_near {F : Family} (r : F.Roots q) (t : F.Tidy 0 q) {δ} (δ0 : 0 < δ)
    (hp : ∀ X : Pt M → ℝ, Continuous X →
      Tendsto (fun r : Pt M × ℝ => F.p r.1.1 (X r.1 + r.2) - F.p q.1 (X q + r.2)) (𝓝 q ×ˢ ⊤) (𝓝 0) ∧
      Tendsto (fun r : Pt M × ℝ => F.θ r.1.1 (X r.1 + r.2) - F.θ q.1 (X q + r.2)) (𝓝 q ×ˢ ⊤) (𝓝 0)) :
    ∀ᶠ r in 𝓝 q, F.Tidy δ r := by
  have : ∀ᶠ r in 𝓝 q, ∀ j u, |F.z r (r.2 j + u) - F.z q (q.2 j + u)| < δ := eventually_all.2 fun j => by
    --> j : Fin M  ⊢ ∀ᶠ (x : Pt M) in 𝓝 q, ∀ (u : ℝ), |F.z x (x.2 j + u) - F.z q (q.2 j + u)| < δ
    have := ((((hp (fun q => q.2 j) (by fun_prop)).1.const_mul (2 * M : ℝ)).sub (tendsto_finsetSum Finset.univ fun l _ =>
      (hp (fun q => q.2 j - q.2 l) (by fun_prop)).2)).div_const π).abs.eventually (gt_mem_nhds (a := δ) (by simpa))
    --> this : ∀ᶠ (x : Pt M × ℝ) in 𝓝 q ×ˢ ⊤, |(2 * ↑M * (F.p x.1.1 (x.1.2 j + x.2) - F.p q.1 (q.2 j + x.2)) - ∑ c, (F.θ x.1.1 (x.1.2 j - x.1.2 c + x.2) - F.θ q.1 (q.2 j - q.2 c + x.2))) / π| < δ
    filter_upwards [this.curry] with r h u
    --> r : Pt M
    --> h : ∀ᶠ (y : ℝ) in ⊤, |(2 * ↑M * (F.p r.1 (r.2 j + y) - F.p q.1 (q.2 j + y)) - ∑ c, (F.θ r.1 (r.2 j - r.2 c + y) - F.θ q.1 (q.2 j - q.2 c + y))) / π| < δ
    --> u : ℝ  ⊢ |F.z r (r.2 j + u) - F.z q (q.2 j + u)| < δ
    refine lt_of_eq_of_lt ?_ (eventually_top.1 h u)
    --> ⊢ … = |(2 * ↑M * (F.p r.1 (r.2 j + u) - F.p q.1 (q.2 j + u)) - ∑ c, (F.θ r.1 (r.2 j - r.2 c + u) - F.θ q.1 (q.2 j - q.2 c + u))) / π|
    simp only [Family.z, Finset.sum_sub_distrib, add_sub_right_comm _ u]; congr 1; /-> ⊢ (2 * ↑M * F.p r.1 (r.2 j + u) - ∑ x, F.θ r.1 (r.2 j - r.2 x + u)) / π + ↑M / 2 - ((2 * ↑M * F.p q.1 (q.2 j + u) - ∑ x, F.θ q.1 (q.2 j - q.2 x + u)) / π + ↑M / 2) = (… - (∑ x, F.θ r.1 (r.2 j - r.2 x + u) - ∑ x, F.θ q.1 (q.2 j - q.2 x + u))) / π -/ ring
  filter_upwards [this, Family.mono_near (F.strict r t.1)] with r h m
  --> r : Pt M;  h : ∀ (j : Fin M) (u : ℝ), |F.z r (r.2 j + u) - F.z q (q.2 j + u)| < δ;  m : Monotone r.2
  refine ⟨m, fun j u hu => ?_⟩
  --> j : Fin M;  u : ℝ;  hu : u ≥ 0
  --> ⊢ F.z r (r.2 j - u) ≤ ↑↑j + 1 / 2 + δ ∧ ↑↑j + 1 / 2 - δ ≤ F.z r (r.2 j + u)
  have a := abs_lt.1 (h j (-u))
  --> a : -δ < F.z r (r.2 j + -u) - F.z q (q.2 j + -u) ∧ F.z r (r.2 j + -u) - F.z q (q.2 j + -u) < δ
  simp only [← sub_eq_add_neg] at a
  --> a : -δ < F.z r (r.2 j - u) - F.z q (q.2 j - u) ∧ F.z r (r.2 j - u) - F.z q (q.2 j - u) < δ
  have := t.2 j u hu
  --> this : F.z q (q.2 j - u) ≤ ↑↑j + 1 / 2 + 0 ∧ ↑↑j + 1 / 2 - 0 ≤ F.z q (q.2 j + u)
  constructor <;> linarith [abs_lt.1 (h j u)]

lemma arctan_lip (x y : ℝ) : |arctan x - arctan y| ≤ |x - y| := by
  simpa using Convex.norm_image_sub_le_of_norm_hasDerivWithin_le (C := 1) (fun x _ => (hasDerivAt_arctan x).hasDerivWithinAt)
    (fun x _ => by rw [norm_of_nonneg (by positivity), div_le_one (by positivity)]; nlinarith) convex_univ (mem_univ y) (mem_univ x)

lemma th_unif {a X : Pt M → ℝ} (ha : Continuous a) (hX : Continuous X) (h : |a q| < π) :
    Tendsto (fun r : Pt M × ℝ => th (a r.1) (X r.1 + r.2) - th (a q) (X q + r.2)) (𝓝 q ×ˢ ⊤) (𝓝 0) := by
  obtain ⟨C, hC⟩ := (k0_ft h).bd
  --> C : ℝ;  hC : ∀ (x : ℝ), |k0 (a q) x| ≤ C
  have c : ContinuousAt (fun r => tan (a r / 2)) q :=
    (continuousAt_tan.2 (cos_half_pos h).ne').comp (f := fun r => a r / 2) (by fun_prop)
  have c2 : ContinuousAt (fun r => |tan (a r / 2) - tan (a q / 2)| + |π| * C * |X r - X q|) q := by fun_prop
  refine squeeze_zero_norm (fun r => ?_) (by simpa only [sub_self, abs_zero, mul_zero, add_zero] using c2.tendsto.comp tendsto_fst)
  --> r : Pt M × ℝ
  --> ⊢ ‖…‖ ≤ ((fun r => |tan (a r / 2) - tan (a q / 2)| + |π| * C * |X r - X q|) ∘ Prod.fst) r
  refine (abs_sub_le _ (th (a q) (X r.1 + r.2)) _).trans (add_le_add ((arctan_lip _ _).trans ?_) ?_)
  --> ⊢ |tan (a r.1 / 2) * tanh ((X r.1 + r.2) / 2) - tan (a q / 2) * tanh ((X r.1 + r.2) / 2)| ≤ |tan (a r.1 / 2) - tan (a q / 2)|
  · rw [← sub_mul, abs_mul]; /-> ⊢ |tan (a r.1 / 2) - tan (a q / 2)| * |tanh ((X r.1 + r.2) / 2)| ≤ |tan (a r.1 / 2) - tan (a q / 2)| -/ exact mul_le_of_le_one_right (abs_nonneg _) (abs_tanh_lt_one _).le
  --> ⊢ |th (a q) (X r.1 + r.2) - th (a q) (X q + r.2)| ≤ |π| * C * |X r.1 - X q|
  · simpa using Convex.norm_image_sub_le_of_norm_hasDerivWithin_le (C := |π| * C) (fun x _ => (th_deriv h x).hasDerivWithinAt)
      (fun x _ => by rw [norm_eq_abs, abs_mul]; gcongr; exact hC x) convex_univ (mem_univ (X q + r.2)) (mem_univ (X r.1 + r.2))

/-- No cluster of roots can run off to infinity. -/
lemma cluster {g φ : ℝ → ℝ} {P ε G : ℝ} (G0 : 0 < G) (ε0 : 0 ≤ ε) (hε : 2 * M * ε < P) (odd : ∀ x, φ (-x) = -φ x)
    (hG : ∀ x ≥ G, P - ε ≤ g x ∧ φ x ≤ P + ε) (α : Fin M → ℝ) (e : ∀ j, M * g (α j) = ∑ l, φ (α j - α l)) (j) :
    α j ≤ (M + 1) * G := by
  obtain ⟨k, hk, hn⟩ := Finset.exists_mem_notMem_of_card_lt_card (s := Finset.univ.image fun j => ⌊α j / G⌋₊)
    (t := Finset.range (M + 1)) (Finset.card_image_le.trans_lt (by simp))
  --> k : ℕ;  hk : k ∈ Finset.range (M + 1);  hn : k ∉ Finset.image (fun j => ⌊α j / G⌋₊) Finset.univ
  have kM : (k : ℝ) ≤ M := by exact_mod_cast Finset.mem_range_succ_iff.1 hk
  have k0 : (0 : ℝ) ≤ k := Nat.cast_nonneg _
  by_contra! hj
  --> hj : (↑M + 1) * G < α j  ⊢ False
  let U : Finset (Fin M) := {j | (k + 1) * G ≤ α j}
  have ne : U.Nonempty := ⟨j, by simp [U]; /-> ⊢ (↑k + 1) * G ≤ α j -/ nlinarith⟩
  have lo : ∀ l ∈ Uᶜ, α l ≤ k * G := fun l hl => by
    --> l : Fin M;  hl : l ∈ Uᶜ  ⊢ α l ≤ ↑k * G
    by_contra! h
    --> h : ↑k * G < α l  ⊢ False
    refine hn (Finset.mem_image.2 ⟨l, by simp, (Nat.floor_eq_iff (div_nonneg (by nlinarith) G0.le)).2
      ⟨(le_div_iff₀ G0).2 h.le, (div_lt_iff₀ G0).2 (by simpa [U] using hl)⟩⟩)
  refine (Finset.sum_pos (fun j hj => ?_) ne).ne' (sum_anti U (fun j l => φ (α j - α l)) fun j l => by rw [← odd, neg_sub])
  --> hj✝ : (↑M + 1) * G < α j✝;  hj : j ∈ U  ⊢ 0 < ∑ l ∈ U, φ (α j - α l)
  have hi : (k + 1) * G ≤ α j := by simpa [U] using hj
  have a1 := Finset.sum_le_card_nsmul Uᶜ (fun l => φ (α j - α l)) (P + ε) fun l hl => (hG _ (by linarith [lo l hl])).2
  --> a1 : ∑ l ∈ Uᶜ, φ (α j - α l) ≤ Uᶜ.card • (P + ε)
  have a2 := e j
  --> a2 : ↑M * g (α j) = ∑ l, φ (α j - α l)
  rw [← Finset.sum_add_sum_compl U] at a2
  --> a2 : ↑M * g (α j) = ∑ i ∈ U, φ (α j - α i) + ∑ i ∈ Uᶜ, φ (α j - α i)
  have a3 : (Uᶜ.card : ℝ) + 1 ≤ M := by
    have := (Finset.card_compl_lt_iff_nonempty U).2 ne
    --> this : Uᶜ.card < Fintype.card (Fin M)
    rw [Fintype.card_fin] at this; /-> this : Uᶜ.card < M -/ exact_mod_cast this
  have a4 := (hG (α j) (by nlinarith)).1
  --> a4 : P - ε ≤ g (α j)
  rw [nsmul_eq_mul] at a1
  --> a1 : ∑ l ∈ Uᶜ, φ (α j - α l) ≤ ↑Uᶜ.card * (P + ε)
  have M0 : (0 : ℝ) ≤ M := Nat.cast_nonneg _
  have : 0 ≤ P + ε := by nlinarith
  nlinarith

lemma roots_bounded {I : Set ℝ} (hI : IsCompact I) (hD : I ⊆ Ioo 0 π) :
    ∃ B, ∀ q : Pt M, q.1 ∈ I → gl.Roots q → Monotone q.2 → ∀ j, |q.2 j| ≤ B := by
  have M0 : (0 : ℝ) < M := by exact_mod_cast NeZero.pos M
  have := hI.eventually_forall_of_forall_eventually (x₀ := (1 : ℝ)) (P := fun w γ =>
    π - γ - (π - γ) / (4 * M) < 2 * arctan (tan ((π - γ) / 2) * w) ∧
      arctan (tan ((π - 2 * γ) / 2) * w) + π / 2 < π - γ + (π - γ) / (4 * M)) fun γ hγ => by
    --> γ : ℝ;  hγ : γ ∈ I
    --> ⊢ ∀ᶠ (z : ℝ × ℝ) in 𝓝 (1, γ), π - z.2 - (π - z.2) / (4 * ↑M) < 2 * arctan (tan ((π - z.2) / 2) * z.1) ∧ arctan (tan ((π - 2 * z.2) / 2) * z.1) + π / 2 < π - z.2 + (π - z.2) / (4 * ↑M)
    have c : ∀ a : ℝ × ℝ → ℝ, Continuous a → |a (1, γ)| < π → ContinuousAt (fun r => arctan (tan (a r / 2) * r.1)) (1, γ) :=
      fun a ha h => continuous_arctan.continuousAt.comp
        (((continuousAt_tan.2 (cos_half_pos h).ne').comp (f := fun r => a r / 2) (by fun_prop)).mul continuousAt_fst)
    have h := hD hγ
    --> h : γ ∈ Ioo 0 π
    have : 0 < (π - γ) / (4 * M) := div_pos (sub_pos.2 h.2) (by positivity)
    refine (ContinuousAt.eventually_lt (by fun_prop) (continuousAt_const.mul (c (fun r => π - r.2) (by fun_prop) (abs1 h))) ?_).and
      (ContinuousAt.eventually_lt ((c (fun r => π - 2 * r.2) (by fun_prop) (abs2 h)).add continuousAt_const) (by fun_prop) ?_)
    --> ⊢ π - (1, γ).2 - (π - (1, γ).2) / (4 * ↑M) < ((fun x => 2) * fun r => arctan (tan ((π - r.2) / 2) * r.1)) (1, γ)
    all_goals simp only [Pi.mul_apply, Pi.add_apply, mul_one, arctan_tan_half (abs1 h), arctan_tan_half (abs2 h)]; linarith
  --> this : ∀ᶠ (x : ℝ) in 𝓝 1, ∀ y ∈ I, π - y - (π - y) / (4 * ↑M) < 2 * arctan (tan ((π - y) / 2) * x) ∧ arctan (tan ((π - 2 * y) / 2) * x) + π / 2 < π - y + (π - y) / (4 * ↑M)
  obtain ⟨G, hG⟩ := eventually_atTop.1 ((tanh_lim.eventually this).and (eventually_gt_atTop 0))
  --> G : ℝ
  --> hG : ∀ (b : ℝ), G ≤ b → (∀ y ∈ I, π - y - (π - y) / (4 * ↑M) < 2 * arctan (tan ((π - y) / 2) * tanh (b / 2)) ∧ arctan (tan ((π - 2 * y) / 2) * tanh (b / 2)) + π / 2 < π - y + (π - y) / (4 * ↑M)) ∧ 0 < b
  refine ⟨(M + 1) * G, fun q hq r m j => ?_⟩
  --> q : Pt M;  hq : q.1 ∈ I;  r : gl.Roots q;  m : Monotone q.2;  j : Fin M  ⊢ |q.2 j| ≤ (↑M + 1) * G
  have P0 := sub_pos.2 (hD hq).2
  --> P0 : 0 < π - q.1
  have cl := cluster (M := M) (g := fun x => 2 * th (π - q.1) x) (φ := fun x => th (π - 2 * q.1) x + π / 2 * Real.sign x)
    (P := π - q.1) (ε := (π - q.1) / (4 * M)) (hG G le_rfl).2 (by positivity) (by field_simp; /-> ⊢ 2 < 4 -/ norm_num)
    (fun x => by simp only [th_odd, Real.sign_neg]; ring) fun x hx => by
      --> x : ℝ;  hx : x ≥ G
      --> ⊢ π - q.1 - (π - q.1) / (4 * ↑M) ≤ 2 * th (π - q.1) x ∧ th (π - 2 * q.1) x + π / 2 * x.sign ≤ π - q.1 + (π - q.1) / (4 * ↑M)
      rw [Real.sign_of_pos (hG x hx).2, mul_one]
      --> ⊢ … ∧ th (π - 2 * q.1) x + π / 2 ≤ π - q.1 + (π - q.1) / (4 * ↑M)
      exact ⟨((hG x hx).1 _ hq).1.le, ((hG x hx).1 _ hq).2.le⟩
  --> cl : ∀ (α : Fin M → ℝ), (∀ (j : Fin M), ↑M * (2 * th (π - q.1) (α j)) = ∑ l, (th (π - 2 * q.1) (α j - α l) + π / 2 * (α j - α l).sign)) → ∀ (j : Fin M), α j ≤ (↑M + 1) * G
  have e : ∀ j, M * (2 * th (π - q.1) (q.2 j)) = ∑ l, (th (π - 2 * q.1) (q.2 j - q.2 l) + π / 2 * Real.sign (q.2 j - q.2 l)) := fun j => by
    --> ⊢ ↑M * (2 * th (π - q.1) (q.2 j)) = ∑ l, (th (π - 2 * q.1) (q.2 j - q.2 l) + π / 2 * (q.2 j - q.2 l).sign)
    have sm := gl.strict r m
    --> sm : StrictMono q.2
    have : ∀ l, Real.sign (q.2 j - q.2 l) = (if l < j then 2 else 0) + (if l = j then 1 else 0) - 1 := fun l => by
      --> l : Fin M  ⊢ (q.2 j - q.2 l).sign = ((if l < j then 2 else 0) + if l = j then 1 else 0) - 1
      simp only [Real.sign, sub_neg, sub_pos, sm.lt_iff_lt]; /-> ⊢ (if j < l then -1 else if l < j then 1 else 0) = ((if l < j then 2 else 0) + if l = j then 1 else 0) - 1 -/ split_ifs <;> first | omega | norm_num
    have s : ∑ l, Real.sign (q.2 j - q.2 l) = 2 * (j + 1 / 2) - M := by
      simp only [this, Finset.sum_sub_distrib, Finset.sum_add_distrib]
      --> ⊢ ((∑ x, if x < j then 2 else 0) + ∑ x, if x = j then 1 else 0) - ∑ x, 1 = 2 * (↑↑j + 1 / 2) - ↑M
      rw [← Finset.sum_filter, Finset.filter_gt_eq_Iio]; simp; /-> ⊢ ↑↑j * 2 + 1 = 2 * (↑↑j + 2⁻¹) -/ ring
    rw [Finset.sum_add_distrib, ← Finset.mul_sum, s, ← r j]; simp only [Family.z, gl]; field_simp; /-> ⊢ ↑M * 2 ^ 2 * th (π - q.1) (q.2 j) = 2 * ∑ x, th (π - 2 * q.1) (q.2 j - q.2 x) + (2 * (↑M * 2 * th (π - q.1) (q.2 j) - ∑ x, th (π - 2 * q.1) (q.2 j - q.2 x)) + ↑M * π - ↑M * π) -/ ring
  refine abs_le'.2 ⟨cl q.2 e j, cl (fun j => -q.2 j) (fun j => ?_) j⟩
  --> ⊢ ↑M * (2 * th (π - q.1) (-q.2 j)) = ∑ l, (th (π - 2 * q.1) (-q.2 j - -q.2 l) + π / 2 * (-q.2 j - -q.2 l).sign)
  simp only [neg_sub_neg, ← neg_sub (q.2 j), th_odd, Real.sign_neg, mul_neg, ← neg_add, Finset.sum_neg_distrib, e j]

lemma gl_nondeg (h : q.1 ∈ Ioo 0 π) (r : gl.Roots q) (t : gl.Tidy 0 q) : gl.Nondeg q := by
  rcases le_total q.1 (π / 2) with h2 | h2
  --> h2 : q.1 ≤ π / 2
  · have a1 : 0 ≤ π - 2 * q.1 := by linarith
    have a2 : π - 2 * q.1 < π := by linarith [h.1]
    exact gl.nondeg_of_pos (fun j => z'_pos h (t.mono (by norm_num)) (r j))
      ((k0_ft (abs2 h)).psd (ratio_int a1 a2) (fun w => (ratio_le a1 a2 w).1) q.2)
  --> h2 : π / 2 ≤ q.1
  have key : ∀ v : Fin M → ℝ, (∀ j, gl.z' q (q.2 j) * v j + ∑ l, gl.K2 q.1 (q.2 j - q.2 l) * v l = 0) → ∀ j, v j ≤ 0 := fun v hv i => by
    --> v : Fin M → ℝ;  hv : ∀ (j : Fin M), gl.z' q (q.2 j) * v j + ∑ l, gl.K2 q.1 (q.2 j - q.2 l) * v l = 0
    --> i : Fin M  ⊢ v i ≤ 0
    obtain ⟨j, hj⟩ := Finite.exists_max v
    --> j : Fin M;  hj : ∀ (x : Fin M), v x ≤ v j
    have a := Finset.sum_le_sum fun l (_ : l ∈ Finset.univ) => mul_le_mul_of_nonpos_left (hj l) (K2_nonpos h h2 (q.2 j - q.2 l))
    --> a : ∑ i, k0 (π - 2 * q.1) (q.2 j - q.2 i) * v j ≤ ∑ i, k0 (π - 2 * q.1) (q.2 j - q.2 i) * v i
    have e := hv j
    --> e : gl.z' q (q.2 j) * v j + ∑ l, gl.K2 q.1 (q.2 j - q.2 l) * v l = 0
    simp only [Family.z', gl, ← Finset.sum_mul] at a e
    --> e : (2 * ↑M * k0 (π - q.1) (q.2 j) - ∑ l, k0 (π - 2 * q.1) (q.2 j - q.2 l)) * v j + ∑ l, k0 (π - 2 * q.1) (q.2 j - q.2 l) * v l = 0
    --> a : (∑ i, k0 (π - 2 * q.1) (q.2 j - q.2 i)) * v j ≤ ∑ i, k0 (π - 2 * q.1) (q.2 j - q.2 i) * v i
    have M0 : (0 : ℝ) < M := by exact_mod_cast NeZero.pos M
    exact (hj i).trans (by nlinarith [mul_pos M0 (K1_pos h (q.2 j))])
  exact fun v hv => funext fun j => le_antisymm (key v hv j) (neg_nonpos.1 (key (fun j => -v j) (fun j => by
    --> v : Fin M → ℝ;  hv : ∀ (j : Fin M), gl.z' q (q.2 j) * v j + ∑ l, gl.K2 q.1 (q.2 j - q.2 l) * v l = 0
    --> j✝ j : Fin M  ⊢ gl.z' q (q.2 j) * -v j + ∑ l, gl.K2 q.1 (q.2 j - q.2 l) * -v l = 0
    simp only [mul_neg, Finset.sum_neg_distrib]; linarith [hv j]) j))

/-- **Yang and Yang's theorem** in the gapless phase. -/
theorem rate_gapless (h : γ ∈ Ioo 0 π) : Rate (cos γ) (2 * sin γ * ∫ w, yy γ w) := by
  refine rate_of_good (|4 * π * sin γ| * ((1 / 2 + 0) / (2 * γ))) (.of_forall fun M _ => ?_)
  --> M : ℕ;  x✝ : NeZero M
  --> ⊢ ∃ E, Good (2 * M) M (1, cos γ, E) ∧ |E - ↑M * (2 * sin γ * ∫ (w : ℝ), yy γ w)| ≤ |4 * π * sin γ| * ((1 / 2 + 0) / (2 * γ))
  have M0 : (0 : ℝ) < M := by exact_mod_cast NeZero.pos M
  have h0 : π / 2 ∈ Ioo 0 π := ⟨by positivity, by linarith [pi_pos]⟩
  have hD : uIcc (π / 2) γ ⊆ Ioo 0 π := ordConnected_Ioo.uIcc_subset h0 h
  obtain ⟨B, hB⟩ := roots_bounded (M := M) isCompact_uIcc hD
  --> B : ℝ
  --> hB : ∀ (q : Pt M), q.1 ∈ uIcc (π / 2) γ → gl.Roots q → Monotone q.2 → ∀ (j : Fin M), |q.2 j| ≤ B
  obtain ⟨q, hq, rfl, g⟩ := gl.continuation (M := M) isPreconnected_uIcc hD
    ((isCompact_uIcc.prod (isCompact_Icc (a := fun _ => -B) (b := fun _ => B))).of_isClosed_subset
      (gl.tidy_closed isCompact_uIcc.isClosed hD) fun q ⟨a, b, c⟩ =>
        ⟨a, fun j => (abs_le.1 (hB q a b c.1 j)).1, fun j => (abs_le.1 (hB q a b c.1 j)).2⟩)
    (fun q ⟨a, b, c⟩ => ⟨a, b, gl_nondeg (hD a) b c⟩)
    (fun q ⟨a, b, c⟩ => by
      --> q : Pt M;  x✝ : q ∈ {q | q.1 ∈ uIcc (π / 2) γ ∧ gl.Roots q ∧ gl.Tidy 0 q};  a : q.1 ∈ uIcc (π / 2) γ
      --> b : gl.Roots q;  c : gl.Tidy 0 q
      --> ⊢ ∀ᶠ (r : Pt M) in 𝓝 q, r.1 ∈ uIcc (π / 2) γ → gl.Roots r → r ∈ {q | q.1 ∈ uIcc (π / 2) γ ∧ gl.Roots q ∧ gl.Tidy 0 q}
      filter_upwards [gl.tidy_near b c (δ := 1 / 20) (by norm_num) fun X hX =>
        ⟨th_unif (a := fun q => π - q.1) (by fun_prop) hX (abs1 (hD a)),
          th_unif (a := fun q => π - 2 * q.1) (by fun_prop) hX (abs2 (hD a))⟩] with r t a b
      --> r : Pt M;  t : gl.Tidy (1 / 20) r;  a : r.1 ∈ uIcc (π / 2) γ;  b : gl.Roots r
      --> ⊢ r.1 ∈ uIcc (π / 2) γ ∧ gl.Roots r ∧ gl.Tidy 0 r
      exact ⟨a, b, gl.tidy_of_pos (hD a) b t.1 fun y j => z'_pos (hD a) t⟩)
    (fun q hq g => ((gl.cpar (hD hq.1)).eventually (g.near one_pos)).mono fun _ h _ => h)
    (by
      --> ⊢ ∃ q ∈ {q | q.1 ∈ uIcc (π / 2) γ ∧ gl.Roots q ∧ gl.Tidy 0 q}, gl.vec q ≠ 0 ∧ Good (2 * M) M (gl.par q)
      have t0 : ∀ x, gl.θ (π / 2) x = 0 := fun x => by simp [gl, th, mul_div_cancel₀]
      have ex : ∀ j : Fin M, ∃ x, th (π - π / 2) x = π * (j + 1 / 2 - M / 2) / (2 * M) := fun j => by
        --> j : Fin M  ⊢ ∃ x, th (π - π / 2) x = π * (↑↑j + 1 / 2 - ↑M / 2) / (2 * ↑M)
        have j0 : (0 : ℝ) ≤ j := Nat.cast_nonneg _
        have j1 : (j : ℝ) + 1 ≤ M := by exact_mod_cast j.2
        refine mem_range_of_exists_le_of_exists_ge (continuous_iff_continuousAt.2 fun x => (th_deriv (abs1 h0) x).continuousAt)
          ((th_bot (abs1 h0)).eventually (ge_mem_nhds ?_)).exists ((th_top (abs1 h0)).eventually (le_mem_nhds ?_)).exists
        --> ⊢ -((π - π / 2) / 2) < π * (↑↑j + 1 / 2 - ↑M / 2) / (2 * ↑M)
        all_goals field_simp; nlinarith [pi_pos]
      choose x hx using ex
      --> x : Fin M → ℝ;  hx : ∀ (j : Fin M), th (π - π / 2) (x j) = π * (↑↑j + 1 / 2 - ↑M / 2) / (2 * ↑M)
      have r : gl.Roots (π / 2, x) := fun j => by
        --> j : Fin M  ⊢ gl.z (π / 2, x) ((π / 2, x).2 j) = ↑↑j + 1 / 2
        simp only [Family.z, t0, Finset.sum_const_zero]; simp only [gl, hx]; field_simp; /-> ⊢ π * (2 * ↑↑j + 1 - ↑M) - 2 * 0 + ↑M * π = π * (2 * ↑↑j + 1) -/ ring
      have p := z'_pos_of_ge (q := (π / 2, x)) h0 le_rfl
      --> p : ∀ (y : ℝ), 0 < gl.z' (π / 2, x) y
      refine ⟨(π / 2, x), ⟨left_mem_uIcc, r, gl.tidy_of_pos h0 r (fun a b ab => ?_) fun y _ _ => p y⟩, (r.sol h0).free fun _ _ => t0 _⟩
      --> a b : Fin M;  ab : a ≤ b  ⊢ (π / 2, x).2 a ≤ (π / 2, x).2 b
      rw [← (strictMono_of_hasDerivAt_pos (Family.dz (F := gl) (q := (π / 2, x)) h0) p).le_iff_le, r a, r b]
      --> ⊢ ↑↑a + 1 / 2 ≤ ↑↑b + 1 / 2
      simpa using ab) γ right_mem_uIcc
  --> q : Pt M;  g : Good (2 * M) M (gl.par q);  h : q.1 ∈ Ioo 0 π;  hD : uIcc (π / 2) q.1 ⊆ Ioo 0 π
  --> hB : ∀ (q_1 : Pt M), q_1.1 ∈ uIcc (π / 2) q.1 → gl.Roots q_1 → Monotone q_1.2 → ∀ (j : Fin M), |q_1.2 j| ≤ B
  --> hq : q ∈ {q_1 | q_1.1 ∈ uIcc (π / 2) q.1 ∧ gl.Roots q_1 ∧ gl.Tidy 0 q_1}
  --> ⊢ ∃ E, Good (2 * M) M (1, cos q.1, E) ∧ |E - ↑M * (2 * sin q.1 * ∫ (w : ℝ), yy q.1 w)| ≤ |4 * π * sin q.1| * ((1 / 2 + 0) / (2 * q.1))
  exact ⟨_, g, energy_close h (sig_le h le_rfl hq.2.2)⟩

end XXZ
end

/-! ## The trapezoid rule for Yang and Yang's integral, corrected by the poles of the integrand -/
noncomputable section
namespace XXZ
open Filter Topology Function MeasureTheory Set Complex
open scoped Real

def Fc (γ : ℝ) (z : ℂ) : ℂ :=
  dslope (fun z => sinh ((π - γ : ℝ) * z)) 0 z / dslope (fun z => sinh (π * z)) 0 z / cosh (γ * z)
def wc (h : ℝ) (z : ℂ) : ℂ := 1 + exp (-((2 * π / h : ℝ) * I) * z)
variable {γ h : ℝ}

lemma Fc_eq {z : ℂ} (hz : z ≠ 0) : Fc γ z = sinh ((π - γ : ℝ) * z) / sinh (π * z) / cosh (γ * z) := by
  simp only [Fc, dslope_of_ne _ hz, slope_def_field, mul_zero, sinh_zero, sub_zero, div_div_div_cancel_right₀ hz]

lemma Fc_real {x : ℝ} (hx : x ≠ 0) : Fc γ x = yy γ x := by rw [Fc_eq (by simpa), yy]; push_cast; /-> ⊢ sinh ((↑π - ↑γ) * ↑x) / sinh (↑π * ↑x) / cosh (↑γ * ↑x) = sinh ((↑π - ↑γ) * ↑x) / sinh (↑π * ↑x) / cosh (↑γ * ↑x) -/ rfl

lemma Fc_even (z) : Fc γ (-z) = Fc γ z := by
  by_cases hz : z = 0
  --> hz : z = 0
  · simp [hz]
  --> hz : ¬z = 0
  · rw [Fc_eq hz, Fc_eq (by simpa)]; /-> ⊢ sinh (↑(π - γ) * -z) / sinh (↑π * -z) / cosh (↑γ * -z) = sinh (↑(π - γ) * z) / sinh (↑π * z) / cosh (↑γ * z) -/ simp [neg_div_neg_eq]

lemma sinh_zeros {z : ℂ} (e : sinh (π * z) = 0) : ∃ n : ℤ, z = (n : ℝ) * I := by
  have := (norm_sinh_sq (π * z)).symm
  --> this : Real.sinh (↑π * z).re ^ 2 + Real.sin (↑π * z).im ^ 2 = ‖sinh (↑π * z)‖ ^ 2
  rw [e, norm_zero, zero_pow two_ne_zero, add_eq_zero_iff_of_nonneg (sq_nonneg _) (sq_nonneg _)] at this
  --> this : Real.sinh (↑π * z).re ^ 2 = 0 ∧ Real.sin (↑π * z).im ^ 2 = 0
  obtain ⟨a, n, b⟩ : z.re = 0 ∧ ∃ n : ℤ, n * π = π * z.im := by simpa [Real.sin_eq_zero_iff] using this
  exact ⟨n, Complex.ext (by simpa) (by simp; /-> ⊢ z.im = ↑n -/ nlinarith [Real.pi_pos])⟩

lemma cosh_zeros (g0 : 0 < γ) {z : ℂ} (e : cosh (γ * z) = 0) : ∃ n : ℤ, z = ((n + 1 / 2) * π / γ : ℝ) * I := by
  have := (norm_cosh_sq (γ * z)).symm
  --> this : Real.sinh (↑γ * z).re ^ 2 + Real.cos (↑γ * z).im ^ 2 = ‖cosh (↑γ * z)‖ ^ 2
  rw [e, norm_zero, zero_pow two_ne_zero, add_eq_zero_iff_of_nonneg (sq_nonneg _) (sq_nonneg _)] at this
  --> this : Real.sinh (↑γ * z).re ^ 2 = 0 ∧ Real.cos (↑γ * z).im ^ 2 = 0
  obtain ⟨a, n, b⟩ : z.re = 0 ∧ ∃ n : ℤ, γ * z.im = (2 * n + 1) * π / 2 := by simpa [Real.cos_eq_zero_iff, g0.ne'] using this
  refine ⟨n, ?_⟩
  --> ⊢ z = ↑((↑n + 1 / 2) * π / γ) * I
  rw [show (n + 1 / 2) * π / γ = z.im by field_simp; /-> ⊢ (↑n * 2 + 1) * π = 2 * γ * z.im -/ linarith]
  --> ⊢ z = ↑z.im * I
  exact Complex.ext (by simpa) (by simp)

lemma Fc_diff (hγ : γ ∈ Ioo 0 π) {z : ℂ} (lo : -(1 / 2) ≤ z.im) (h1 : ∀ n : ℕ, z ≠ (n + 1 : ℝ) * I)
    (h2 : ∀ n : ℕ, z ≠ ((n + 1 / 2) * π / γ : ℝ) * I) : DifferentiableAt ℂ (Fc γ) z := by
  have d : ∀ c : ℂ, DifferentiableAt ℂ (dslope (fun z => sinh (c * z)) 0) z := fun c =>
    ((differentiableOn_dslope univ_mem).2 (by fun_prop)).differentiableAt univ_mem
  refine ((d _).div (d _) fun e => ?_).div (by fun_prop) fun e => ?_
  --> e : dslope (fun z => sinh (↑π * z)) 0 z = 0  ⊢ False
  · by_cases hz : z = 0
    --> hz : z = 0
    · rw [hz, dslope_same, ((hasDerivAt_id' (0 : ℂ)).const_mul (π : ℂ)).csinh.deriv] at e; /-> e : cosh (↑π * 0) * (↑π * 1) = 0 -/ simp at e
    --> hz : ¬z = 0
    obtain ⟨n, rfl⟩ := sinh_zeros (z := z) (by simpa [dslope_of_ne _ hz, slope_def_field, hz] using e)
    --> n : ℤ;  lo : -(1 / 2) ≤ (↑↑n * I).im;  h1 : ∀ (n_1 : ℕ), ↑↑n * I ≠ ↑(↑n_1 + 1) * I
    --> h2 : ∀ (n_1 : ℕ), ↑↑n * I ≠ ↑((↑n_1 + 1 / 2) * π / γ) * I
    --> d : ∀ (c : ℂ), DifferentiableAt ℂ (dslope (fun z => sinh (c * z)) 0) (↑↑n * I)
    --> e : dslope (fun z => sinh (↑π * z)) 0 (↑↑n * I) = 0;  hz : ¬↑↑n * I = 0
    have a : -1 < n := by simp at lo; /-> lo : -2⁻¹ ≤ ↑n -/ exact_mod_cast (by linarith : (-1 : ℝ) < n)
    obtain ⟨m, rfl⟩ : ∃ m : ℕ, n = m + 1 := ⟨(n - 1).toNat, by simp at hz; /-> hz : ¬n = 0  ⊢ n = ↑(n - 1).toNat + 1 -/ omega⟩
    exact h1 m (by simp)
  --> e : cosh (↑γ * z) = 0  ⊢ False
  · obtain ⟨n, rfl⟩ := cosh_zeros hγ.1 e
    --> n : ℤ;  lo : -(1 / 2) ≤ (↑((↑n + 1 / 2) * π / γ) * I).im
    --> h1 : ∀ (n_1 : ℕ), ↑((↑n + 1 / 2) * π / γ) * I ≠ ↑(↑n_1 + 1) * I
    --> h2 : ∀ (n_1 : ℕ), ↑((↑n + 1 / 2) * π / γ) * I ≠ ↑((↑n_1 + 1 / 2) * π / γ) * I
    --> d : ∀ (c : ℂ), DifferentiableAt ℂ (dslope (fun z => sinh (c * z)) 0) (↑((↑n + 1 / 2) * π / γ) * I)
    --> e : cosh (↑γ * (↑((↑n + 1 / 2) * π / γ) * I)) = 0
    rw [mul_I_im, ofReal_re, le_div_iff₀ hγ.1] at lo
    --> lo : -(1 / 2) * γ ≤ (↑n + 1 / 2) * π
    have a : -1 < n := by exact_mod_cast (by nlinarith [hγ.1, hγ.2] : (-1 : ℝ) < n)
    lift n to ℕ using by omega
    --> n : ℕ;  lo : -(1 / 2) * γ ≤ (↑↑n + 1 / 2) * π
    --> h1 : ∀ (n_1 : ℕ), ↑((↑↑n + 1 / 2) * π / γ) * I ≠ ↑(↑n_1 + 1) * I
    --> h2 : ∀ (n_1 : ℕ), ↑((↑↑n + 1 / 2) * π / γ) * I ≠ ↑((↑n_1 + 1 / 2) * π / γ) * I
    --> d : ∀ (c : ℂ), DifferentiableAt ℂ (dslope (fun z => sinh (c * z)) 0) (↑((↑↑n + 1 / 2) * π / γ) * I)
    --> e : cosh (↑γ * (↑((↑↑n + 1 / 2) * π / γ) * I)) = 0;  a : -1 < ↑n
    exact h2 n (by simp)

lemma wc_zeros (h0 : 0 < h) {z : ℂ} : wc h z = 0 ↔ ∃ n : ℤ, z = ((n + 1 / 2) * h : ℝ) := by
  have : (h : ℂ) ≠ 0 := by exact_mod_cast h0.ne'
  rw [wc, add_eq_zero_iff_neg_eq, ← exp_pi_mul_I, exp_eq_exp_iff_exists_int]
  --> ⊢ (∃ n, ↑π * I = -(↑(2 * π / h) * I) * z + ↑n * (2 * ↑π * I)) ↔ ∃ n, z = ↑((↑n + 1 / 2) * h)
  push_cast
  --> ⊢ (∃ n, ↑π * I = -(2 * ↑π / ↑h * I) * z + ↑n * (2 * ↑π * I)) ↔ ∃ n, z = (↑n + 1 / 2) * ↑h
  constructor
  --> ⊢ (∃ n, ↑π * I = -(2 * ↑π / ↑h * I) * z + ↑n * (2 * ↑π * I)) → ∃ n, z = (↑n + 1 / 2) * ↑h
  · rintro ⟨n, e⟩; /-> n : ℤ;  e : ↑π * I = -(2 * ↑π / ↑h * I) * z + ↑n * (2 * ↑π * I) -/ exact ⟨n - 1, by push_cast; field_simp at e; /-> e : ↑h = 2 * (-z + ↑h * ↑n)  ⊢ z = (↑n - 1 + 1 / 2) * ↑h -/ linear_combination e / 2⟩
  --> ⊢ (∃ n, z = (↑n + 1 / 2) * ↑h) → ∃ n, ↑π * I = -(2 * ↑π / ↑h * I) * z + ↑n * (2 * ↑π * I)
  · rintro ⟨n, rfl⟩; /-> n : ℤ  ⊢ ∃ n_1, ↑π * I = -(2 * ↑π / ↑h * I) * ((↑n + 1 / 2) * ↑h) + ↑n_1 * (2 * ↑π * I) -/ exact ⟨n + 1, by push_cast; field_simp; /-> ⊢ 1 = -(2 * ↑n + 1) + 2 * (↑n + 1) -/ ring⟩

lemma wc_ne (h0 : 0 < h) {z : ℂ} (hz : z.im ≠ 0) : wc h z ≠ 0 := fun e => by
  --> ⊢ False
  obtain ⟨n, rfl⟩ := (wc_zeros h0).1 e; /-> n : ℤ;  hz : (↑((↑n + 1 / 2) * h)).im ≠ 0;  e : wc h ↑((↑n + 1 / 2) * h) = 0 -/ exact hz (ofReal_im _)

lemma wc_side (h0 : 0 < h) (n : ℤ) (y : ℝ) : wc h ((n * h : ℝ) + y * I) = (1 + Real.exp (2 * π / h * y) : ℝ) := by
  have : (h : ℂ) ≠ 0 := by exact_mod_cast h0.ne'
  unfold wc; push_cast; congr 1
  --> ⊢ cexp (-(2 * ↑π / ↑h * I) * (↑n * ↑h + ↑y * I)) = cexp (2 * ↑π / ↑h * ↑y)
  refine exp_eq_exp_iff_exists_int.2 ⟨-n, ?_⟩
  --> ⊢ -(2 * ↑π / ↑h * I) * (↑n * ↑h + ↑y * I) = 2 * ↑π / ↑h * ↑y + ↑(-n) * (2 * ↑π * I)
  push_cast; field_simp; /-> ⊢ -(I * (↑h * ↑n + I * ↑y)) = ↑y + -(↑h * I * ↑n) -/ linear_combination -y * I_sq

lemma Fc_norm (hγ : γ ∈ Ioo 0 π) {z : ℂ} (hz : z ≠ 0) {a b : ℝ} (a0 : 0 < a) (b0 : 0 < b)
    (ha : a ^ 2 ≤ Real.sinh (π * z.re) ^ 2 + Real.sin (π * z.im) ^ 2)
    (hb : b ^ 2 ≤ Real.sinh (γ * z.re) ^ 2 + Real.cos (γ * z.im) ^ 2) : ‖Fc γ z‖ ≤ Real.cosh (π * z.re) / a / b := by
  rw [Fc_eq hz, norm_div, norm_div]
  --> ⊢ ‖sinh (↑(π - γ) * z)‖ / ‖sinh (↑π * z)‖ / ‖cosh (↑γ * z)‖ ≤ Real.cosh (π * z.re) / a / b
  gcongr
  --> ⊢ ‖sinh (↑(π - γ) * z)‖ ≤ Real.cosh (π * z.re)
  · refine le_trans (b := Real.cosh ((π - γ) * z.re)) (le_of_sq_le_sq ?_ (Real.cosh_pos _).le) (Real.cosh_le_cosh.2 ?_)
    --> ⊢ ‖sinh (↑(π - γ) * z)‖ ^ 2 ≤ Real.cosh ((π - γ) * z.re) ^ 2
    · rw [norm_sinh_sq, re_ofReal_mul, Real.cosh_sq]; gcongr; /-> ⊢ Real.sin (↑(π - γ) * z).im ^ 2 ≤ 1 -/ exact Real.sin_sq_le_one _
    --> ⊢ |(π - γ) * z.re| ≤ |π * z.re|
    · rw [abs_mul, abs_mul, abs_of_pos Real.pi_pos]; gcongr; /-> ⊢ |π - γ| ≤ π -/ exact (abs1 hγ).le
  --> ⊢ a ≤ ‖sinh (↑π * z)‖
  · exact le_of_sq_le_sq (by rwa [norm_sinh_sq, re_ofReal_mul, im_ofReal_mul]) (norm_nonneg _)
  --> ⊢ b ≤ ‖cosh (↑γ * z)‖
  · exact le_of_sq_le_sq (by rwa [norm_cosh_sq, re_ofReal_mul, im_ofReal_mul]) (norm_nonneg _)

def hor (h : ℝ) (f : ℂ → ℂ) (y : ℝ) (N : ℕ) : ℂ := ∫ x : ℝ in -(N * h)..N * h, f (x + y * I)

lemma sides (hγ : γ ∈ Ioo 0 π) (h0 : 0 < h) (c d : ℝ) {f : ℂ → ℂ}
    (hf : ∀ (n : ℤ) (y : ℝ), ‖f ((n * h : ℝ) + y * I)‖ ≤ ‖Fc γ ((n * h : ℝ) + y * I)‖) :
    Tendsto (fun N : ℕ => rect (-(N * h)) (N * h) c d f - (hor h f c N - hor h f d N)) atTop (𝓝 0) := by
  have g0 := hγ.1
  --> g0 : 0 < γ
  have T := tendsto_natCast_atTop_atTop.atTop_mul_const h0
  --> T : Tendsto (fun x => ↑x * h) atTop atTop
  refine squeeze_zero_norm' (a := fun N : ℕ => 2 * (2 / (γ * (N * h)) * |d - c|)) ?_
    (by simpa using (((tendsto_const_nhds (x := (2 : ℝ))).div_atTop (T.const_mul_atTop g0)).mul_const |d - c|).const_mul 2)
  --> ⊢ ∀ᶠ (n : ℕ) in atTop, ‖rect (-(↑n * h)) (↑n * h) c d f - (hor h f c n - hor h f d n)‖ ≤ 2 * (2 / (γ * (↑n * h)) * |d - c|)
  filter_upwards [T.eventually_ge_atTop 1] with N hN
  --> N : ℕ;  hN : 1 ≤ ↑N * h
  --> ⊢ ‖rect (-(↑N * h)) (↑N * h) c d f - (hor h f c N - hor h f d N)‖ ≤ 2 * (2 / (γ * (↑N * h)) * |d - c|)
  have key : ∀ n : ℤ, |n * h| = N * h → ‖∫ y : ℝ in c..d, f ((n * h : ℝ) + y * I)‖ ≤ 2 / (γ * (N * h)) * |d - c| := fun n e => by
    --> n : ℤ;  e : |↑n * h| = ↑N * h
    --> ⊢ ‖∫ (y : ℝ) in c..d, f (↑(↑n * h) + ↑y * I)‖ ≤ 2 / (γ * (↑N * h)) * |d - c|
    refine intervalIntegral.norm_integral_le_of_norm_le_const fun y _ => (hf n y).trans ?_
    --> y : ℝ;  x✝ : y ∈ uIoc c d  ⊢ ‖Fc γ (↑(↑n * h) + ↑y * I)‖ ≤ 2 / (γ * (↑N * h))
    rw [← e] at hN ⊢
    --> hN : 1 ≤ |↑n * h|  ⊢ ‖Fc γ (↑(↑n * h) + ↑y * I)‖ ≤ 2 / (γ * |↑n * h|)
    generalize n * h = x at hN
    --> x : ℝ;  hN : 1 ≤ |x|  ⊢ ‖Fc γ (↑x + ↑y * I)‖ ≤ 2 / (γ * |x|)
    have s : ∀ u : ℝ, u ^ 2 ≤ Real.sinh u ^ 2 := fun u => sq_le_sq.2 (by rw [Real.abs_sinh]; /-> u : ℝ  ⊢ |u| ≤ Real.sinh |u| -/ simp)
    have re : (x + y * I).re = x := by simp
    have := Real.cosh_pos (π * x)
    --> this : 0 < Real.cosh (π * x)
    refine (Fc_norm hγ (a := Real.cosh (π * x) / 2) (b := γ * |x|) (fun e => ?_) (by positivity) (by positivity) ?_ ?_).trans_eq ?_
    --> e : ↑x + ↑y * I = 0  ⊢ False
    · rw [← re, e] at hN; /-> hN : 1 ≤ |Complex.re 0| -/ norm_num at hN
    --> ⊢ (Real.cosh (π * x) / 2) ^ 2 ≤ Real.sinh (π * (↑x + ↑y * I).re) ^ 2 + Real.sin (π * (↑x + ↑y * I).im) ^ 2
    · have : 1 ≤ (π * x) ^ 2 := by rw [one_le_sq_iff_one_le_abs, abs_mul, abs_of_pos Real.pi_pos]; /-> ⊢ 1 ≤ π * |x| -/ nlinarith [Real.pi_gt_three]
      rw [re, div_pow, Real.cosh_sq]; /-> ⊢ (Real.sinh (π * x) ^ 2 + 1) / 2 ^ 2 ≤ Real.sinh (π * x) ^ 2 + Real.sin (π * (↑x + ↑y * I).im) ^ 2 -/ exact le_add_of_le_of_nonneg (by linarith [s (π * x)]) (sq_nonneg _)
    --> ⊢ (γ * |x|) ^ 2 ≤ Real.sinh (γ * (↑x + ↑y * I).re) ^ 2 + Real.cos (γ * (↑x + ↑y * I).im) ^ 2
    · rw [re, mul_pow, sq_abs, ← mul_pow]; /-> ⊢ (γ * x) ^ 2 ≤ Real.sinh (γ * x) ^ 2 + Real.cos (γ * (↑x + ↑y * I).im) ^ 2 -/ exact le_add_of_le_of_nonneg (s _) (sq_nonneg _)
    --> ⊢ Real.cosh (π * (↑x + ↑y * I).re) / (Real.cosh (π * x) / 2) / (γ * |x|) = 2 / (γ * |x|)
    · rw [re]; /-> ⊢ Real.cosh (π * x) / (Real.cosh (π * x) / 2) / (γ * |x|) = 2 / (γ * |x|) -/ field_simp
  have a := key N (by simp [h0.le])
  --> a : ‖∫ (y : ℝ) in c..d, f (↑(↑↑N * h) + ↑y * I)‖ ≤ 2 / (γ * (↑N * h)) * |d - c|
  have b := key (-N) (by simp [h0.le])
  --> b : ‖∫ (y : ℝ) in c..d, f (↑(↑(-↑N) * h) + ↑y * I)‖ ≤ 2 / (γ * (↑N * h)) * |d - c|
  simp only [Int.cast_neg, Int.cast_natCast, neg_mul] at a b
  --> a : ‖∫ (y : ℝ) in c..d, f (↑(↑N * h) + ↑y * I)‖ ≤ 2 / (γ * (↑N * h)) * |d - c|
  --> b : ‖∫ (y : ℝ) in c..d, f (↑(-(↑N * h)) + ↑y * I)‖ ≤ 2 / (γ * (↑N * h)) * |d - c|
  rw [rect, hor, hor, add_sub_assoc, add_sub_cancel_left]
  --> ⊢ ‖(I * ∫ (y : ℝ) in c..d, f (↑(↑N * h) + ↑y * I)) - I * ∫ (y : ℝ) in c..d, f (↑(-(↑N * h)) + ↑y * I)‖ ≤ 2 * (2 / (γ * (↑N * h)) * |d - c|)
  refine (norm_sub_le _ _).trans ?_
  --> ⊢ ‖I * …‖ + ‖…‖ ≤ 2 * (2 / (γ * (↑N * h)) * |d - c|)
  simp only [norm_mul, norm_I]; /-> ⊢ 1 * ‖…‖ + 1 * ‖…‖ ≤ 2 * (2 / (γ * (↑N * h)) * |d - c|) -/ linarith

lemma real_poles (hγ : γ ∈ Ioo 0 π) (h0 : 0 < h) (N : ℕ) :
    rect (-(N * h)) (N * h) (-(1 / 2)) (1 / 2) (fun z => Fc γ z / wc h z) =
      (2 * h * ∑ n ∈ Finset.range N, yy γ ((n + 1 / 2) * h) : ℝ) := by
  have hc : (h : ℂ) ≠ 0 := by exact_mod_cast h0.ne'
  have d : ∀ z : ℂ, z.im ∈ Icc (-(1 / 2)) (1 / 2) → DifferentiableAt ℂ (Fc γ) z := fun z hz => by
    --> z : ℂ;  hz : z.im ∈ Icc (-(1 / 2)) (1 / 2)  ⊢ DifferentiableAt ℂ (Fc γ) z
    refine Fc_diff hγ hz.1 ?_ ?_ <;> rintro n rfl <;> have a := hz.2 <;> rw [mul_I_im, ofReal_re] at a <;>
      have : (0 : ℝ) ≤ n := Nat.cast_nonneg _
    --> n : ℕ;  hz : (↑(↑n + 1) * I).im ∈ Icc (-(1 / 2)) (1 / 2);  a : ↑n + 1 ≤ 1 / 2;  this : 0 ≤ ↑n
    --> ⊢ False
    · linarith
    --> n : ℕ;  hz : (↑((↑n + 1 / 2) * π / γ) * I).im ∈ Icc (-(1 / 2)) (1 / 2)
    --> a : (↑n + 1 / 2) * π / γ ≤ 1 / 2;  this : 0 ≤ ↑n  ⊢ False
    · rw [div_le_iff₀ hγ.1] at a; /-> a : (↑n + 1 / 2) * π ≤ 1 / 2 * γ -/ nlinarith [hγ.1, hγ.2]
  rw [residues (neg_le_self (by positivity)) (by norm_num) (Finset.Ico (-N : ℤ) N) (fun n => ((n + 1 / 2) * h : ℝ))
    (fun n => Fc γ ((n + 1 / 2) * h : ℝ) / ((2 * π / h : ℝ) * I))]
  --> ⊢ 2 * ↑π * I * ∑ i ∈ Finset.Ico (-↑N) ↑N, Fc γ ↑((↑i + 1 / 2) * h) / (↑(2 * π / h) * I) = …
  · have : ∑ n ∈ Finset.Ico (-N : ℤ) N, Fc γ ((n + 1 / 2) * h : ℝ) = (2 * ∑ n ∈ Finset.range N, yy γ ((n + 1 / 2) * h) : ℝ) := by
      induction N with
      --> ⊢ ∑ n ∈ Finset.Ico (-↑0) ↑0, Fc γ ↑((↑n + 1 / 2) * h) = ↑(2 * ∑ n ∈ Finset.range 0, yy γ ((↑n + 1 / 2) * h))
      | zero => simp
      | succ N ih =>
        --> ih : ∑ n ∈ Finset.Ico (-↑N) ↑N, Fc γ ↑((↑n + 1 / 2) * h) = ↑(2 * ∑ n ∈ Finset.range N, yy γ ((↑n + 1 / 2) * h))
        --> ⊢ ∑ n ∈ Finset.Ico (-↑(N + 1)) ↑(N + 1), Fc γ ↑((↑n + 1 / 2) * h) = ↑(2 * ∑ n ∈ Finset.range (N + 1), yy γ ((↑n + 1 / 2) * h))
        rw [show Finset.Ico (-(N + 1 : ℕ) : ℤ) (N + 1 : ℕ) = insert (-N - 1 : ℤ) (insert (N : ℤ) (Finset.Ico (-N : ℤ) N)) by
          ext; simp; omega, Finset.sum_insert (by simp), Finset.sum_insert (by simp), ih, Finset.sum_range_succ,
          show (((-N - 1 : ℤ) : ℝ) + 1 / 2) * h = -((N + 1 / 2) * h) by push_cast; ring, ofReal_neg, Fc_even,
          Int.cast_natCast, Fc_real (by positivity)]
        --> ⊢ ↑(yy γ ((↑N + 1 / 2) * h)) + (↑(yy γ ((↑N + 1 / 2) * h)) + ↑(2 * ∑ n ∈ Finset.range N, yy γ ((↑n + 1 / 2) * h))) = ↑(2 * (∑ x ∈ Finset.range N, yy γ ((↑x + 1 / 2) * h) + yy γ ((↑N + 1 / 2) * h)))
        push_cast; /-> ⊢ ↑(yy γ ((↑N + 1 / 2) * h)) + (↑(yy γ ((↑N + 1 / 2) * h)) + 2 * ∑ i ∈ Finset.range N, ↑(yy γ ((↑i + 1 / 2) * h))) = 2 * (∑ i ∈ Finset.range N, ↑(yy γ ((↑i + 1 / 2) * h)) + ↑(yy γ ((↑N + 1 / 2) * h))) -/ ring
    rw [← Finset.sum_div, this]; generalize ∑ n ∈ Finset.range N, yy γ ((n + 1 / 2) * h) = S
    --> S : ℝ  ⊢ 2 * ↑π * I * (↑(2 * S) / (↑(2 * π / h) * I)) = ↑(2 * h * S)
    push_cast; /-> ⊢ 2 * ↑π * I * (2 * ↑S / (2 * ↑π / ↑h * I)) = 2 * ↑h * ↑S -/ field_simp
  --> ⊢ InjOn (fun n => ↑((↑n + 1 / 2) * h)) ↑(Finset.Ico (-↑N) ↑N)
  · intro a _ b _ e; /-> a : ℤ;  a✝¹ : a ∈ ↑(Finset.Ico (-↑N) ↑N);  b : ℤ;  a✝ : b ∈ ↑(Finset.Ico (-↑N) ↑N);  e : (fun n => ↑((↑n + 1 / 2) * h)) a = (fun n => ↑((↑n + 1 / 2) * h)) b  ⊢ a = b -/ simpa [hc] using e
  --> ⊢ ∀ i ∈ Finset.Ico (-↑N) ↑N, ↑((↑i + 1 / 2) * h) ∈ Ioo (-(↑N * h)) (↑N * h) ×ℂ Ioo (-(1 / 2)) (1 / 2)
  · intro n hn
    --> n : ℤ;  hn : n ∈ Finset.Ico (-↑N) ↑N
    --> ⊢ ↑((↑n + 1 / 2) * h) ∈ Ioo (-(↑N * h)) (↑N * h) ×ℂ Ioo (-(1 / 2)) (1 / 2)
    rw [Finset.mem_Ico] at hn
    --> hn : -↑N ≤ n ∧ n < ↑N
    have a : (-N : ℝ) ≤ n := by exact_mod_cast hn.1
    have b : (n : ℝ) + 1 ≤ N := by exact_mod_cast hn.2
    rw [mem_reProdIm, ofReal_re, ofReal_im]
    --> ⊢ (↑n + 1 / 2) * h ∈ Ioo (-(↑N * h)) (↑N * h) ∧ 0 ∈ Ioo (-(1 / 2)) (1 / 2)
    exact ⟨⟨by nlinarith, by nlinarith⟩, by norm_num⟩
  --> ⊢ ∀ i ∈ Finset.Ico (-↑N) ↑N, HasRes (fun z => Fc γ z / wc h z) (↑((↑i + 1 / 2) * h)) (Fc γ ↑((↑i + 1 / 2) * h) / (↑(2 * π / h) * I))
  · intro n _
    --> n : ℤ;  a✝ : n ∈ Finset.Ico (-↑N) ↑N
    --> ⊢ HasRes (fun z => Fc γ z / wc h z) (↑((↑n + 1 / 2) * h)) (Fc γ ↑((↑n + 1 / 2) * h) / (↑(2 * π / h) * I))
    have e := (wc_zeros h0).2 ⟨n, rfl⟩
    --> e : wc h ↑((↑n + 1 / 2) * h) = 0
    refine hasRes_div (d _ (by rw [ofReal_im]; norm_num)).continuousAt
      ((((hasDerivAt_id' _).const_mul _).cexp.const_add 1).congr_deriv ?_) e (by simp [hc])
    --> ⊢ cexp (-(↑(2 * π / h) * I) * ↑((↑n + 1 / 2) * h)) * (-(↑(2 * π / h) * I) * 1) = ↑(2 * π / h) * I
    rw [eq_neg_of_add_eq_zero_right e]; /-> ⊢ -1 * (-(↑(2 * π / h) * I) * 1) = ↑(2 * π / h) * I -/ ring
  --> ⊢ ∀ z ∈ Icc (-(↑N * h)) (↑N * h) ×ℂ Icc (-(1 / 2)) (1 / 2), (∀ i ∈ Finset.Ico (-↑N) ↑N, z ≠ ↑((↑i + 1 / 2) * h)) → DifferentiableAt ℂ (fun z => Fc γ z / wc h z) z
  · intro z hz hn
    --> z : ℂ;  hz : z ∈ Icc (-(↑N * h)) (↑N * h) ×ℂ Icc (-(1 / 2)) (1 / 2)
    --> hn : ∀ i ∈ Finset.Ico (-↑N) ↑N, z ≠ ↑((↑i + 1 / 2) * h)
    refine (d z hz.2).div (by unfold wc; fun_prop) fun e => ?_
    --> e : wc h z = 0  ⊢ False
    obtain ⟨n, rfl⟩ := (wc_zeros h0).1 e
    --> n : ℤ;  hz : ↑((↑n + 1 / 2) * h) ∈ Icc (-(↑N * h)) (↑N * h) ×ℂ Icc (-(1 / 2)) (1 / 2)
    --> hn : ∀ i ∈ Finset.Ico (-↑N) ↑N, ↑((↑n + 1 / 2) * h) ≠ ↑((↑i + 1 / 2) * h)
    --> e : wc h ↑((↑n + 1 / 2) * h) = 0
    obtain ⟨a, b⟩ := hz.1
    --> a : -(↑N * h) ≤ (↑((↑n + 1 / 2) * h)).re;  b : (↑((↑n + 1 / 2) * h)).re ≤ ↑N * h
    rw [ofReal_re] at a b
    --> a : -(↑N * h) ≤ (↑n + 1 / 2) * h;  b : (↑n + 1 / 2) * h ≤ ↑N * h
    have a : -N - 1 < n := by exact_mod_cast (by nlinarith : (-N - 1 : ℝ) < n)
    exact hn n (Finset.mem_Ico.2 ⟨by omega, by exact_mod_cast (by nlinarith : (n : ℝ) < N)⟩) rfl

def poleA (γ h : ℝ) (A : ℕ) : ℝ := ∑ n ∈ Finset.range A,
  Real.sin (γ * (n + 1)) / Real.cos (γ * (n + 1)) / (1 + Real.exp (2 * π / h * (n + 1)))
def poleB (γ h : ℝ) (B : ℕ) : ℝ := ∑ n ∈ Finset.range B,
  Real.cos (π * ((n + 1 / 2) * π / γ)) / Real.sin (π * ((n + 1 / 2) * π / γ)) / (1 + Real.exp (2 * π / h * ((n + 1 / 2) * π / γ)))

/-- The line at height `Y` has `A` poles of the first family and `B` of the second below it, all distinct. -/
def Height (γ Y : ℝ) (A B : ℕ) : Prop :=
  1 < Y ∧ A < Y ∧ Y < A + 1 ∧ (B - 1 / 2) * π / γ < Y ∧ Y < (B + 1 / 2) * π / γ ∧
    0 < |Real.sin (π * Y)| ∧ 0 < |Real.cos (γ * Y)| ∧ ∀ n < A, 0 < |Real.cos (γ * (n + 1))|

lemma imag_poles (hγ : γ ∈ Ioo 0 π) (h0 : 0 < h) {Y A B} (H : Height γ Y A B) {X : ℝ} (X0 : 0 < X) :
    rect (-X) X (1 / 2) Y (fun z => Fc γ z / wc h z) = (2 * poleA γ h A - 2 * π / γ * poleB γ h B : ℝ) := by
  obtain ⟨Y1, A1, A2, B1, B2, -, -, nc⟩ := H
  --> Y1 : 1 < Y;  A1 : ↑A < Y;  A2 : Y < ↑A + 1;  B1 : (↑B - 1 / 2) * π / γ < Y
  --> B2 : Y < (↑B + 1 / 2) * π / γ;  nc : ∀ n < A, 0 < |Real.cos (γ * (↑n + 1))|
  have g0 := hγ.1
  --> g0 : 0 < γ
  have gc : (γ : ℂ) ≠ 0 := by exact_mod_cast g0.ne'
  have inA : ∀ n : ℕ, (n + 1 : ℝ) ≤ Y → n < A := fun n a => by exact_mod_cast (by linarith : (n : ℝ) < A)
  have ltB : ∀ n < B, ((n : ℝ) + 1 / 2) * π / γ ∈ Ioo (1 / 2) Y := fun n a => by
    --> n : ℕ;  a : n < B  ⊢ (↑n + 1 / 2) * π / γ ∈ Ioo (1 / 2) Y
    have : (n : ℝ) + 1 ≤ B := by exact_mod_cast a
    have : (0 : ℝ) ≤ n := Nat.cast_nonneg _
    exact ⟨by rw [lt_div_iff₀ g0]; nlinarith [hγ.2], lt_of_le_of_lt (by gcongr; linarith) B1⟩
  have c0 : ∀ n : ℕ, Real.cos (γ * ((n + 1 / 2) * π / γ)) = 0 := fun n => Real.cos_eq_zero_iff.2 ⟨n, by push_cast; /-> n : ℕ  ⊢ γ * ((↑n + 1 / 2) * π / γ) = (2 * ↑n + 1) * π / 2 -/ field_simp⟩
  have ne : ∀ n : ℕ, ∀ m < B, (n + 1 : ℝ) ≠ (m + 1 / 2) * π / γ := fun n m hm e =>
    abs_pos.1 (nc n (inA n (e ▸ (ltB m hm).2.le))) (e ▸ c0 m)
  have wi : ∀ y : ℝ, wc h (y * I) = (1 + Real.exp (2 * π / h * y) : ℝ) := fun y => by
    --> y : ℝ  ⊢ wc h (↑y * I) = ↑(1 + rexp (2 * π / h * y))
    simpa only [Int.cast_zero, zero_mul, ofReal_zero, zero_add] using wc_side h0 0 y
  have wn : ∀ y : ℝ, wc h (y * I) ≠ 0 := fun y => by rw [wi, ofReal_ne_zero]; /-> y : ℝ  ⊢ 1 + rexp (2 * π / h * y) ≠ 0 -/ positivity
  have wcn : Continuous (wc h) := by unfold wc; /-> ⊢ Continuous fun z => 1 + cexp (-(↑(2 * π / h) * I) * z) -/ fun_prop
  have si : ∀ a y : ℝ, sinh (a * (y * I)) = Real.sin (a * y) * I := fun a y => by simp [← mul_assoc, sinh_mul_I]
  have co : ∀ a y : ℝ, cosh (a * (y * I)) = Real.cos (a * y) := fun a y => by simp [← mul_assoc, cosh_mul_I]
  let P : ℕ ⊕ ℕ → ℝ := Sum.elim (fun n => n + 1) fun n => (n + 1 / 2) * π / γ
  let r : ℕ ⊕ ℕ → ℝ := fun i => Sum.elim (fun _ => 2 * (Real.sin (γ * P i) / Real.cos (γ * P i)))
    (fun _ => -(2 * π / γ * (Real.cos (π * P i) / Real.sin (π * P i)))) i
  rw [residues (by linarith) (by linarith) ((Finset.range A).disjSum (Finset.range B)) (fun i => P i * I)
    (fun i => r i / wc h (P i * I) / (2 * π * I))]
  --> ⊢ 2 * ↑π * I * ∑ i ∈ (Finset.range A).disjSum (Finset.range B), ↑(r i) / wc h (↑(P i) * I) / (2 * ↑π * I) = …
  · rw [← Finset.sum_div, mul_div_cancel₀ _ (by simp)]
    --> ⊢ ∑ i ∈ …, ↑(r i) / wc h (↑(P i) * I) = …
    simp only [wi, ← ofReal_div, ← ofReal_sum]; congr 1
    --> ⊢ ∑ i ∈ …, r i / (1 + rexp (2 * π / h * P i)) = 2 * poleA γ h A - 2 * π / γ * poleB γ h B
    simp only [Finset.sum_disjSum, poleA, poleB, Finset.mul_sum, r, P, Sum.elim_inl, Sum.elim_inr, neg_div,
      Finset.sum_neg_distrib, mul_div_assoc, sub_eq_add_neg]
  --> ⊢ InjOn (fun i => ↑(P i) * I) ↑((Finset.range A).disjSum (Finset.range B))
  · intro a ha b hb e
    --> a : ℕ ⊕ ℕ;  ha : a ∈ ↑((Finset.range A).disjSum (Finset.range B));  b : ℕ ⊕ ℕ
    --> hb : b ∈ ↑((Finset.range A).disjSum (Finset.range B))
    --> e : (fun i => ↑(P i) * I) a = (fun i => ↑(P i) * I) b  ⊢ a = b
    have e : P a = P b := by simpa using e
    rcases a with a | a <;> rcases b with b | b
    --> a : ℕ;  ha : Sum.inl a ∈ ↑((Finset.range A).disjSum (Finset.range B));  b : ℕ
    --> hb : Sum.inl b ∈ ↑((Finset.range A).disjSum (Finset.range B))
    --> e✝ : (fun i => ↑(P i) * I) (Sum.inl a) = (fun i => ↑(P i) * I) (Sum.inl b)
    --> e : P (Sum.inl a) = P (Sum.inl b)  ⊢ Sum.inl a = Sum.inl b
    · simpa [P] using e
    --> a : ℕ;  ha : Sum.inl a ∈ ↑((Finset.range A).disjSum (Finset.range B));  b : ℕ
    --> hb : Sum.inr b ∈ ↑((Finset.range A).disjSum (Finset.range B))
    --> e✝ : (fun i => ↑(P i) * I) (Sum.inl a) = (fun i => ↑(P i) * I) (Sum.inr b)
    --> e : P (Sum.inl a) = P (Sum.inr b)  ⊢ Sum.inl a = Sum.inr b
    · exact (ne a b (by simpa using hb) e).elim
    --> a : ℕ;  ha : Sum.inr a ∈ ↑((Finset.range A).disjSum (Finset.range B));  b : ℕ
    --> hb : Sum.inl b ∈ ↑((Finset.range A).disjSum (Finset.range B))
    --> e✝ : (fun i => ↑(P i) * I) (Sum.inr a) = (fun i => ↑(P i) * I) (Sum.inl b)
    --> e : P (Sum.inr a) = P (Sum.inl b)  ⊢ Sum.inr a = Sum.inl b
    · exact (ne b a (by simpa using ha) e.symm).elim
    --> a : ℕ;  ha : Sum.inr a ∈ ↑((Finset.range A).disjSum (Finset.range B));  b : ℕ
    --> hb : Sum.inr b ∈ ↑((Finset.range A).disjSum (Finset.range B))
    --> e✝ : (fun i => ↑(P i) * I) (Sum.inr a) = (fun i => ↑(P i) * I) (Sum.inr b)
    --> e : P (Sum.inr a) = P (Sum.inr b)  ⊢ Sum.inr a = Sum.inr b
    · simpa [P, g0.ne'] using e
  --> ⊢ ∀ i ∈ (Finset.range A).disjSum (Finset.range B), ↑(P i) * I ∈ Ioo (-X) X ×ℂ Ioo (1 / 2) Y
  · intro i hi
    --> i : ℕ ⊕ ℕ;  hi : i ∈ (Finset.range A).disjSum (Finset.range B)
    refine ⟨by simpa, ?_⟩
    --> ⊢ ↑(P i) * I ∈ im ⁻¹' Ioo (1 / 2) Y
    rw [mem_preimage, mul_I_im, ofReal_re]
    --> ⊢ P i ∈ Ioo (1 / 2) Y
    rcases i with n | n
    --> n : ℕ;  hi : Sum.inl n ∈ (Finset.range A).disjSum (Finset.range B)  ⊢ P (Sum.inl n) ∈ Ioo (1 / 2) Y
    · have : (n : ℝ) + 1 ≤ A := by exact_mod_cast (by simpa using hi : n < A)
      have : (0 : ℝ) ≤ n := Nat.cast_nonneg _
      constructor <;> simp only [P, Sum.elim_inl] <;> linarith
    --> n : ℕ;  hi : Sum.inr n ∈ (Finset.range A).disjSum (Finset.range B)  ⊢ P (Sum.inr n) ∈ Ioo (1 / 2) Y
    · exact ltB n (by simpa using hi)
  --> ⊢ ∀ i ∈ (Finset.range A).disjSum (Finset.range B), HasRes (fun z => Fc γ z / wc h z) (↑(P i) * I) (↑(r i) / wc h (↑(P i) * I) / (2 * ↑π * I))
  · intro i hi
    --> i : ℕ ⊕ ℕ;  hi : i ∈ (Finset.range A).disjSum (Finset.range B)
    have p0 : (P i : ℂ) * I ≠ 0 := mul_ne_zero (ofReal_ne_zero.2 (by cases i <;> simp only [P, Sum.elim_inl, Sum.elim_inr] <;> positivity)) I_ne_zero
    rcases i with n | n
    --> n : ℕ;  hi : Sum.inl n ∈ (Finset.range A).disjSum (Finset.range B);  p0 : ↑(P (Sum.inl n)) * I ≠ 0
    --> ⊢ HasRes (fun z => Fc γ z / wc h z) (↑(P (Sum.inl n)) * I) (↑(r (Sum.inl n)) / wc h (↑(P (Sum.inl n)) * I) / (2 * ↑π * I))
    · have a : Real.sin (π * P (.inl n)) = 0 := Real.sin_eq_zero_iff.2 ⟨n + 1, by simp [P, mul_comm]⟩
      have b : (Real.cos (γ * P (.inl n)) : ℂ) ≠ 0 := ofReal_ne_zero.2 (abs_pos.1 (nc n (by simpa using hi)))
      simp only [r, Sum.elim_inl]
      --> ⊢ HasRes (fun z => Fc γ z / wc h z) (↑(P (Sum.inl n)) * I) (↑(2 * (Real.sin (γ * P (Sum.inl n)) / Real.cos (γ * P (Sum.inl n)))) / wc h (↑(P (Sum.inl n)) * I) / (2 * ↑π * I))
      generalize P (.inl n) = y at *
      --> y : ℝ;  p0 : ↑y * I ≠ 0;  a : Real.sin (π * y) = 0;  b : ↑(Real.cos (γ * y)) ≠ 0
      --> ⊢ HasRes (fun z => Fc γ z / wc h z) (↑y * I) (↑(2 * (Real.sin (γ * y) / Real.cos (γ * y))) / wc h (↑y * I) / (2 * ↑π * I))
      have c : (Real.cos (π * y) : ℂ) ≠ 0 := ofReal_ne_zero.2 fun e => by simpa [a, e] using Real.sin_sq_add_cos_sq (π * y)
      refine (hasRes_div (u := fun z => sinh ((π - γ : ℝ) * z)) (by fun_prop) ((hasDerivAt_id' (y * I)).const_mul (π : ℂ)).csinh
        (by rw [si, a]; simp) (by rw [co]; exact mul_ne_zero c (by simp))).affine (u := fun z => (cosh (γ * z) * wc h z)⁻¹) (v := fun _ => 0)
        (.inv₀ (by fun_prop) (by rw [co]; exact mul_ne_zero b (wn y))) continuousAt_const
        ((eventually_ne_nhds p0).mono fun z hz => by simp only [Fc_eq hz]; ring) ?_
      --> ⊢ … / (2 * ↑π * I) = sinh (↑(π - γ) * (↑y * I)) / (cosh (↑π * (↑y * I)) * (↑π * 1)) * (cosh (↑γ * (↑y * I)) * wc h (↑y * I))⁻¹
      simp only [si, co]; rw [sub_mul, Real.sin_sub, a]
      --> ⊢ … = ↑(0 * Real.cos (γ * y) - Real.cos (π * y) * Real.sin (γ * y)) * I / (↑(Real.cos (π * y)) * (↑π * 1)) * (↑(Real.cos (γ * y)) * wc h (↑y * I))⁻¹
      simp only [ofReal_mul, ofReal_div, ofReal_sub, ofReal_zero, ofReal_ofNat]
      --> ⊢ 2 * (↑(Real.sin (γ * y)) / ↑(Real.cos (γ * y))) / wc h (↑y * I) / (2 * ↑π * I) = (0 * ↑(Real.cos (γ * y)) - ↑(Real.cos (π * y)) * ↑(Real.sin (γ * y))) * I / (↑(Real.cos (π * y)) * (↑π * 1)) * …
      have := wn y
      --> this : wc h (↑y * I) ≠ 0
      generalize (Real.cos (π * y) : ℂ) = u at *; generalize (Real.cos (γ * y) : ℂ) = v at *; generalize wc h (y * I) = w at *
      --> u : ℂ;  c : u ≠ 0;  v : ℂ;  b : v ≠ 0;  w : ℂ;  this : w ≠ 0
      --> ⊢ 2 * (↑(Real.sin (γ * y)) / v) / w / (2 * ↑π * I) = (0 * v - u * ↑(Real.sin (γ * y))) * I / (u * (↑π * 1)) * (v * w)⁻¹
      field_simp; /-> ⊢ ↑(Real.sin (γ * y)) * u = I ^ 2 * (v * 0 - ↑(Real.sin (γ * y)) * u) -/ simp
    --> n : ℕ;  hi : Sum.inr n ∈ (Finset.range A).disjSum (Finset.range B);  p0 : ↑(P (Sum.inr n)) * I ≠ 0
    --> ⊢ HasRes (fun z => Fc γ z / wc h z) (↑(P (Sum.inr n)) * I) (↑(r (Sum.inr n)) / wc h (↑(P (Sum.inr n)) * I) / (2 * ↑π * I))
    · have a : Real.cos (γ * P (.inr n)) = 0 := c0 n
      have b : (Real.sin (π * P (.inr n)) : ℂ) ≠ 0 := ofReal_ne_zero.2 fun e => by
        --> e : Real.sin (π * P (Sum.inr n)) = 0  ⊢ False
        obtain ⟨k, e⟩ := Real.sin_eq_zero_iff.1 e
        --> k : ℤ;  e : ↑k * π = π * P (Sum.inr n)
        have e : k = ((n : ℝ) + 1 / 2) * π / γ := mul_left_cancel₀ Real.pi_ne_zero ((mul_comm _ _).trans e)
        have : 0 < k := by exact_mod_cast (by rw [e]; positivity : (0 : ℝ) < k)
        obtain ⟨m, rfl⟩ : ∃ m : ℕ, k = m + 1 := ⟨(k - 1).toNat, by omega⟩
        exact ne m n (by simpa using hi) (by simpa using e)
      simp only [r, Sum.elim_inr]
      --> ⊢ HasRes (fun z => Fc γ z / wc h z) (↑(P (Sum.inr n)) * I) (↑(-(2 * π / γ * (Real.cos (π * P (Sum.inr n)) / Real.sin (π * P (Sum.inr n))))) / wc h (↑(P (Sum.inr n)) * I) / (2 * ↑π * I))
      generalize P (.inr n) = y at *
      --> y : ℝ;  p0 : ↑y * I ≠ 0;  a : Real.cos (γ * y) = 0;  b : ↑(Real.sin (π * y)) ≠ 0
      --> ⊢ HasRes (fun z => Fc γ z / wc h z) (↑y * I) (↑(-(2 * π / γ * (Real.cos (π * y) / Real.sin (π * y)))) / wc h (↑y * I) / (2 * ↑π * I))
      have c : (Real.sin (γ * y) : ℂ) ≠ 0 := ofReal_ne_zero.2 fun e => by simpa [a, e] using Real.sin_sq_add_cos_sq (γ * y)
      refine (hasRes_div (u := fun z => sinh ((π - γ : ℝ) * z)) (by fun_prop) ((hasDerivAt_id' (y * I)).const_mul (γ : ℂ)).ccosh
        (by rw [co, a]; simp) (by rw [si]; exact mul_ne_zero (mul_ne_zero c I_ne_zero) (by simpa using gc))).affine
        (u := fun z => (sinh (π * z) * wc h z)⁻¹) (v := fun _ => 0)
        (.inv₀ (by fun_prop) (by rw [si]; exact mul_ne_zero (mul_ne_zero b I_ne_zero) (wn y))) continuousAt_const
        ((eventually_ne_nhds p0).mono fun z hz => by simp only [Fc_eq hz]; ring) ?_
      --> ⊢ … / (2 * ↑π * I) = sinh (↑(π - γ) * (↑y * I)) / (sinh (↑γ * (↑y * I)) * (↑γ * 1)) * (sinh (↑π * (↑y * I)) * wc h (↑y * I))⁻¹
      simp only [si, co]; rw [sub_mul, Real.sin_sub, a]
      --> ⊢ … = ↑(Real.sin (π * y) * 0 - Real.cos (π * y) * Real.sin (γ * y)) * I / (↑(Real.sin (γ * y)) * I * (↑γ * 1)) * (↑(Real.sin (π * y)) * I * wc h (↑y * I))⁻¹
      simp only [ofReal_mul, ofReal_div, ofReal_sub, ofReal_zero, ofReal_ofNat, ofReal_neg]
      --> ⊢ -(2 * ↑π / ↑γ * (↑(Real.cos (π * y)) / ↑(Real.sin (π * y)))) / wc h (↑y * I) / (2 * ↑π * I) = (↑(Real.sin (π * y)) * 0 - ↑(Real.cos (π * y)) * ↑(Real.sin (γ * y))) * I / … * …
      have := wn y
      --> this : wc h (↑y * I) ≠ 0
      generalize (Real.sin (π * y) : ℂ) = u at *; generalize (Real.sin (γ * y) : ℂ) = v at *; generalize wc h (y * I) = w at *
      --> u : ℂ;  b : u ≠ 0;  v : ℂ;  c : v ≠ 0;  w : ℂ;  this : w ≠ 0
      --> ⊢ -(2 * ↑π / ↑γ * (↑(Real.cos (π * y)) / u)) / w / (2 * ↑π * I) = (u * 0 - ↑(Real.cos (π * y)) * v) * I / (v * I * (↑γ * 1)) * (u * I * w)⁻¹
      field_simp; /-> ⊢ -(↑(Real.cos (π * y)) * v) = u * 0 - ↑(Real.cos (π * y)) * v -/ ring
  --> ⊢ ∀ z ∈ Icc (-X) X ×ℂ Icc (1 / 2) Y, (∀ i ∈ (Finset.range A).disjSum (Finset.range B), z ≠ ↑(P i) * I) → DifferentiableAt ℂ (fun z => Fc γ z / wc h z) z
  · intro z hz hn
    --> z : ℂ;  hz : z ∈ Icc (-X) X ×ℂ Icc (1 / 2) Y
    --> hn : ∀ i ∈ (Finset.range A).disjSum (Finset.range B), z ≠ ↑(P i) * I
    obtain ⟨a, b⟩ := hz.2
    --> a : 1 / 2 ≤ z.im;  b : z.im ≤ Y
    refine (Fc_diff hγ (by linarith) ?_ ?_).div (by unfold wc; fun_prop) (wc_ne h0 (by linarith)) <;>
      rintro n rfl <;> rw [mul_I_im, ofReal_re] at b
    --> n : ℕ;  hz : ↑(↑n + 1) * I ∈ Icc (-X) X ×ℂ Icc (1 / 2) Y
    --> hn : ∀ i ∈ (Finset.range A).disjSum (Finset.range B), ↑(↑n + 1) * I ≠ ↑(P i) * I
    --> a : 1 / 2 ≤ (↑(↑n + 1) * I).im;  b : ↑n + 1 ≤ Y  ⊢ False
    · exact hn (.inl n) (by simpa using inA n b) rfl
    --> n : ℕ;  hz : ↑((↑n + 1 / 2) * π / γ) * I ∈ Icc (-X) X ×ℂ Icc (1 / 2) Y
    --> hn : ∀ i ∈ (Finset.range A).disjSum (Finset.range B), ↑((↑n + 1 / 2) * π / γ) * I ≠ ↑(P i) * I
    --> a : 1 / 2 ≤ (↑((↑n + 1 / 2) * π / γ) * I).im;  b : (↑n + 1 / 2) * π / γ ≤ Y  ⊢ False
    · refine hn (.inr n) ?_ rfl
      --> ⊢ Sum.inr n ∈ (Finset.range A).disjSum (Finset.range B)
      simpa [div_lt_div_iff_of_pos_right g0, Real.pi_pos] using b.trans_lt B2

lemma yy_le (hγ : γ ∈ Ioo 0 π) {x : ℝ} (hx : 0 ≤ x) : |yy γ x| ≤ 2 * Real.exp (-(2 * γ * x)) := by
  obtain ⟨a, b⟩ := ratio_le (a := π - γ) (b := π) (by linarith [hγ.2]) (by linarith [hγ.1]) x
  --> a : 0 ≤ Real.sinh ((π - γ) * x) / Real.sinh (π * x)
  --> b : Real.sinh ((π - γ) * x) / Real.sinh (π * x) ≤ rexp (-(π - (π - γ)) * |x|)
  rw [abs_of_nonneg hx] at b
  --> b : Real.sinh ((π - γ) * x) / Real.sinh (π * x) ≤ rexp (-(π - (π - γ)) * x)
  rw [yy, abs_of_nonneg (by positivity)]
  --> ⊢ Real.sinh ((π - γ) * x) / Real.sinh (π * x) / Real.cosh (γ * x) ≤ 2 * rexp (-(2 * γ * x))
  refine (div_le_div₀ (d := Real.exp (γ * x) / 2) (by positivity) b (by positivity) ?_).trans_eq ?_
  --> ⊢ rexp (γ * x) / 2 ≤ Real.cosh (γ * x)
  · rw [Real.cosh_eq]; /-> ⊢ rexp (γ * x) / 2 ≤ (rexp (γ * x) + rexp (-(γ * x))) / 2 -/ linarith [Real.exp_pos (-(γ * x))]
  --> ⊢ rexp (-(π - (π - γ)) * x) / (rexp (γ * x) / 2) = 2 * rexp (-(2 * γ * x))
  · rw [div_div_eq_mul_div, mul_div_right_comm, ← Real.exp_sub]; /-> ⊢ rexp (-(π - (π - γ)) * x - γ * x) * 2 = 2 * rexp (-(2 * γ * x)) -/ ring_nf

def nodes (γ h : ℝ) : ℝ := ∑' n : ℕ, yy γ ((n + 1 / 2) * h)

lemma nodes_tail (hγ : γ ∈ Ioo 0 π) (h0 : 0 < h) (N : ℕ) : Summable (fun n : ℕ => yy γ ((n + 1 / 2) * h)) ∧
    |nodes γ h - ∑ n ∈ Finset.range N, yy γ ((n + 1 / 2) * h)| ≤ 2 * Real.exp (-(2 * γ * h * N)) / (1 - Real.exp (-(2 * γ * h))) := by
  have g0 := hγ.1
  --> g0 : 0 < γ
  have g := (hasSum_geometric_of_lt_one (r := Real.exp (-(2 * γ * h))) (by positivity) (by simp; positivity)).mul_left
    (2 * Real.exp (-(2 * γ * h * N)))
  --> g : HasSum (fun i => 2 * rexp (-(2 * γ * h * ↑N)) * rexp (-(2 * γ * h)) ^ i) (2 * rexp (-(2 * γ * h * ↑N)) * (1 - rexp (-(2 * γ * h)))⁻¹)
  have b : ∀ n : ℕ, ‖yy γ (((n + N : ℕ) + 1 / 2) * h)‖ ≤ 2 * Real.exp (-(2 * γ * h * N)) * Real.exp (-(2 * γ * h)) ^ n := fun n => by
    --> n : ℕ  ⊢ ‖yy γ ((↑(n + N) + 1 / 2) * h)‖ ≤ 2 * rexp (-(2 * γ * h * ↑N)) * rexp (-(2 * γ * h)) ^ n
    refine (yy_le hγ (by positivity)).trans ?_
    --> ⊢ 2 * rexp (-(2 * γ * ((↑(n + N) + 1 / 2) * h))) ≤ 2 * rexp (-(2 * γ * h * ↑N)) * rexp (-(2 * γ * h)) ^ n
    rw [mul_assoc 2 (Real.exp _), ← Real.exp_nat_mul, ← Real.exp_add]; gcongr; push_cast; /-> ⊢ -(2 * γ * ((↑n + ↑N + 1 / 2) * h)) ≤ -(2 * γ * h * ↑N) + ↑n * -(2 * γ * h) -/ nlinarith [mul_pos g0 h0]
  have s := (summable_nat_add_iff (f := fun n : ℕ => yy γ ((n + 1 / 2) * h)) N).1 (g.summable.of_norm_bounded b)
  --> s : Summable fun n => yy γ ((↑n + 1 / 2) * h)
  refine ⟨s, ?_⟩
  --> ⊢ |nodes γ h - ∑ n ∈ Finset.range N, yy γ ((↑n + 1 / 2) * h)| ≤ 2 * rexp (-(2 * γ * h * ↑N)) / (1 - rexp (-(2 * γ * h)))
  rw [nodes, ← s.sum_add_tsum_nat_add N, add_sub_cancel_left]
  --> ⊢ |∑' (i : ℕ), yy γ ((↑(i + N) + 1 / 2) * h)| ≤ 2 * rexp (-(2 * γ * h * ↑N)) / (1 - rexp (-(2 * γ * h)))
  exact tsum_of_norm_bounded g b

def topErr (γ h Y : ℝ) : ℝ := 8 / γ / |Real.sin (π * Y)| / |Real.cos (γ * Y)| / (Real.exp (2 * π / h * Y) - 1)

theorem trapezoid (hγ : γ ∈ Ioo 0 π) (h0 : 0 < h) {Y A B} (H : Height γ Y A B) :
    |(∫ w, yy γ w) - (2 * h * nodes γ h + 4 * poleA γ h A - 4 * π / γ * poleB γ h B)| ≤ topErr γ h Y := by
  have ⟨Y1, _, _, _, _, μ, ν, _⟩ := H
  --> Y1 : 1 < Y;  left✝³ : ↑A < Y;  left✝² : Y < ↑A + 1;  left✝¹ : (↑B - 1 / 2) * π / γ < Y
  --> left✝ : Y < (↑B + 1 / 2) * π / γ;  μ : 0 < |Real.sin (π * Y)|;  ν : 0 < |Real.cos (γ * Y)|
  --> right✝ : ∀ n < A, 0 < |Real.cos (γ * (↑n + 1))|
  have g0 := hγ.1
  --> g0 : 0 < γ
  have T := tendsto_natCast_atTop_atTop.atTop_mul_const h0
  --> T : Tendsto (fun x => ↑x * h) atTop atTop
  let f := fun z => Fc γ z / wc h z
  have hf : ∀ (n : ℤ) (y : ℝ), ‖f ((n * h : ℝ) + y * I)‖ ≤ ‖Fc γ ((n * h : ℝ) + y * I)‖ := fun n y => by
    --> n : ℤ;  y : ℝ  ⊢ ‖f (↑(↑n * h) + ↑y * I)‖ ≤ ‖Fc γ (↑(↑n * h) + ↑y * I)‖
    simp only [f]; rw [norm_div, wc_side h0, norm_real, Real.norm_of_nonneg (by positivity)]
    --> ⊢ ‖Fc γ (↑(↑n * h) + ↑y * I)‖ / (1 + rexp (2 * π / h * y)) ≤ ‖Fc γ (↑(↑n * h) + ↑y * I)‖
    exact div_le_self (norm_nonneg _) (by simp; /-> ⊢ 0 ≤ rexp (2 * π / h * y) -/ positivity)
  have d : ∀ z : ℂ, z.im ∈ Icc (-(1 / 2)) (1 / 2) → DifferentiableAt ℂ (Fc γ) z := fun z hz => by
    --> z : ℂ;  hz : z.im ∈ Icc (-(1 / 2)) (1 / 2)  ⊢ DifferentiableAt ℂ (Fc γ) z
    refine Fc_diff hγ hz.1 ?_ ?_ <;> rintro n rfl <;> have a := hz.2 <;> rw [mul_I_im, ofReal_re] at a <;>
      have : (0 : ℝ) ≤ n := Nat.cast_nonneg _
    --> n : ℕ;  hz : (↑(↑n + 1) * I).im ∈ Icc (-(1 / 2)) (1 / 2);  a : ↑n + 1 ≤ 1 / 2;  this : 0 ≤ ↑n
    --> ⊢ False
    · linarith
    --> n : ℕ;  hz : (↑((↑n + 1 / 2) * π / γ) * I).im ∈ Icc (-(1 / 2)) (1 / 2)
    --> a : (↑n + 1 / 2) * π / γ ≤ 1 / 2;  this : 0 ≤ ↑n  ⊢ False
    · rw [div_le_iff₀ hγ.1] at a; nlinarith [hγ.1, hγ.2]
  have lim := ((((intervalIntegral_tendsto_integral (yy_int hγ) (tendsto_neg_atTop_atBot.comp T) T).sub
    ((((nodes_tail hγ h0 0).1.hasSum.tendsto_sum_nat.const_mul (2 * h)).add_const (4 * poleA γ h A)).sub_const
      (4 * π / γ * poleB γ h B))).ofReal.add (sides hγ h0 0 (1 / 2) (f := Fc γ) fun _ _ => le_rfl)).add
      ((sides hγ h0 (-(1 / 2)) (1 / 2) hf).add ((sides hγ h0 (1 / 2) Y hf).const_mul 2))).norm
  simp only [mul_zero, add_zero, norm_real] at lim
  refine le_of_tendsto lim ?_
  filter_upwards [T.eventually_gt_atTop 0] with N hN
  --> N : ℕ;  hN : 0 < ↑N * h  ⊢ (long)
  have e0 : rect (-(N * h)) (N * h) 0 (1 / 2) (Fc γ) = 0 := by
    rw [residues (by linarith) (by norm_num) (∅ : Finset ℕ) 0 0 _ (by simp) (by simp) (by simp)
      fun z hz _ => d z ⟨by linarith [hz.2.1], hz.2.2⟩]; /-> ⊢ 2 * ↑π * I * ∑ i ∈ ∅, 0 i = 0 -/ simp
  have e1 : hor h (Fc γ) 0 N = (∫ x in -(N * h)..N * h, yy γ x : ℝ) := by
    rw [← intervalIntegral.integral_ofReal]
    --> ⊢ hor h (Fc γ) 0 N = ∫ (x : ℝ) in -(↑N * h)..↑N * h, ↑(yy γ x)
    exact intervalIntegral.integral_congr_ae ((Measure.ae_ne volume 0).mono fun x hx _ => by simp [Fc_real hx])
  have e2 : hor h f (-(1 / 2)) N = hor h (Fc γ) (1 / 2) N - hor h f (1 / 2) N := by
    have c : Continuous fun x : ℝ => Fc γ (x + (1 / 2 : ℝ) * I) := continuous_iff_continuousAt.2 fun x =>
      (d _ (by norm_num)).continuousAt.comp (f := fun x : ℝ => x + (1 / 2 : ℝ) * I) (by fun_prop)
    have n : ∀ x : ℝ, wc h (x + (1 / 2 : ℝ) * I) ≠ 0 := fun x => wc_ne h0 (by simp)
    have c2 : Continuous fun x : ℝ => f (x + (1 / 2 : ℝ) * I) := c.div (by unfold wc; fun_prop) n
    rw [hor, hor, hor, ← intervalIntegral.integral_sub (c.intervalIntegrable _ _) (c2.intervalIntegrable _ _)]
    --> ⊢ ∫ (x : ℝ) in -(↑N * h)..↑N * h, f (↑x + ↑(-(1 / 2)) * I) = ∫ (x : ℝ) in -(↑N * h)..↑N * h, Fc γ (↑x + ↑(1 / 2) * I) - f (↑x + ↑(1 / 2) * I)
    have := intervalIntegral.integral_comp_neg (a := -(N * h)) (b := N * h) fun x : ℝ => f (x + (-(1 / 2) : ℝ) * I)
    --> this : ∫ (x : ℝ) in -(↑N * h)..↑N * h, f (↑(-x) + ↑(-(1 / 2)) * I) = ∫ (x : ℝ) in -(↑N * h)..- -(↑N * h), f (↑x + ↑(-(1 / 2)) * I)
    rw [neg_neg] at this
    --> this : … = ∫ (x : ℝ) in -(↑N * h)..↑N * h, f (↑x + ↑(-(1 / 2)) * I)
    rw [← this]; congr 1; funext x
    --> x : ℝ  ⊢ f (↑(-x) + ↑(-(1 / 2)) * I) = Fc γ (↑x + ↑(1 / 2) * I) - f (↑x + ↑(1 / 2) * I)
    have := n x
    --> this : wc h (↑x + ↑(1 / 2) * I) ≠ 0
    rw [ofReal_neg, ofReal_neg, neg_mul, ← neg_add]
    --> ⊢ f (-(↑x + ↑(1 / 2) * I)) = Fc γ (↑x + ↑(1 / 2) * I) - f (↑x + ↑(1 / 2) * I)
    generalize x + (1 / 2 : ℝ) * I = z at this
    --> z : ℂ;  this : wc h z ≠ 0  ⊢ f (-z) = Fc γ z - f z
    simp only [f, Fc_even, wc, mul_neg, exp_neg] at this ⊢
    --> this : 1 + cexp (-(↑(2 * π / h) * I) * z) ≠ 0
    --> ⊢ Fc γ z / (1 + (cexp (-(↑(2 * π / h) * I) * z))⁻¹) = Fc γ z - Fc γ z / (1 + cexp (-(↑(2 * π / h) * I) * z))
    have := exp_ne_zero (-((2 * π / h : ℝ) * I) * z)
    --> this : cexp (-(↑(2 * π / h) * I) * z) ≠ 0
    generalize exp (-((2 * π / h : ℝ) * I) * z) = u at *
    --> u : ℂ;  this✝ : 1 + u ≠ 0;  this : u ≠ 0  ⊢ Fc γ z / (1 + u⁻¹) = Fc γ z - Fc γ z / (1 + u)
    rw [show 1 + u⁻¹ = (1 + u) / u by field_simp; ring]; field_simp; /-> ⊢ Fc γ z * u = Fc γ z * (1 + u - 1) -/ ring
  have ex : 0 < Real.exp (2 * π / h * Y) - 1 := by simp; /-> ⊢ 0 < 2 * π / h * Y -/ positivity
  have e3 : ‖hor h f Y N‖ ≤ topErr γ h Y / 2 := by
    rw [hor, intervalIntegral.integral_of_le (by linarith)]
    --> ⊢ ‖∫ (x : ℝ) in Ioc (-(↑N * h)) (↑N * h), f (↑x + ↑Y * I) ∂volume‖ ≤ topErr γ h Y / 2
    have i := (integrable_exp_abs g0).const_mul (topErr γ h Y * γ / 4)
    --> i : Integrable (fun x => topErr γ h Y * γ / 4 * rexp (-γ * |x|)) volume
    refine (norm_integral_le_of_norm_le i.integrableOn (.of_forall fun x => ?_)).trans
      ((setIntegral_le_integral i (.of_forall fun x => by unfold topErr; dsimp; positivity)).trans_eq ?_)
    --> x : ℝ  ⊢ ‖f (↑x + ↑Y * I)‖ ≤ topErr γ h Y * γ / 4 * rexp (-γ * |x|)
    · have re : (x + Y * I).re = x := by simp
      have im : (x + Y * I).im = Y := by simp
      have a := Fc_norm hγ (z := x + Y * I) (fun e => by rw [e, zero_im] at im; /-> im : 0 = Y;  e : ↑x + ↑Y * I = 0  ⊢ False -/ linarith)
        (a := |Real.sin (π * Y)| * Real.cosh (π * x)) (b := |Real.cos (γ * Y)| * Real.cosh (γ * x)) (by positivity) (by positivity)
        (by rw [re, im, mul_pow, sq_abs, Real.cosh_sq]; /-> ⊢ Real.sin (π * Y) ^ 2 * (Real.sinh (π * x) ^ 2 + 1) ≤ Real.sinh (π * x) ^ 2 + Real.sin (π * Y) ^ 2 -/ nlinarith [Real.sin_sq_le_one (π * Y), sq_nonneg (Real.sinh (π * x))])
        (by rw [re, im, mul_pow, sq_abs, Real.cosh_sq]; /-> ⊢ Real.cos (γ * Y) ^ 2 * (Real.sinh (γ * x) ^ 2 + 1) ≤ Real.sinh (γ * x) ^ 2 + Real.cos (γ * Y) ^ 2 -/ nlinarith [Real.cos_sq_le_one (γ * Y), sq_nonneg (Real.sinh (γ * x))])
      --> a : ‖Fc γ (↑x + ↑Y * I)‖ ≤ Real.cosh (π * (↑x + ↑Y * I).re) / (|Real.sin (π * Y)| * Real.cosh (π * x)) / (|Real.cos (γ * Y)| * Real.cosh (γ * x))
      have b : Real.exp (2 * π / h * Y) - 1 ≤ ‖wc h (x + Y * I)‖ := by
        have := norm_le_add_norm_add (exp (-((2 * π / h : ℝ) * I) * (x + Y * I))) 1
        --> this : ‖cexp (-(↑(2 * π / h) * I) * (↑x + ↑Y * I))‖ ≤ ‖cexp (-(↑(2 * π / h) * I) * (↑x + ↑Y * I)) + 1‖ + ‖1‖
        rw [add_comm _ (1 : ℂ), ← wc, norm_exp] at this
        --> this : rexp (-(↑(2 * π / h) * I) * (↑x + ↑Y * I)).re ≤ ‖wc h (↑x + ↑Y * I)‖ + ‖1‖
        generalize 2 * π / h = c at this
        --> c : ℝ;  this : rexp (-(↑c * I) * (↑x + ↑Y * I)).re ≤ ‖wc h (↑x + ↑Y * I)‖ + ‖1‖
        --> ⊢ rexp (c * Y) - 1 ≤ ‖wc h (↑x + ↑Y * I)‖
        simpa using this
      have c : Real.exp (γ * |x|) / 2 ≤ Real.cosh (γ * x) := by
        have := exp_le_cosh (γ * x); rw [abs_mul, abs_of_pos g0] at this; /-> this : rexp (γ * |x|) ≤ 2 * Real.cosh (γ * x) -/ linarith
      simp only [f]; rw [norm_div]
      --> ⊢ ‖Fc γ (↑x + ↑Y * I)‖ / ‖wc h (↑x + ↑Y * I)‖ ≤ topErr γ h Y * γ / 4 * rexp (-γ * |x|)
      grw [a, ← b, ← c]
      --> ⊢ Real.cosh (π * (↑x + ↑Y * I).re) / (|Real.sin (π * Y)| * Real.cosh (π * x)) / (|Real.cos (γ * Y)| * (rexp (γ * |x|) / 2)) / (rexp (2 * π / h * Y) - 1) ≤ …
      rw [re, topErr, neg_mul, Real.exp_neg]
      --> ⊢ Real.cosh (π * x) / … / … / (rexp (2 * π / h * Y) - 1) ≤ 8 / γ / |Real.sin (π * Y)| / |Real.cos (γ * Y)| / (rexp (2 * π / h * Y) - 1) * γ / 4 * (rexp (γ * |x|))⁻¹
      have := Real.cosh_pos (π * x)
      --> this : 0 < Real.cosh (π * x)
      apply le_of_eq; field_simp; /-> ⊢ 2 * 4 / (|Real.cos (Y * γ)| * (rexp (π * Y * 2 / h) - 1)) = 8 / (|Real.cos (Y * γ)| * (rexp (π * Y * 2 / h) - 1)) -/ ring
    --> ⊢ ∫ (x : ℝ), topErr γ h Y * γ / 4 * rexp (-γ * |x|) = topErr γ h Y / 2
    · rw [integral_const_mul, integral_comp_abs (f := fun x => Real.exp (-γ * x)), integral_exp_mul_Ioi (by linarith)]
      --> ⊢ topErr γ h Y * γ / 4 * (2 * (-rexp (-γ * 0) / -γ)) = topErr γ h Y / 2
      simp; field_simp; /-> ⊢ topErr γ h Y * 2 ^ 2 = topErr γ h Y * 4 -/ ring
  refine le_trans (le_of_eq (congrArg norm (?_ : _ = 2 * hor h f Y N))) (by rw [norm_mul, Complex.norm_ofNat]; /-> ⊢ 2 * ‖hor h f Y N‖ ≤ topErr γ h Y -/ linarith)
  rw [e0, e1, e2, real_poles hγ h0, imag_poles hγ h0 H hN]
  simp only [ofReal_sub, ofReal_add, ofReal_mul, ofReal_div, ofReal_ofNat, comp]; ring

end XXZ
end

/-! ## The trapezoid sums, regrouped into quotients of a few thousand numbers -/
noncomputable section
namespace XXZ
open Finset Real
variable (γ h : ℝ)

def uu (t : ℕ) : ℝ := if t = 0 then γ * h else if t = 1 then π * h else if t = 2 then γ else
  if t = 3 then π / h else if t = 4 then π * (π / γ) else π / h * (π / γ)
def Sf (t : ℕ) (x : ℝ) : ℝ :=
  if t = 2 ∨ t = 4 then (if t = 2 then 4 / h else 4 / h * (π / γ)) * sin (x * uu γ h t) else 2 * sinh (x * uu γ h t)
/-- The function of kind `k`, at `x` times the angle number `t`. -/
def Vf (t k : ℕ) (x : ℝ) : ℝ :=
  if k = 0 then exp (x * uu γ h t) else if k = 1 then exp (-(x * uu γ h t)) else
  if k = 2 then if t = 2 ∨ t = 4 then 2 * cos (x * uu γ h t) else 2 * cosh (x * uu γ h t) else
  if k = 3 then Sf γ h t x else if k = 4 then Sf γ h t x * Sf γ h (t + 1) x else Sf γ h t x * exp (-(x * uu γ h (t + 1)))

lemma Vf_geom (t) {k} (hk : k ≤ 1) (x y) : Vf γ h t k (x + y) = Vf γ h t k x * Vf γ h t k y := by
  interval_cases k <;> simp [Vf, add_mul, ← exp_add, add_comm]

lemma Vf_cheb (t) {k} (hk : k = 2 ∨ k = 3) (x y) :
    Vf γ h t k (x + y + y) = Vf γ h t k (x + y) * Vf γ h t 2 y - Vf γ h t k x := by
  obtain ⟨z, rfl⟩ : ∃ z, x = z - y := ⟨x + y, by ring⟩
  --> ⊢ Vf γ h t k (z - y + y + y) = Vf γ h t k (z - y + y) * Vf γ h t 2 y - Vf γ h t k (z - y)
  rcases hk with rfl | rfl <;> by_cases e : t = 2 ∨ t = 4 <;> simp only [Vf, Sf, e] <;>
    generalize (if t = 2 then 4 / h else 4 / h * (π / γ)) = c <;>
    simp [add_mul, sub_mul, cos_add, cos_sub, sin_add, sin_sub, cosh_add, cosh_sub, sinh_add, sinh_sub] <;> ring

def cj (j : ℕ) : ℝ := if j = 0 then 1 else 2 * (-1) ^ j
def dk (k : ℕ) : ℝ := if k = 0 then 1 else 2

def item (N t a b : ℕ) : ℝ :=
  let V := Vf γ h
  if t = 0 then -2 * ((V 0 4 a - V 0 4 b) / (V 0 2 a + V 0 2 b) / (V 1 2 a - V 1 2 b)) else
  if t = 1 then (2 * V 2 5 a - V 2 4 b + V 2 3 a * V 3 2 b) / (V 2 2 a + V 2 2 b) / (V 3 2 a + V 3 2 b) else
  if t = 2 then -((2 * V 4 5 a + V 4 4 b + V 4 3 a * V 5 2 b) / (V 4 2 b - V 4 2 a) / (V 5 2 a + V 5 2 b)) else
  -(cj a * dk b) * (V 0 1 (a * (4 * N + 1) : ℕ) * V 1 1 (b * (4 * N - 1) : ℕ) / (V 1 0 (2 * b : ℕ) - V 0 1 (2 * a : ℕ)))

lemma sum_pairs (m I : ℕ) (G : ℕ → ℕ → ℝ) (f : ℕ → ℝ) (H : ∀ q b, q + b < 2 * (I * m) → G (q + b + q + 1) b = f (q + b) + f q) :
    ∑ t ∈ range (I * m), G (2 * m * (2 * (t / m) + 1)) (2 * (t % m) + 1) = ∑ n ∈ range (2 * (I * m)), f n := by
  induction I with
  --> H : ∀ (q b : ℕ), q + b < 2 * (0 * m) → G (q + b + q + 1) b = f (q + b) + f q
  --> ⊢ ∑ t ∈ range (0 * m), G (2 * m * (2 * (t / m) + 1)) (2 * (t % m) + 1) = ∑ n ∈ range (2 * (0 * m)), f n
  | zero => simp
  | succ I ih =>
    --> ih : (∀ (q b : ℕ), q + b < 2 * (I * m) → G (q + b + q + 1) b = f (q + b) + f q) → ∑ t ∈ range (I * m), G (2 * m * (2 * (t / m) + 1)) (2 * (t % m) + 1) = ∑ n ∈ range (2 * (I * m)), f n
    --> H : ∀ (q b : ℕ), q + b < 2 * ((I + 1) * m) → G (q + b + q + 1) b = f (q + b) + f q
    --> ⊢ ∑ t ∈ range ((I + 1) * m), … = ∑ n ∈ range (2 * ((I + 1) * m)), f n
    rw [show 2 * ((I + 1) * m) = 2 * (I * m) + m + m by ring] at H ⊢
    --> H : ∀ (q b : ℕ), q + b < 2 * (I * m) + m + m → G (q + b + q + 1) b = f (q + b) + f q
    --> ⊢ … = ∑ n ∈ range (2 * (I * m) + m + m), f n
    rw [add_one_mul, sum_range_add, ih fun q b e => H q b (by omega), sum_range_add, sum_range_add, add_assoc,
      ← sum_range_reflect (fun x => f (2 * (I * m) + x)), ← sum_add_distrib]
    --> ⊢ ∑ n ∈ range (2 * (I * m)), f n + ∑ x ∈ range m, G (2 * m * (2 * ((I * m + x) / m) + 1)) (2 * ((I * m + x) % m) + 1) = ∑ x ∈ range (2 * (I * m)), f x + ∑ x ∈ range m, (f (2 * (I * m) + (m - 1 - x)) + f (2 * (I * m) + m + x))
    refine congrArg _ (sum_congr rfl fun j hj => ?_)
    --> j : ℕ;  hj : j ∈ range m
    --> ⊢ G (2 * m * (2 * ((I * m + j) / m) + 1)) (2 * ((I * m + j) % m) + 1) = f (2 * (I * m) + (m - 1 - j)) + f (2 * (I * m) + m + j)
    rw [mem_range] at hj
    --> hj : j < m
    rw [Nat.mul_add_mod_of_lt hj, show (I * m + j) / m = I by
      rw [add_comm, Nat.add_mul_div_right _ _ (by omega), Nat.div_eq_of_lt hj, zero_add], add_comm (f _),
      show 2 * m * (2 * I + 1) = 4 * (I * m) + 2 * m by ring]
    --> ⊢ G (4 * (I * m) + 2 * m) (2 * j + 1) = f (2 * (I * m) + m + j) + f (2 * (I * m) + (m - 1 - j))
    have := H (2 * (I * m) + (m - 1 - j)) (2 * j + 1) (by omega)
    --> this : G (2 * (I * m) + (m - 1 - j) + (2 * j + 1) + (2 * (I * m) + (m - 1 - j)) + 1) (2 * j + 1) = f (2 * (I * m) + (m - 1 - j) + (2 * j + 1)) + f (2 * (I * m) + (m - 1 - j))
    rwa [show 2 * (I * m) + (m - 1 - j) + (2 * j + 1) = 2 * (I * m) + m + j by omega,
      show 2 * (I * m) + m + j + (2 * (I * m) + (m - 1 - j)) + 1 = 4 * (I * m) + 2 * m by omega] at this

variable {γ h}

lemma item0 (h0 : 0 < h) (N q b : ℕ) :
    item γ h N 0 (q + b + q + 1) b = (yy γ (((q + b : ℕ) + 1 / 2) * h) - 1) + (yy γ ((q + 1 / 2) * h) - 1) := by
  have s1 : 0 < sinh (π * (((q + b : ℕ) + 1 / 2) * h)) := by positivity
  have s2 : 0 < sinh (π * ((q + 1 / 2) * h)) := by positivity
  have e1 : ∀ u, ((q + b + q + 1 : ℕ) : ℝ) * (u * h) = u * (((q + b : ℕ) + 1 / 2) * h) + u * ((q + 1 / 2) * h) := fun u => by push_cast; /-> u : ℝ  ⊢ (↑q + ↑b + ↑q + 1) * (u * h) = u * ((↑q + ↑b + 1 / 2) * h) + u * ((↑q + 1 / 2) * h) -/ ring
  have e2 : ∀ u, (b : ℝ) * (u * h) = u * (((q + b : ℕ) + 1 / 2) * h) - u * ((q + 1 / 2) * h) := fun u => by push_cast; /-> u : ℝ  ⊢ ↑b * (u * h) = u * ((↑q + ↑b + 1 / 2) * h) - u * ((↑q + 1 / 2) * h) -/ ring
  generalize (((q + b : ℕ) : ℝ) + 1 / 2) * h = x at *; generalize ((q : ℝ) + 1 / 2) * h = y at *
  --> x : ℝ;  s1 : 0 < sinh (π * x);  y : ℝ;  s2 : 0 < sinh (π * y)
  --> e1 : ∀ (u : ℝ), ↑(q + b + q + 1) * (u * h) = u * x + u * y
  --> e2 : ∀ (u : ℝ), ↑b * (u * h) = u * x - u * y
  --> ⊢ item γ h N 0 (q + b + q + 1) b = yy γ x - 1 + (yy γ y - 1)
  generalize q + b + q + 1 = a at *
  --> a : ℕ;  e1 : ∀ (u : ℝ), ↑a * (u * h) = u * x + u * y  ⊢ item γ h N 0 a b = yy γ x - 1 + (yy γ y - 1)
  have d1 : ∀ x y, 2 * cosh (x + y) + 2 * cosh (x - y) = 4 * cosh x * cosh y := fun x y => by rw [cosh_add, cosh_sub]; /-> s1 : 0 < sinh (π * x✝);  s2 : 0 < sinh (π * y✝);  e2 : ∀ (u : ℝ), ↑b * (u * h) = u * x✝ - u * y✝;  e1 : ∀ (u : ℝ), ↑a * (u * h) = u * x✝ + u * y✝  ⊢ 2 * (cosh x * cosh y + sinh x * sinh y) + 2 * (cosh x * cosh y - sinh x * sinh y) = 4 * cosh x * cosh y -/ ring
  have d2 : ∀ x y, 2 * cosh (x + y) - 2 * cosh (x - y) = 4 * sinh x * sinh y := fun x y => by rw [cosh_add, cosh_sub]; /-> s1 : 0 < sinh (π * x✝);  s2 : 0 < sinh (π * y✝);  e2 : ∀ (u : ℝ), ↑b * (u * h) = u * x✝ - u * y✝;  e1 : ∀ (u : ℝ), ↑a * (u * h) = u * x✝ + u * y✝  ⊢ 2 * (cosh x * cosh y + sinh x * sinh y) - 2 * (cosh x * cosh y - sinh x * sinh y) = 4 * sinh x * sinh y -/ ring
  simp [item, Vf, Sf, uu, e1, e2, d1, d2, yy, sub_mul]
  --> ⊢ -(2 * ((2 * sinh (γ * x + γ * y) * (2 * sinh (π * x + π * y)) - 2 * sinh (γ * x - γ * y) * (2 * sinh (π * x - π * y))) / (4 * cosh (γ * x) * cosh (γ * y)) / (4 * sinh (π * x) * sinh (π * y)))) = sinh (π * x - γ * x) / sinh (π * x) / cosh (γ * x) - 1 + (sinh (π * y - γ * y) / sinh (π * y) / cosh (γ * y) - 1)
  simp only [sinh_add, sinh_sub]
  generalize γ * x = x0, γ * y = y0, π * x = x1, π * y = y1 at *
  --> x0 y0 x1 y1 : ℝ;  s1 : 0 < sinh x1;  s2 : 0 < sinh y1
  --> ⊢ -(2 * ((2 * (sinh x0 * cosh y0 + cosh x0 * sinh y0) * (2 * (sinh x1 * cosh y1 + cosh x1 * sinh y1)) - 2 * (sinh x0 * cosh y0 - cosh x0 * sinh y0) * (2 * (sinh x1 * cosh y1 - cosh x1 * sinh y1))) / (4 * cosh x0 * cosh y0) / (4 * sinh x1 * sinh y1))) = (sinh x1 * cosh x0 - cosh x1 * sinh x0) / sinh x1 / cosh x0 - 1 + ((sinh y1 * cosh y0 - cosh y1 * sinh y0) / sinh y1 / cosh y0 - 1)
  have := cosh_pos x0; have := cosh_pos y0
  --> this✝ : 0 < cosh x0;  this : 0 < cosh y0
  field_simp; /-> ⊢ -(2 ^ 3 * (… * … - … * …)) = 4 ^ 2 * (cosh y0 * sinh y1 * (cosh x0 * sinh x1 - sinh x0 * cosh x1 - cosh x0 * sinh x1) + cosh x0 * sinh x1 * (cosh y0 * sinh y1 - sinh y0 * cosh y1 - cosh y0 * sinh y1)) -/ ring

lemma weight_den (x y : ℝ) : 2 * cosh (x + y) + 2 * cosh (x - y) = (1 + exp x ^ 2) * (1 + exp y ^ 2) / (exp x * exp y) := by
  simp only [cosh_eq, exp_neg, exp_add, exp_sub]; field_simp; /-> ⊢ rexp x ^ 2 * rexp y ^ 2 + 1 + (rexp x ^ 2 + rexp y ^ 2) = (1 + rexp x ^ 2) * (1 + rexp y ^ 2) -/ ring

lemma item1 (N : ℕ) {a b : ℕ} {x y : ℝ} (ea : a = x + y) (eb : b = x - y) (cx : cos (γ * x) ≠ 0) (cy : cos (γ * y) ≠ 0) :
    item γ h N 1 a b = 2 / h * (sin (γ * x) / cos (γ * x) / (1 + exp (2 * π / h * x))) +
      2 / h * (sin (γ * y) / cos (γ * y) / (1 + exp (2 * π / h * y))) := by
  have d1 : ∀ x y, 2 * cos (x + y) + 2 * cos (x - y) = 4 * cos x * cos y := fun x y => by rw [cos_add, cos_sub]; /-> ea : ↑a = x✝ + y✝;  eb : ↑b = x✝ - y✝;  cx : cos (γ * x✝) ≠ 0;  cy : cos (γ * y✝) ≠ 0  ⊢ 2 * (cos x * cos y - sin x * sin y) + 2 * (cos x * cos y + sin x * sin y) = 4 * cos x * cos y -/ ring
  have e : ∀ x, exp (2 * π / h * x) = exp (x * (π / h)) ^ 2 := fun x => by rw [← exp_nat_mul]; /-> ea : ↑a = x✝ + y;  eb : ↑b = x✝ - y;  cx : cos (γ * x✝) ≠ 0  ⊢ rexp (2 * π / h * x) = rexp (↑2 * (x * (π / h))) -/ ring_nf
  rw [e, e]
  --> ⊢ item γ h N 1 a b = 2 / h * (sin (γ * x) / cos (γ * x) / (1 + rexp (x * (π / h)) ^ 2)) + 2 / h * (sin (γ * y) / cos (γ * y) / (1 + rexp (y * (π / h)) ^ 2))
  simp only [mul_comm γ] at *
  --> cx : cos (x * γ) ≠ 0;  cy : cos (y * γ) ≠ 0
  --> ⊢ item γ h N 1 a b = 2 / h * (sin (x * γ) / cos (x * γ) / (1 + rexp (x * (π / h)) ^ 2)) + 2 / h * (sin (y * γ) / cos (y * γ) / (1 + rexp (y * (π / h)) ^ 2))
  simp [item, Vf, Sf, uu, -neg_add_rev]
  --> ⊢ (2 * (4 / h * sin (↑a * γ) * rexp (-(↑a * (π / h)))) - 4 / h * sin (↑b * γ) * (2 * sinh (↑b * (π / h))) + 4 / h * sin (↑a * γ) * (2 * cosh (↑b * (π / h)))) / (2 * cos (↑a * γ) + 2 * cos (↑b * γ)) / (2 * cosh (↑a * (π / h)) + 2 * cosh (↑b * (π / h))) = …
  simp only [ea, eb, add_mul, sub_mul, d1]
  --> ⊢ (2 * (4 / h * sin (x * γ + y * γ) * rexp (-(x * (π / h) + y * (π / h)))) - 4 / h * sin (x * γ - y * γ) * (2 * sinh (x * (π / h) - y * (π / h))) + 4 / h * sin (x * γ + y * γ) * (2 * cosh (x * (π / h) - y * (π / h)))) / (4 * cos (x * γ) * cos (y * γ)) / (2 * cosh (x * (π / h) + y * (π / h)) + 2 * cosh (x * (π / h) - y * (π / h))) = …
  rw [weight_den]
  --> ⊢ … / ((1 + rexp (x * (π / h)) ^ 2) * (1 + rexp (y * (π / h)) ^ 2) / (rexp (x * (π / h)) * rexp (y * (π / h)))) = …
  simp only [sin_add, sin_sub, cosh_eq, sinh_eq, exp_neg, exp_add, exp_sub, div_eq_mul_inv _ h]
  generalize x * γ = x0, y * γ = y0, x * (π * h⁻¹) = x1, y * (π * h⁻¹) = y1 at *
  --> x0 y0 x1 y1 : ℝ;  cx : cos x0 ≠ 0;  cy : cos y0 ≠ 0  ⊢ (long)
  generalize h⁻¹ = k
  --> k : ℝ  ⊢ (long)
  field_simp; /-> ⊢ k * (2 * (sin x0 * cos y0 + cos x0 * sin y0) - (sin x0 * cos y0 - cos x0 * sin y0) * (rexp x1 ^ 2 - rexp y1 ^ 2) + (sin x0 * cos y0 + cos x0 * sin y0) * (rexp x1 ^ 2 + rexp y1 ^ 2)) = 2 * k * (sin x0 * cos y0 * (1 + rexp y1 ^ 2) + cos x0 * sin y0 * (1 + rexp x1 ^ 2)) -/ ring

lemma item2 (N : ℕ) {a b : ℕ} {x y : ℝ} (ea : a = x + y) (eb : b = x - y)
    (cx : sin (π * (x * π / γ)) ≠ 0) (cy : sin (π * (y * π / γ)) ≠ 0) :
    item γ h N 2 a b = -(2 / h * (π / γ)) * (cos (π * (x * π / γ)) / sin (π * (x * π / γ)) / (1 + exp (2 * π / h * (x * π / γ)))) +
      -(2 / h * (π / γ)) * (cos (π * (y * π / γ)) / sin (π * (y * π / γ)) / (1 + exp (2 * π / h * (y * π / γ)))) := by
  have d1 : ∀ x y, 2 * cos (x - y) - 2 * cos (x + y) = 4 * sin x * sin y := fun x y => by rw [cos_add, cos_sub]; /-> ea : ↑a = x✝ + y✝;  eb : ↑b = x✝ - y✝;  cx : sin (π * (x✝ * π / γ)) ≠ 0;  cy : sin (π * (y✝ * π / γ)) ≠ 0  ⊢ 2 * (cos x * cos y + sin x * sin y) - 2 * (cos x * cos y - sin x * sin y) = 4 * sin x * sin y -/ ring
  have e : ∀ x, exp (2 * π / h * (x * π / γ)) = exp (x * (π / h * (π / γ))) ^ 2 := fun x => by rw [← exp_nat_mul]; /-> ea : ↑a = x✝ + y;  eb : ↑b = x✝ - y;  cx : sin (π * (x✝ * π / γ)) ≠ 0  ⊢ rexp (2 * π / h * (x * π / γ)) = rexp (↑2 * (x * (π / h * (π / γ)))) -/ ring_nf
  rw [e, e]
  --> ⊢ item γ h N 2 a b = -(2 / h * (π / γ)) * (… / (1 + rexp (x * (π / h * (π / γ))) ^ 2)) + -(2 / h * (π / γ)) * (… / (1 + rexp (y * (π / h * (π / γ))) ^ 2))
  simp only [show ∀ x, π * (x * π / γ) = x * (π * (π / γ)) from fun x => by ring] at *
  --> cx : sin (x * (π * (π / γ))) ≠ 0;  cy : sin (y * (π * (π / γ))) ≠ 0
  --> ⊢ item γ h N 2 a b = -(2 / h * (π / γ)) * (cos (x * (π * (π / γ))) / sin (x * (π * (π / γ))) / …) + -(2 / h * (π / γ)) * (cos (y * (π * (π / γ))) / sin (y * (π * (π / γ))) / …)
  simp [item, Vf, Sf, uu, -neg_add_rev]
  simp only [ea, eb, add_mul, sub_mul, d1]
  rw [weight_den]
  simp only [sin_add, sin_sub, cosh_eq, sinh_eq, exp_neg, exp_add, exp_sub]
  generalize x * (π * (π / γ)) = x0, y * (π * (π / γ)) = y0, x * (π / h * (π / γ)) = x1, y * (π / h * (π / γ)) = y1 at *
  --> x0 y0 x1 y1 : ℝ;  cx : sin x0 ≠ 0;  cy : sin y0 ≠ 0  ⊢ (long)
  simp only [div_eq_mul_inv _ h]
  generalize h⁻¹ = k, π / γ = c
  --> k c : ℝ  ⊢ (long)
  field_simp; /-> ⊢ -(k * c * (2 * (sin x0 * cos y0 + cos x0 * sin y0) + (sin x0 * cos y0 - cos x0 * sin y0) * (rexp x1 ^ 2 - rexp y1 ^ 2) + (sin x0 * cos y0 + cos x0 * sin y0) * (rexp x1 ^ 2 + rexp y1 ^ 2))) = 2 * k * c * (-(cos x0 * sin y0 * (1 + rexp y1 ^ 2)) + -(sin x0 * cos y0 * (1 + rexp x1 ^ 2))) -/ ring

lemma Height.sin_ne {Y A B} (H : Height γ Y A B) (g0 : 0 < γ) {n : ℕ} (hn : n < B) : sin (π * ((n + 1 / 2) * π / γ)) ≠ 0 := fun e => by
  --> ⊢ False
  obtain ⟨-, -, A2, B1, -, -, -, nc⟩ := H
  --> A2 : Y < ↑A + 1;  B1 : (↑B - 1 / 2) * π / γ < Y;  nc : ∀ n < A, 0 < |cos (γ * (↑n + 1))|
  obtain ⟨k, e⟩ := sin_eq_zero_iff.1 e
  --> k : ℤ;  e : ↑k * π = π * ((↑n + 1 / 2) * π / γ)
  have e : k = ((n : ℝ) + 1 / 2) * π / γ := mul_left_cancel₀ pi_ne_zero ((mul_comm _ _).trans e)
  have : 0 < k := by exact_mod_cast (by rw [e]; positivity : (0 : ℝ) < k)
  obtain ⟨m, rfl⟩ : ∃ m : ℕ, k = m + 1 := ⟨(k - 1).toNat, by omega⟩
  push_cast at e
  --> e : ↑m + 1 = (↑n + 1 / 2) * π / γ
  have : (n : ℝ) + 1 ≤ B := by exact_mod_cast hn
  have : ((n : ℝ) + 1 / 2) * π / γ < Y := lt_of_le_of_lt (by gcongr; linarith) B1
  exact abs_pos.1 (nc m (by exact_mod_cast (by linarith : (m : ℝ) < A))) (e ▸ cos_eq_zero_iff.2 ⟨n, by push_cast; /-> ⊢ γ * ((↑n + 1 / 2) * π / γ) = (2 * ↑n + 1) * π / 2 -/ field_simp⟩)

def tailErr (γ h : ℝ) (N J K : ℕ) : ℝ := 6 / (1 - exp (-(π * h))) *
  (exp (-(J * (γ * h))) ^ (4 * N) / (1 - exp (-(J * (γ * h)))) + exp (-(K * (π * h))) ^ (4 * N) / (1 - exp (-(K * (π * h)))))

lemma yy_expand (g0 : 0 < γ) {x : ℝ} (x0 : 0 < x) {J K : ℕ} (J0 : 0 < J) (K0 : 0 < K) :
    |yy γ x - (1 - (∑ j ∈ range J, cj j * exp (-(2 * (γ * x))) ^ j) * ∑ k ∈ range K, dk k * exp (-(2 * (π * x))) ^ k)| ≤
      6 / (1 - exp (-(2 * (π * x)))) * (exp (-(2 * (γ * x))) ^ J + exp (-(2 * (π * x))) ^ K) := by
  have : yy γ x = 1 - tanh (γ * x) / tanh (π * x) := by
    have : 0 < sinh (π * x) := by positivity
    have := cosh_pos (γ * x); have := cosh_pos (π * x)
    --> this✝ : 0 < cosh (γ * x);  this : 0 < cosh (π * x)
    simp only [yy, sub_mul, sinh_sub, tanh_eq_sinh_div_cosh]
    --> ⊢ (sinh (π * x) * cosh (γ * x) - cosh (π * x) * sinh (γ * x)) / sinh (π * x) / cosh (γ * x) = 1 - sinh (γ * x) / cosh (γ * x) / (sinh (π * x) / cosh (π * x))
    generalize π * x = a, γ * x = b at *; /-> a b : ℝ;  this✝¹ : 0 < sinh a;  this✝ : 0 < cosh b;  this : 0 < cosh a  ⊢ (sinh a * cosh b - cosh a * sinh b) / sinh a / cosh b = 1 - sinh b / cosh b / (sinh a / cosh a) -/ field_simp
  rw [this, tanh_exp, tanh_exp]
  --> ⊢ |1 - (1 - rexp (-(2 * (γ * x)))) / (1 + rexp (-(2 * (γ * x)))) / ((1 - rexp (-(2 * (π * x)))) / (1 + rexp (-(2 * (π * x))))) - …| ≤ …
  have a0 := exp_pos (-(2 * (γ * x))); have b0 := exp_pos (-(2 * (π * x)))
  --> a0 : 0 < rexp (-(2 * (γ * x)));  b0 : 0 < rexp (-(2 * (π * x)))
  have a1 : exp (-(2 * (γ * x))) < 1 := by simp; /-> ⊢ 0 < γ * x -/ positivity
  have b1 : 0 < 1 - exp (-(2 * (π * x))) := by simp; /-> ⊢ 0 < π * x -/ positivity
  generalize exp (-(2 * (γ * x))) = a, exp (-(2 * (π * x))) = b at *
  --> a b : ℝ;  a0 : 0 < a;  b0 : 0 < b;  a1 : a < 1;  b1 : 0 < 1 - b
  --> ⊢ |1 - (1 - a) / (1 + a) / ((1 - b) / (1 + b)) - (1 - (∑ j ∈ range J, cj j * a ^ j) * ∑ k ∈ range K, dk k * b ^ k)| ≤ 6 / (1 - b) * (a ^ J + b ^ K)
  have s1 : ∑ j ∈ range J, cj j * a ^ j = (1 - a - 2 * (-1) ^ J * a ^ J) / (1 + a) := by
    induction J, J0 using Nat.le_induction with
    --> ⊢ ∑ j ∈ range (Nat.succ 0), cj j * a ^ j = (1 - a - 2 * (-1) ^ Nat.succ 0 * a ^ Nat.succ 0) / (1 + a)
    | base => simp [cj]; field_simp; /-> ⊢ 1 + a = 1 - a + a * 2 -/ ring
    --> n : ℕ;  n0 : Nat.succ 0 ≤ n
    --> ih : ∑ j ∈ range n, cj j * a ^ j = (1 - a - 2 * (-1) ^ n * a ^ n) / (1 + a)
    --> ⊢ ∑ j ∈ range (n + 1), cj j * a ^ j = (1 - a - 2 * (-1) ^ (n + 1) * a ^ (n + 1)) / (1 + a)
    | succ n n0 ih => rw [sum_range_succ, ih, cj, if_neg (by omega)]; field_simp; /-> ⊢ 1 - a - 2 * (-1) ^ n * a ^ n + 2 * (-1) ^ n * a ^ n * (1 + a) = 1 - a - 2 * (-1) ^ (n + 1) * a ^ (n + 1) -/ ring
  have s2 : ∑ k ∈ range K, dk k * b ^ k = (1 + b - 2 * b ^ K) / (1 - b) := by
    induction K, K0 using Nat.le_induction with
    --> ⊢ ∑ k ∈ range (Nat.succ 0), dk k * b ^ k = (1 + b - 2 * b ^ Nat.succ 0) / (1 - b)
    | base => simp [dk]; field_simp; /-> ⊢ 1 - b = 1 + b - b * 2 -/ ring
    --> n : ℕ;  n0 : Nat.succ 0 ≤ n;  ih : ∑ k ∈ range n, dk k * b ^ k = (1 + b - 2 * b ^ n) / (1 - b)
    --> ⊢ ∑ k ∈ range (n + 1), dk k * b ^ k = (1 + b - 2 * b ^ (n + 1)) / (1 - b)
    | succ n n0 ih => rw [sum_range_succ, ih, dk, if_neg (by omega)]; field_simp; /-> ⊢ 1 + b - 2 * b ^ n + 2 * b ^ n * (1 - b) = 1 + b - 2 * b ^ (n + 1) -/ ring
  have p0 := pow_pos a0 J; have q0 := pow_pos b0 K
  --> p0 : 0 < a ^ J;  q0 : 0 < b ^ K
  have q1 : b ^ K ≤ 1 := pow_le_one₀ b0.le (by linarith)
  calc _ = |2 * (-1) ^ J * a ^ J * (1 + b - 2 * b ^ K) + 2 * b ^ K * (1 - a)| / |(1 + a) * (1 - b)| := by
        rw [← abs_div, ← abs_neg, s1, s2]; congr 1; field_simp; /-> ⊢ -((1 + a) * (1 - b) - (1 - a) * (1 + b) - ((1 + a) * (1 - b) - (1 - a - 2 * (-1) ^ J * a ^ J) * (1 + b - 2 * b ^ K))) = 2 * ((-1) ^ J * a ^ J * (1 + b - 2 * b ^ K) + (1 - a) * b ^ K) -/ ring
    _ ≤ (2 * a ^ J * 3 + 2 * b ^ K * 3) / (1 * (1 - b)) := by
        rw [abs_of_pos (a := (1 + a) * (1 - b)) (by positivity)]
        --> ⊢ … / ((1 + a) * (1 - b)) ≤ …
        refine div_le_div₀ (by positivity) ((abs_add_le _ _).trans ?_) (by positivity) (by nlinarith)
        --> ⊢ |2 * (-1) ^ J * a ^ J * (1 + b - 2 * b ^ K)| + |2 * b ^ K * (1 - a)| ≤ 2 * a ^ J * 3 + 2 * b ^ K * 3
        simp only [abs_mul, abs_neg_one_pow, abs_two, abs_of_pos p0, abs_of_pos q0, mul_one]
        --> ⊢ 2 * a ^ J * |1 + b - 2 * b ^ K| + 2 * b ^ K * |1 - a| ≤ 2 * a ^ J * 3 + 2 * b ^ K * 3
        gcongr <;> rw [abs_le] <;> constructor <;> linarith
    _ = _ := by ring

lemma sum_grid (J K : ℕ) (f : ℕ → ℕ → ℝ) : ∑ t ∈ range (J * K), f (t / K) (t % K) = ∑ j ∈ range J, ∑ k ∈ range K, f j k := by
  induction J with
  | zero => simp
  | succ J ih =>
    rw [add_one_mul, sum_range_add, ih, sum_range_succ]
    refine congrArg _ (sum_congr rfl fun j hj => ?_)
    rw [mem_range] at hj
    rw [Nat.mul_add_mod_of_lt hj, add_comm, Nat.add_mul_div_right _ _ (by omega), Nat.div_eq_of_lt hj, zero_add]

lemma item3 (hγ : γ ∈ Set.Ioo 0 π) (h0 : 0 < h) {N J K T : ℕ} (N0 : 0 < N) (J0 : 0 < J) (K0 : 0 < K) (hT : J * K = T + 1) :
    |nodes γ h - ∑ n ∈ range (2 * N), yy γ ((n + 1 / 2) * h) - ∑ t ∈ range T, item γ h N 3 ((t + 1) / K) ((t + 1) % K)| ≤
      tailErr γ h N J K := by
  have g0 := hγ.1
  --> g0 : 0 < γ
  have s0 := (hasSum_nat_add_iff' (2 * N)).2 (nodes_tail hγ h0 0).1.hasSum
  --> s0 : HasSum (fun n => yy γ ((↑(n + 2 * N) + 1 / 2) * h)) (∑' (b : ℕ), yy γ ((↑b + 1 / 2) * h) - ∑ i ∈ range (2 * N), yy γ ((↑i + 1 / 2) * h))
  let f (n j k : ℕ) := cj j * exp (-(2 * (γ * (((n + 2 * N : ℕ) + 1 / 2) * h)))) ^ j * (dk k * exp (-(2 * (π * (((n + 2 * N : ℕ) + 1 / 2) * h)))) ^ k)
  have geo : ∀ u : ℝ, 0 < u → ∀ c, HasSum (fun n : ℕ => c * exp (-u) ^ n) (c / (1 - exp (-u))) := fun u u0 c =>
    (hasSum_geometric_of_lt_one (exp_pos _).le (by simpa)).mul_left c
  have s1 : ∀ j k : ℕ, (0 < j ∨ 0 < k) → HasSum (fun n => -f n j k) (item γ h N 3 j k) := fun j k jk => by
    --> j k : ℕ;  jk : 0 < j ∨ 0 < k  ⊢ HasSum (fun n => -f n j k) (item γ h N 3 j k)
    have u0 : 0 < 2 * k * (π * h) + 2 * j * (γ * h) := by rcases jk with jk | jk <;> positivity
    have := geo _ u0 (-(cj j * dk k) * exp (-((4 * N + 1) * (k * (π * h) + j * (γ * h)))))
    --> this : HasSum (fun n => -(cj j * dk k) * rexp (-((4 * ↑N + 1) * (↑k * (π * h) + ↑j * (γ * h)))) * rexp (-(2 * ↑k * (π * h) + 2 * ↑j * (γ * h))) ^ n) (-(cj j * dk k) * rexp (-((4 * ↑N + 1) * (↑k * (π * h) + ↑j * (γ * h)))) / (1 - rexp (-(2 * ↑k * (π * h) + 2 * ↑j * (γ * h)))))
    refine (congrArg₂ (fun f a => HasSum f a) (funext fun n => ?_) ?_).mp this
    --> n : ℕ
    --> ⊢ -(cj j * dk k) * rexp (-((4 * ↑N + 1) * (↑k * (π * h) + ↑j * (γ * h)))) * rexp (-(2 * ↑k * (π * h) + 2 * ↑j * (γ * h))) ^ n = -f n j k
    · simp only [f, ← exp_nat_mul]
      --> ⊢ … * rexp (↑n * -…) = -(cj j * rexp (↑j * -(2 * (γ * ((↑(n + 2 * N) + 1 / 2) * h)))) * (dk k * rexp (↑k * -(2 * (π * ((↑(n + 2 * N) + 1 / 2) * h))))))
      rw [mul_mul_mul_comm (cj j), mul_assoc, ← exp_add, ← exp_add, neg_mul]; congr 3; push_cast; /-> ⊢ -… + ↑n * … = ↑j * -(2 * (γ * ((↑n + 2 * ↑N + 1 / 2) * h))) + ↑k * -(2 * (π * ((↑n + 2 * ↑N + 1 / 2) * h))) -/ ring
    --> ⊢ -(cj j * dk k) * rexp (-((4 * ↑N + 1) * (↑k * (π * h) + ↑j * (γ * h)))) / (1 - rexp (-(2 * ↑k * (π * h) + 2 * ↑j * (γ * h)))) = item γ h N 3 j k
    · simp [item, Vf, uu, Nat.cast_sub (show 1 ≤ 4 * N by omega), -neg_add_rev, -neg_mul]
      --> ⊢ … = -(cj j * dk k) * (rexp (-(↑j * (4 * ↑N + 1) * (γ * h))) * rexp (-(↑k * (4 * ↑N - 1) * (π * h))) / (rexp (2 * ↑k * (π * h)) - rexp (-(2 * ↑j * (γ * h)))))
      rw [mul_div_assoc, ← mul_div_mul_right _ _ (exp_ne_zero (2 * k * (π * h)))]
      --> ⊢ -(cj j * dk k) * (… * rexp (2 * ↑k * (π * h)) / (… * rexp (2 * ↑k * (π * h)))) = …
      simp only [one_sub_mul, ← exp_add]; /-> ⊢ -(cj j * dk k) * (rexp (-… + 2 * ↑k * (π * h)) / (rexp (2 * ↑k * (π * h)) - rexp (-… + 2 * ↑k * (π * h)))) = -(cj j * dk k) * (rexp (-(↑j * (4 * ↑N + 1) * (γ * h)) + -(↑k * (4 * ↑N - 1) * (π * h))) / …) -/ congr 3 <;> ring_nf
  refine (s0.sub (hasSum_sum (s := range T) fun t _ => s1 ((t + 1) / K) ((t + 1) % K) ?_)).norm_le_of_bounded
    (((geo _ (by positivity) _).add (geo _ (by positivity) _)).mul_left _) fun n => ?_
  --> t : ℕ;  x✝ : t ∈ range T  ⊢ 0 < (t + 1) / K ∨ 0 < (t + 1) % K
  · have := Nat.div_add_mod (t + 1) K
    --> this : K * ((t + 1) / K) + (t + 1) % K = t + 1
    by_contra! c; /-> c : (t + 1) / K ≤ 0 ∧ (t + 1) % K ≤ 0  ⊢ False -/ simp [Nat.le_zero.1 c.1, Nat.le_zero.1 c.2] at this
  --> n : ℕ
  --> ⊢ ‖yy γ ((↑(n + 2 * N) + 1 / 2) * h) - ∑ i ∈ range T, -f n ((i + 1) / K) ((i + 1) % K)‖ ≤ 6 / (1 - rexp (-(π * h))) * (rexp (-(↑J * (γ * h))) ^ (4 * N) * rexp (-(↑J * (γ * h))) ^ n + rexp (-(↑K * (π * h))) ^ (4 * N) * rexp (-(↑K * (π * h))) ^ n)
  have g := sum_grid J K (f n)
  --> g : ∑ t ∈ range (J * K), f n (t / K) (t % K) = ∑ j ∈ range J, ∑ k ∈ range K, f n j k
  rw [hT, sum_range_succ', ← eq_sub_iff_add_eq, show f n (0 / K) (0 % K) = 1 by simp [f, cj, dk]] at g
  --> g : ∑ k ∈ range T, f n ((k + 1) / K) ((k + 1) % K) = ∑ j ∈ range J, ∑ k ∈ range K, f n j k - 1
  rw [sum_neg_distrib, g, neg_sub, ← sum_mul_sum]
  --> ⊢ ‖yy γ ((↑(n + 2 * N) + 1 / 2) * h) - (1 - (∑ i ∈ range J, cj i * rexp (-(2 * (γ * ((↑(n + 2 * N) + 1 / 2) * h)))) ^ i) * ∑ j ∈ range K, dk j * rexp (-(2 * (π * ((↑(n + 2 * N) + 1 / 2) * h)))) ^ j)‖ ≤ …
  refine (yy_expand g0 (by positivity) J0 K0).trans ?_
  --> ⊢ 6 / (1 - …) * (rexp (-(2 * (γ * ((↑(n + 2 * N) + 1 / 2) * h)))) ^ J + rexp (-(2 * (π * ((↑(n + 2 * N) + 1 / 2) * h)))) ^ K) ≤ …
  have n0 : (0 : ℝ) ≤ n := Nat.cast_nonneg _
  have key : ∀ (u : ℝ) (j : ℕ), 0 < u → exp (-(2 * (u * (((n + 2 * N : ℕ) + 1 / 2) * h)))) ^ j ≤
      exp (-(j * (u * h))) ^ (4 * N) * exp (-(j * (u * h))) ^ n := fun u j u0 => by
    --> u : ℝ;  j : ℕ;  u0 : 0 < u
    --> ⊢ rexp (-(2 * (u * ((↑(n + 2 * N) + 1 / 2) * h)))) ^ j ≤ rexp (-(↑j * (u * h))) ^ (4 * N) * rexp (-(↑j * (u * h))) ^ n
    simp only [← exp_nat_mul, ← exp_add, exp_le_exp]; push_cast
    --> ⊢ ↑j * -(2 * (u * ((↑n + 2 * ↑N + 1 / 2) * h))) ≤ 4 * ↑N * -(↑j * (u * h)) + ↑n * -(↑j * (u * h))
    linarith [show 0 ≤ j * (u * h) * (n + 1) by positivity]
  have : 0 < 1 - exp (-(π * h)) := by simp; /-> ⊢ 0 < π * h -/ positivity
  refine mul_le_mul ?_ (add_le_add (key γ J g0) (key π K pi_pos)) (by positivity) (by positivity)
  --> ⊢ 6 / (1 - rexp (-(2 * (π * ((↑(n + 2 * N) + 1 / 2) * h))))) ≤ 6 / (1 - rexp (-(π * h)))
  gcongr _ / (1 - exp (-?_))
  --> ⊢ π * h ≤ 2 * (π * ((↑(n + 2 * N) + 1 / 2) * h))
  linarith [show 0 ≤ π * h * (n + 2 * N : ℕ) by positivity]

theorem regroup (hγ : γ ∈ Set.Ioo 0 π) (h0 : 0 < h) {Y} {m0 I0 m1 I1 m2 I2 A J K T : ℕ} (H : Height γ Y (A + 2 * (I1 * m1)) (2 * (I2 * m2)))
    (N0 : 0 < I0 * m0) (J0 : 0 < J) (K0 : 0 < K) (hT : J * K = T + 1) :
    |(∫ w, yy γ w) / (2 * h) - (2 * (I0 * m0 : ℕ) + 2 / h * poleA γ h A) -
      (∑ t ∈ range (I0 * m0), item γ h (I0 * m0) 0 (2 * m0 * (2 * (t / m0) + 1)) (2 * (t % m0) + 1) +
       ∑ t ∈ range (I1 * m1), item γ h (I0 * m0) 1 (2 * m1 * (2 * (t / m1) + 1) + 2 * A + 1) (2 * (t % m1) + 1) +
       ∑ t ∈ range (I2 * m2), item γ h (I0 * m0) 2 (2 * m2 * (2 * (t / m2) + 1)) (2 * (t % m2) + 1) +
       ∑ t ∈ range T, item γ h (I0 * m0) 3 ((t + 1) / K) ((t + 1) % K))| ≤ topErr γ h Y / (2 * h) + tailErr γ h (I0 * m0) J K := by
  have nc := H.2.2.2.2.2.2.2
  --> nc : ∀ n < A + 2 * (I1 * m1), 0 < |cos (γ * (↑n + 1))|
  rw [sum_pairs m0 I0 (item γ h _ 0) (fun n => yy γ ((n + 1 / 2) * h) - 1) fun q b _ => item0 h0 _ q b,
    sum_pairs m1 I1 (fun a => item γ h _ 1 (a + 2 * A + 1))
      (fun n => 2 / h * (sin (γ * ((A + n : ℕ) + 1)) / cos (γ * ((A + n : ℕ) + 1)) / (1 + exp (2 * π / h * ((A + n : ℕ) + 1)))))
      fun q b e => item1 _ (by push_cast; ring) (by push_cast; ring) (abs_pos.1 (nc _ (by omega))) (abs_pos.1 (nc _ (by omega))),
    sum_pairs m2 I2 (item γ h _ 2) (fun n => -(2 / h * (π / γ)) * (cos (π * ((n + 1 / 2) * π / γ)) / sin (π * ((n + 1 / 2) * π / γ)) /
      (1 + exp (2 * π / h * ((n + 1 / 2) * π / γ)))))
      fun q b e => item2 _ (by push_cast; ring) (by push_cast; ring) (H.sin_ne hγ.1 e) (H.sin_ne hγ.1 (by omega))]
  --> ⊢ |… - (∑ n ∈ range (2 * (I0 * m0)), (yy γ ((↑n + 1 / 2) * h) - 1) + ∑ n ∈ range (2 * (I1 * m1)), 2 / h * (sin (γ * (↑(A + n) + 1)) / cos (γ * (↑(A + n) + 1)) / (1 + rexp (2 * π / h * (↑(A + n) + 1)))) + ∑ n ∈ range (2 * (I2 * m2)), -(2 / h * (π / γ)) * (cos (π * ((↑n + 1 / 2) * π / γ)) / sin (π * ((↑n + 1 / 2) * π / γ)) / (1 + rexp (2 * π / h * ((↑n + 1 / 2) * π / γ)))) + …)| ≤ …
  refine le_trans ?_ (add_le_add (div_le_div_of_nonneg_right (trapezoid hγ h0 H) (by positivity)) (item3 hγ h0 N0 J0 K0 hT))
  --> ⊢ … ≤ |(∫ (w : ℝ), yy γ w) - (2 * h * nodes γ h + 4 * poleA γ h (A + 2 * (I1 * m1)) - 4 * π / γ * poleB γ h (2 * (I2 * m2)))| / (2 * h) + |nodes γ h - ∑ n ∈ range (2 * (I0 * m0)), yy γ ((↑n + 1 / 2) * h) - ∑ t ∈ range T, item γ h (I0 * m0) 3 ((t + 1) / K) ((t + 1) % K)|
  nth_rw 2 [poleA]
  --> ⊢ … ≤ |(∫ (w : ℝ), yy γ w) - (2 * h * nodes γ h + 4 * ∑ n ∈ range (A + 2 * (I1 * m1)), sin (γ * (↑n + 1)) / cos (γ * (↑n + 1)) / (1 + rexp (2 * π / h * (↑n + 1))) - …)| / (2 * h) + …
  rw [sum_range_add, ← poleA, ← mul_sum, ← mul_sum, ← poleB, sum_sub_distrib, sum_const, card_range, nsmul_one]
  have : ∀ x : ℝ, |x| / (2 * h) = |x / (2 * h)| := fun x => by rw [abs_div, abs_of_pos (a := 2 * h) (by positivity)]
  rw [this]
  refine le_trans (le_of_eq (congrArg _ ?_)) (abs_add_le _ _)
  generalize (∫ w, yy γ w) = a0, ∑ n ∈ range (2 * (I0 * m0)), yy γ _ = a1, ∑ n ∈ range (2 * (I1 * m1)), (_ / _ : ℝ) = a2
  --> a0 a1 a2 : ℝ
  --> ⊢ a0 / (2 * h) - … - (a1 - ↑(2 * (I0 * m0)) + 2 / h * a2 + -(2 / h * (π / γ)) * poleB γ h (2 * (I2 * m2)) + …) = (a0 - (2 * h * nodes γ h + 4 * (poleA γ h A + a2) - …)) / (2 * h) + (nodes γ h - a1 - …)
  push_cast; field_simp; /-> ⊢ a0 - 2 ^ 2 * (h * ↑I0 * ↑m0 + poleA γ h A) - 2 * (h * (a1 - 2 * ↑I0 * ↑m0) + 2 * a2 + -(2 * π * poleB γ h (2 * (I2 * m2)) / γ) + h * …) = a0 - (… - π * poleB γ h (2 * (I2 * m2)) * 4 / γ) + 2 * h * … -/ ring

end XXZ
end

/-! ## Ball arithmetic in Lean's kernel: the constants, and the first poles -/
noncomputable section
namespace XXZ
open Finset

section balls
open Complex
structure Bl where
  (re im : ℤ) (r : ℕ) (ok : Bool)

def Bl.Mem (P : ℕ) (X : Bl) (z : ℂ) : Prop := X.ok = true → ‖z * 2 ^ P - (X.re + X.im * I)‖ ≤ X.r
def p2 (n : ℕ) : ℕ := Nat.shiftLeft 1 n
@[simp] lemma p2_eq (n) : p2 n = 2 ^ n := Nat.one_shiftLeft n
variable {P : ℕ} {X Y : Bl} {x y : ℂ}

lemma norm_int (a b : ℤ) : ‖(a + b * I : ℂ)‖ ≤ (a.natAbs + b.natAbs : ℕ) := by
  simpa using norm_le_abs_re_add_abs_im (a + b * I)

lemma div_le_succ (a b : ℕ) : (a : ℝ) / b ≤ (a / b + 1 : ℕ) := by
  rw [← Nat.floor_div_eq_div (K := ℝ)]; push_cast; exact (Nat.lt_floor_add_one _).le

lemma Bl.Mem.norm (h : X.Mem P x) (ok : X.ok = true) : ‖x‖ * 2 ^ P ≤ (X.re.natAbs + X.im.natAbs + X.r : ℕ) := by
  have := (norm_le_norm_add_norm_sub' _ _).trans (add_le_add (norm_int X.re X.im) (h ok))
  --> this : ‖x * 2 ^ P‖ ≤ ↑(X.re.natAbs + X.im.natAbs) + ↑X.r
  simpa using this

/-- The product of `X` and a number within `e` of `(a + b i) / Q`, centred on a guess `re + im i`. -/
def Bl.mulh (P : ℕ) (X : Bl) (a b : ℤ) (Q e : ℕ) (ok : Bool) (re im : ℤ) : Bl :=
  ⟨re, im, X.r * ((a.natAbs + b.natAbs) / Q + 1) + ((X.re.natAbs + X.im.natAbs + X.r) / p2 P + 1) * e +
    (((X.re * a - X.im * b - re * Q).natAbs + (X.re * b + X.im * a - im * Q).natAbs) / Q + 1), X.ok && ok && Nat.ble 1 Q⟩

lemma Bl.Mem.mulq (h : X.Mem P x) {a b re im : ℤ} {Q e : ℕ} {ok : Bool} (hy : ok = true → 0 < Q → ‖y - (a + b * I) / Q‖ * 2 ^ P ≤ e) :
    (X.mulh P a b Q e ok re im).Mem P (x * y) := by
  intro o
  --> o : (mulh P X a b Q e ok re im).ok = true
  --> ⊢ ‖x * y * 2 ^ P - (↑(mulh P X a b Q e ok re im).re + ↑(mulh P X a b Q e ok re im).im * I)‖ ≤ ↑(mulh P X a b Q e ok re im).r
  simp only [Bl.mulh, Bool.and_eq_true, Nat.ble_eq] at o ⊢
  --> o : (X.ok = true ∧ ok = true) ∧ 1 ≤ Q
  --> ⊢ ‖x * y * 2 ^ P - (↑re + ↑im * I)‖ ≤ ↑(X.r * ((a.natAbs + b.natAbs) / Q + 1) + ((X.re.natAbs + X.im.natAbs + X.r) / p2 P + 1) * e + (((X.re * a - X.im * b - re * ↑Q).natAbs + (X.re * b + X.im * a - im * ↑Q).natAbs) / Q + 1))
  obtain ⟨⟨o1, o2⟩, Q0⟩ := o
  --> Q0 : 1 ≤ Q;  o1 : X.ok = true;  o2 : ok = true
  have t : ∀ a b : ℤ, ‖(a + b * I) / Q‖ ≤ ((a.natAbs + b.natAbs) / Q + 1 : ℕ) := fun a b => by
    --> hy : ok = true → 0 < Q → ‖y - (↑a✝ + ↑b✝ * I) / ↑Q‖ * 2 ^ P ≤ ↑e
    --> ⊢ ‖(↑a + ↑b * I) / ↑Q‖ ≤ ↑((a.natAbs + b.natAbs) / Q + 1)
    rw [norm_div, Complex.norm_natCast]; /-> ⊢ ‖↑a + ↑b * I‖ / ↑Q ≤ ↑((a.natAbs + b.natAbs) / Q + 1) -/ grw [norm_int, div_le_succ]
  have m : ‖x‖ ≤ ((X.re.natAbs + X.im.natAbs + X.r) / p2 P + 1 : ℕ) := by
    grw [← div_le_succ, ← h.norm o1]; /-> ⊢ ‖x‖ ≤ ‖x‖ * 2 ^ P / ↑(p2 P) -/ simp
  rw [Nat.cast_add, Nat.cast_add, Nat.cast_mul, Nat.cast_mul]
  --> ⊢ ‖x * y * 2 ^ P - (↑re + ↑im * I)‖ ≤ ↑X.r * ↑((a.natAbs + b.natAbs) / Q + 1) + ↑… * ↑e + ↑…
  refine le_trans (le_of_eq (congrArg _ ?_)) (norm_add_le_of_le (norm_add_le_of_le (norm_mul_le_of_le (h o1) (t a b))
    (norm_mul_le_of_le m (show ‖(y - (a + b * I) / Q) * 2 ^ P‖ ≤ e by simpa using hy o2 Q0))) (t _ _))
  --> ⊢ x * y * 2 ^ P - (↑re + ↑im * I) = (x * 2 ^ P - (↑X.re + ↑X.im * I)) * ((↑a + ↑b * I) / ↑Q) + x * ((y - (↑a + ↑b * I) / ↑Q) * 2 ^ P) + (↑(X.re * a - X.im * b - re * ↑Q) + ↑(X.re * b + X.im * a - im * ↑Q) * I) / ↑Q
  push_cast; /-> ⊢ x * y * 2 ^ P - (↑re + ↑im * I) = … + (↑X.re * ↑a - ↑X.im * ↑b - ↑re * ↑Q + (↑X.re * ↑b + ↑X.im * ↑a - ↑im * ↑Q) * I) / ↑Q -/ linear_combination (X.im * b / Q) * I_sq + (re + im * I) * mul_inv_cancel₀ (Nat.cast_ne_zero (R := ℂ) |>.2 (by omega : Q ≠ 0))

def Bl.mulq (P : ℕ) (X : Bl) (a b : ℤ) (Q e : ℕ) (ok : Bool) : Bl :=
  X.mulh P a b Q e ok ((X.re * a - X.im * b) / Q) ((X.re * b + X.im * a) / Q)

def Bl.mul (P : ℕ) (X Y : Bl) : Bl := X.mulq P Y.re Y.im (p2 P) Y.r Y.ok
def Bl.scal (P : ℕ) (X : Bl) (a : ℤ) (Q : ℕ) : Bl := X.mulq P a 0 Q 0 true
def Bl.add (X Y : Bl) : Bl := ⟨X.re + Y.re, X.im + Y.im, X.r + Y.r, X.ok && Y.ok⟩
def ball (m : ℤ) (r : ℕ) : Bl := ⟨m, 0, r, true⟩
def Bl.inv (P : ℕ) (X : Bl) : Bl :=
  let q : ℤ := p2 (2 * P) / X.re
  ⟨q, 0, ((p2 (2 * P) - q * X.re).natAbs + q.natAbs * X.r) / (X.re.natAbs - X.r) + 1, X.ok && Nat.blt X.r X.re.natAbs⟩
def Bl.imag (X : Bl) : Bl := ⟨X.im, 0, X.r, X.ok⟩
def Bl.real (X : Bl) : Bl := ⟨X.re, 0, X.r, X.ok⟩
def Bl.near (X : Bl) (m : ℤ) (t : ℕ) : Bool := X.ok && Nat.ble ((X.re - m).natAbs + X.r) t

/-- The ball contains the real number `x`. -/
def Bl.Has (P : ℕ) (X : Bl) (x : ℝ) : Prop := X.Mem P x

lemma has_iff {m r ok} {x : ℝ} : Bl.Has P ⟨m, 0, r, ok⟩ x ↔ (ok = true → |x * 2 ^ P - m| ≤ r) := by
  simp only [Bl.Has, Bl.Mem, Int.cast_zero, zero_mul, add_zero, ← Real.norm_eq_abs, ← norm_real]; push_cast; /-> ⊢ ok = true → ‖↑x * 2 ^ P - ↑m‖ ≤ ↑r ↔ ok = true → ‖↑x * 2 ^ P - ↑m‖ ≤ ↑r -/ rfl
lemma two_pow_real (P : ℕ) : (2 : ℂ) ^ P = (2 ^ P : ℝ) := by simp
lemma Bl.Mem.real (h : X.Mem P x) : X.real.Has P x.re := has_iff.2 fun o => by
  --> ⊢ |x.re * 2 ^ P - ↑X.re| ≤ ↑X.r
  simpa [two_pow_real, -ofReal_pow] using (abs_re_le_norm _).trans (h o)
lemma Bl.Mem.imag (h : X.Mem P x) : X.imag.Has P x.im := has_iff.2 fun o => by
  --> ⊢ |x.im * 2 ^ P - ↑X.im| ≤ ↑X.r
  simpa [two_pow_real, -ofReal_pow] using (abs_im_le_norm _).trans (h o)
lemma Bl.Has.le {x : ℝ} (h : X.Has P x) (o : X.ok = true) : |x * 2 ^ P - X.re| ≤ X.r := has_iff.1 (Bl.Mem.real h) o
lemma Bl.Has.cast {x y : ℝ} (h : X.Has P x) (e : x = y) : X.Has P y := e ▸ h

lemma Bl.Has.mul {x y : ℝ} (h : X.Has P x) (h' : Y.Has P y) : (X.mul P Y).Has P (x * y) := by
  rw [Bl.Has, ofReal_mul]
  --> ⊢ Mem P (Bl.mul P X Y) (↑x * ↑y)
  refine Bl.Mem.mulq h fun o _ => le_trans (le_of_eq ?_) (h' o)
  --> o : Y.ok = true;  x✝ : 0 < p2 P
  --> ⊢ ‖↑y - (↑Y.re + ↑Y.im * I) / ↑(p2 P)‖ * 2 ^ P = ‖↑y * 2 ^ P - (↑Y.re + ↑Y.im * I)‖
  rw [sub_div' (by simp)]; /-> ⊢ ‖(↑y * ↑(p2 P) - (↑Y.re + ↑Y.im * I)) / ↑(p2 P)‖ * 2 ^ P = ‖↑y * 2 ^ P - (↑Y.re + ↑Y.im * I)‖ -/ simp

lemma Bl.Has.scal {x : ℝ} (h : X.Has P x) (a : ℤ) (Q : ℕ) : (X.scal P a Q).Has P (x * (a / Q)) := by
  rw [Bl.Has, ofReal_mul]; /-> ⊢ Mem P (Bl.scal P X a Q) (↑x * ↑(↑a / ↑Q)) -/ exact Bl.Mem.mulq h fun _ _ => by simp

lemma Bl.Has.add {x y : ℝ} (h : X.Has P x) (h' : Y.Has P y) : (X.add Y).Has P (x + y) := fun o => by
  --> ⊢ ‖↑(x + y) * 2 ^ P - (↑(X.add Y).re + ↑(X.add Y).im * I)‖ ≤ ↑(X.add Y).r
  simp only [Bl.add, Bool.and_eq_true] at o ⊢
  --> o : X.ok = true ∧ Y.ok = true
  --> ⊢ ‖↑(x + y) * 2 ^ P - (↑(X.re + Y.re) + ↑(X.im + Y.im) * I)‖ ≤ ↑(X.r + Y.r)
  push_cast
  --> ⊢ ‖(↑x + ↑y) * 2 ^ P - (↑X.re + ↑Y.re + (↑X.im + ↑Y.im) * I)‖ ≤ ↑X.r + ↑Y.r
  exact le_trans (le_of_eq (by ring_nf)) (norm_add_le_of_le (h o.1) (h' o.2))

lemma Bl.Has.near {x : ℝ} (h : X.Has P x) {m t} (o : X.near m t = true) : (ball m t).Has P x := has_iff.2 fun _ => by
  --> ⊢ |x * 2 ^ P - ↑m| ≤ ↑t
  simp only [Bl.near, Bool.and_eq_true, Nat.ble_eq, ← Nat.cast_le (α := ℝ)] at o
  --> o : X.ok = true ∧ ↑((X.re - m).natAbs + X.r) ≤ ↑t
  have := o.2
  --> this : ↑((X.re - m).natAbs + X.r) ≤ ↑t
  simp only [Nat.cast_add, Nat.cast_natAbs, Int.cast_abs, Int.cast_sub] at this
  --> this : |↑X.re - ↑m| + ↑X.r ≤ ↑t
  linarith [h.le o.1, abs_sub_le (x * 2 ^ P) X.re m]

lemma Bl.Has.inv {x : ℝ} (h : X.Has P x) : (X.inv P).Has P x⁻¹ := has_iff.2 fun o => by
  --> ⊢ |x⁻¹ * 2 ^ P - ↑(↑(p2 (2 * P)) / X.re)| ≤ ↑(((↑(p2 (2 * P)) - ↑(p2 (2 * P)) / X.re * X.re).natAbs + (↑(p2 (2 * P)) / X.re).natAbs * X.r) / (X.re.natAbs - X.r) + 1)
  simp only [Bool.and_eq_true, Nat.blt_eq] at o
  --> o : X.ok = true ∧ X.r < X.re.natAbs
  generalize (p2 (2 * P) / X.re : ℤ) = q
  --> q : ℤ
  --> ⊢ |x⁻¹ * 2 ^ P - ↑q| ≤ ↑(((↑(p2 (2 * P)) - q * X.re).natAbs + q.natAbs * X.r) / (X.re.natAbs - X.r) + 1)
  have a := h.le o.1
  --> a : |x * 2 ^ P - ↑X.re| ≤ ↑X.r
  have lo : (0 : ℝ) < (X.re.natAbs - X.r : ℕ) := by exact_mod_cast Nat.sub_pos_of_lt o.2
  have b : ((X.re.natAbs - X.r : ℕ) : ℝ) ≤ |x * 2 ^ P| := by
    rw [Nat.cast_sub o.2.le, Nat.cast_natAbs, Int.cast_abs]
    --> ⊢ |↑X.re| - ↑X.r ≤ |x * 2 ^ P|
    linarith [abs_sub_abs_le_abs_sub (X.re : ℝ) (x * 2 ^ P), abs_sub_comm (X.re : ℝ) (x * 2 ^ P)]
  have x0 : x ≠ 0 := left_ne_zero_of_mul (abs_pos.1 (lo.trans_le b))
  refine le_trans ((le_div_iff₀ lo).2 ?_) (div_le_succ _ _)
  --> ⊢ |x⁻¹ * 2 ^ P - ↑q| * ↑(X.re.natAbs - X.r) ≤ ↑((↑(p2 (2 * P)) - q * X.re).natAbs + q.natAbs * X.r)
  grw [b]
  --> ⊢ |x⁻¹ * 2 ^ P - ↑q| * |x * 2 ^ P| ≤ ↑((↑(p2 (2 * P)) - q * X.re).natAbs + q.natAbs * X.r)
  simp only [Nat.cast_add, Nat.cast_mul, Nat.cast_natAbs, Int.cast_abs]
  --> ⊢ |x⁻¹ * 2 ^ P - ↑q| * |x * 2 ^ P| ≤ |↑(↑(p2 (2 * P)) - q * X.re)| + |↑q| * ↑X.r
  grw [← a]
  --> ⊢ |x⁻¹ * 2 ^ P - ↑q| * |x * 2 ^ P| ≤ |↑(↑(p2 (2 * P)) - q * X.re)| + |↑q| * |x * 2 ^ P - ↑X.re|
  rw [← abs_mul, ← abs_mul]
  --> ⊢ |(x⁻¹ * 2 ^ P - ↑q) * (x * 2 ^ P)| ≤ |↑(↑(p2 (2 * P)) - q * X.re)| + |↑q * (x * 2 ^ P - ↑X.re)|
  refine le_trans (le_of_eq (congrArg _ ?_)) (abs_sub _ _)
  --> ⊢ (x⁻¹ * 2 ^ P - ↑q) * (x * 2 ^ P) = ↑(↑(p2 (2 * P)) - q * X.re) - ↑q * (x * 2 ^ P - ↑X.re)
  simp; field_simp; /-> ⊢ 2 ^ P * (2 ^ P - x * ↑q) = 2 ^ (2 * P) - ↑q * ↑X.re - ↑q * (x * 2 ^ P - ↑X.re) -/ ring

lemma has_int (P : ℕ) (n : ℤ) : (ball (n * p2 P) 0).Has P n := has_iff.2 (by simp)
lemma has_mid (P m : ℕ) : (ball m 0).Has P (m / 2 ^ P) := has_iff.2 (by simp)

/-- Binary splitting of the exponential series, with the terms sorted by their index modulo 4. -/
structure BS where
  (p q t0 t1 t2 t3 : ℕ)

def leaf (p s a : ℕ) : BS :=
  let d (j) := Nat.shiftLeft (Nat.add (Nat.mul 4 a) j) s
  let u := Nat.mul (d 3) (d 4)
  let v := Nat.mul (d 2) u
  ⟨Nat.pow p 4, Nat.mul (d 1) v, Nat.mul (d 1) v, Nat.mul p v, Nat.mul (Nat.pow p 2) u, Nat.mul (Nat.pow p 3) (d 4)⟩

def merge (A B : BS) : BS :=
  A.rec fun p q t0 t1 t2 t3 => B.rec fun p' q' u0 u1 u2 u3 =>
    ⟨Nat.mul p p', Nat.mul q q', Nat.add (Nat.mul t0 q') (Nat.mul p u0), Nat.add (Nat.mul t1 q') (Nat.mul p u1),
      Nat.add (Nat.mul t2 q') (Nat.mul p u2), Nat.add (Nat.mul t3 q') (Nat.mul p u3)⟩

/-- Makes the kernel evaluate `n` first. -/
def force {α : Type} (n : ℕ) (f : ℕ → α) : α := Nat.rec (f 0) (fun m _ => f m) (Nat.add n 1)
@[simp] lemma force_eq {α : Type} (n : ℕ) (f : ℕ → α) : force n f = f n := rfl

def split (p s fuel : ℕ) : ℕ → ℕ → BS :=
  Nat.rec (fun a _ => leaf p s a) (fun _ r a n => Bool.rec
    (force (Nat.div n 2) fun m => merge (r a m) (force (Nat.add a m) fun b => force (Nat.sub n m) (r b)))
    (leaf p s a) (Nat.ble n 1)) fuel

def BS.Is (A : BS) (ω t : ℂ) (a b : ℕ) : Prop :=
  (ω * t) ^ a / a.factorial * A.p = (ω * t) ^ b / b.factorial * A.q ∧
  (ω * t) ^ a / a.factorial * (A.t0 + ω * A.t1 + ω ^ 2 * A.t2 + ω ^ 3 * A.t3) =
    (∑ i ∈ range b, (ω * t) ^ i / i.factorial - ∑ i ∈ range a, (ω * t) ^ i / i.factorial) * A.q

lemma split_is {ω : ℂ} (hω : ω ^ 4 = 1) (p s fuel a n : ℕ) (n0 : 1 ≤ n) (n1 : n ≤ 2 ^ fuel) :
    (split p s fuel a n).Is ω (p / 2 ^ s) (4 * a) (4 * (a + n)) := by
  have lf : ∀ a, (leaf p s a).Is ω (p / 2 ^ s) (4 * a) (4 * a + 1 + 1 + 1 + 1) := fun a => by
    --> ⊢ (leaf p s a).Is ω (↑p / 2 ^ s) (4 * a) (4 * a + 1 + 1 + 1 + 1)
    simp only [BS.Is, leaf, Nat.mul_eq, Nat.add_eq, Nat.pow_eq, Nat.shiftLeft_eq', Nat.shiftLeft_eq, sum_range_succ, Nat.factorial_succ, pow_succ (ω * _)]
    generalize 4 * a = a
    generalize (ω * (p / 2 ^ s)) ^ a = z, ∑ i ∈ range a, (ω * (p / 2 ^ s)) ^ i / (i.factorial : ℂ) = S
    --> z S : ℂ  ⊢ (long)
    have f : (a.factorial : ℂ) ≠ 0 := by exact_mod_cast a.factorial_ne_zero
    have d : ∀ n : ℕ, ((n + 1 : ℕ) : ℂ) ≠ 0 := fun n => by exact_mod_cast n.succ_ne_zero
    have := d a; have := d (a + 1); have := d (a + 2); have := d (a + 3)
    --> this✝² : ↑(a + 1) ≠ 0;  this✝¹ : ↑(a + 1 + 1) ≠ 0;  this✝ : ↑(a + 2 + 1) ≠ 0;  this : ↑(a + 3 + 1) ≠ 0
    --> ⊢ (long)
    simp only [Nat.cast_mul, Nat.cast_pow, Nat.cast_ofNat, add_assoc a, Nat.reduceAdd] at *
    --> this✝¹ : ↑(a + 2) ≠ 0;  this✝ : ↑(a + 3) ≠ 0;  this : ↑(a + 4) ≠ 0  ⊢ (long)
    constructor
    --> ⊢ z / ↑a.factorial * ↑p ^ 4 = z * (ω * (↑p / 2 ^ s)) * (ω * (↑p / 2 ^ s)) * (ω * (↑p / 2 ^ s)) * (ω * (↑p / 2 ^ s)) / (↑(a + 4) * (↑(a + 3) * (↑(a + 2) * (↑(a + 1) * ↑a.factorial)))) * (↑(a + 1) * 2 ^ s * (↑(a + 2) * 2 ^ s * (↑(a + 3) * 2 ^ s * (↑(a + 4) * 2 ^ s))))
    · field_simp; rw [hω]; /-> ⊢ z * ↑p ^ 4 = z * ↑p ^ 4 * 1 -/ ring
    · field_simp; /-> ⊢ z * (2 ^ s * ↑(a + 3) * (2 ^ s * ↑(a + 2) * (↑(a + 1) * 2 ^ s + ω * ↑p) + ω ^ 2 * ↑p ^ 2) + ω ^ 3 * ↑p ^ 3) = 2 ^ s * ↑(a + 3) * (2 ^ s * ↑(a + 2) * (↑(a + 1) * 2 ^ s * (↑a.factorial * S + z) + z * ω * ↑p) + z * ω ^ 2 * ↑p ^ 2) + z * ω ^ 3 * ↑p ^ 3 - ↑a.factorial * ↑(a + 1) * (2 ^ s) ^ 3 * ↑(a + 2) * ↑(a + 3) * S -/ ring
  induction fuel generalizing a n with
  --> n1 : n ≤ 2 ^ 0  ⊢ (split p s 0 a n).Is ω (↑p / 2 ^ s) (4 * a) (4 * (a + n))
  | zero => obtain rfl : n = 1 := by omega
            --> ⊢ (split p s 0 a 1).Is ω (↑p / 2 ^ s) (4 * a) (4 * (a + 1))
            exact lf a
  | succ f ih =>
    --> f : ℕ
    --> ih : ∀ (a n : ℕ), 1 ≤ n → n ≤ 2 ^ f → (split p s f a n).Is ω (↑p / 2 ^ s) (4 * a) (4 * (a + n))
    --> n1 : n ≤ 2 ^ (f + 1)  ⊢ (split p s (f + 1) a n).Is ω (↑p / 2 ^ s) (4 * a) (4 * (a + n))
    by_cases c : n ≤ 1
    --> c : n ≤ 1
    · obtain rfl : n = 1 := by omega
      --> ⊢ (split p s (f + 1) a 1).Is ω (↑p / 2 ^ s) (4 * a) (4 * (a + 1))
      exact lf a
    --> c : ¬n ≤ 1
    have e : split p s (f + 1) a n = merge (split p s f a (n / 2)) (split p s f (a + n / 2) (n - n / 2)) := by
      have : Nat.ble n 1 = false := by rw [← Bool.not_eq_true, Nat.ble_eq]; /-> ⊢ ¬n ≤ 1 -/ exact c
      simp only [split, this]; rfl
    have A := ih a (n / 2) (by omega) (by omega)
    --> A : (split p s f a (n / 2)).Is ω (↑p / 2 ^ s) (4 * a) (4 * (a + n / 2))
    have B := ih (a + n / 2) (n - n / 2) (by omega) (by omega)
    --> B : (split p s f (a + n / 2) (n - n / 2)).Is ω (↑p / 2 ^ s) (4 * (a + n / 2)) (4 * (a + n / 2 + (n - n / 2)))
    rw [show a + n / 2 + (n - n / 2) = a + n by omega] at B
    --> B : (split p s f (a + n / 2) (n - n / 2)).Is ω (↑p / 2 ^ s) (4 * (a + n / 2)) (4 * (a + n))
    rw [e]
    --> ⊢ (merge (split p s f a (n / 2)) (split p s f (a + n / 2) (n - n / 2))).Is ω (↑p / 2 ^ s) (4 * a) (4 * (a + n))
    generalize split p s f a (n / 2) = U, split p s f (a + n / 2) (n - n / 2) = V at A B
    --> U V : BS;  A : U.Is ω (↑p / 2 ^ s) (4 * a) (4 * (a + n / 2))
    --> B : V.Is ω (↑p / 2 ^ s) (4 * (a + n / 2)) (4 * (a + n))
    --> ⊢ (merge U V).Is ω (↑p / 2 ^ s) (4 * a) (4 * (a + n))
    obtain ⟨p1, q1, t0, t1, t2, t3⟩ := U
    --> p1 q1 t0 t1 t2 t3 : ℕ
    --> A : { p := p1, q := q1, t0 := t0, t1 := t1, t2 := t2, t3 := t3 }.Is ω (↑p / 2 ^ s) (4 * a) (4 * (a + n / 2))
    --> ⊢ (merge { p := p1, q := q1, t0 := t0, t1 := t1, t2 := t2, t3 := t3 } V).Is ω (↑p / 2 ^ s) (4 * a) (4 * (a + n))
    obtain ⟨p2, q2, u0, u1, u2, u3⟩ := V
    --> p2 q2 u0 u1 u2 u3 : ℕ
    --> B : { p := p2, q := q2, t0 := u0, t1 := u1, t2 := u2, t3 := u3 }.Is ω (↑p / 2 ^ s) (4 * (a + n / 2)) (4 * (a + n))
    --> ⊢ (merge … { p := p2, q := q2, t0 := u0, t1 := u1, t2 := u2, t3 := u3 }).Is ω (↑p / 2 ^ s) (4 * a) (4 * (a + n))
    simp only [BS.Is, merge, Nat.mul_eq, Nat.add_eq, Nat.cast_mul, Nat.cast_add] at A B ⊢
    --> A : (ω * (↑p / 2 ^ s)) ^ (4 * a) / ↑(4 * a).factorial * ↑p1 = (ω * (↑p / 2 ^ s)) ^ (4 * (a + n / 2)) / ↑(4 * (a + n / 2)).factorial * ↑q1 ∧ (ω * (↑p / 2 ^ s)) ^ (4 * a) / ↑(4 * a).factorial * (↑t0 + ω * ↑t1 + ω ^ 2 * ↑t2 + ω ^ 3 * ↑t3) = (∑ i ∈ range (4 * (a + n / 2)), (ω * (↑p / 2 ^ s)) ^ i / ↑i.factorial - ∑ i ∈ range (4 * a), (ω * (↑p / 2 ^ s)) ^ i / ↑i.factorial) * ↑q1
    --> B : (ω * (↑p / 2 ^ s)) ^ (4 * (a + n / 2)) / ↑(4 * (a + n / 2)).factorial * ↑p2 = (ω * (↑p / 2 ^ s)) ^ (4 * (a + n)) / ↑(4 * (a + n)).factorial * ↑q2 ∧ (ω * (↑p / 2 ^ s)) ^ (4 * (a + n / 2)) / ↑(4 * (a + n / 2)).factorial * (↑u0 + ω * ↑u1 + ω ^ 2 * ↑u2 + ω ^ 3 * ↑u3) = (∑ i ∈ range (4 * (a + n)), (ω * (↑p / 2 ^ s)) ^ i / ↑i.factorial - ∑ i ∈ range (4 * (a + n / 2)), (ω * (↑p / 2 ^ s)) ^ i / ↑i.factorial) * ↑q2
    --> ⊢ (long)
    exact ⟨by linear_combination p2 * A.1 + q1 * B.1, by linear_combination q2 * A.2 + q1 * B.2 + (u0 + ω * u1 + ω ^ 2 * u2 + ω ^ 3 * u3) * A.1⟩

/-- The bit-burst algorithm for `exp x`, or `exp (i x)` if `c`. Each stage takes the bits down to `s` and sums `4n` terms. -/
def burst (P : ℕ) (c : Bool) (ρ : ℕ) (H : ℕ → ℤ) (st : List (ℕ × ℕ)) : ℕ → Bl :=
  st.rec (fun m => ⟨p2 P, 0, 2 * (m + ρ), Nat.ble (m + ρ) (p2 P)⟩) fun sn rest r m =>
    force sn.1 fun s => force (m / p2 (P - s)) fun p =>
    let B := split p s 40 0 sn.2
    (r (m - p * p2 (P - s))).mulh P (cond c (B.t0 - B.t2) (B.t0 + B.t1 + B.t2 + B.t3)) (cond c (B.t1 - B.t3) 0) B.q
      (B.p * p2 (P + 1) / B.q + 1) (Nat.ble s P && Nat.ble 1 sn.2 && Nat.ble sn.2 (2 ^ 40) && Nat.ble p (2 * sn.2 * p2 s))
      (H (2 * rest.length)) (H (2 * rest.length + 1))

lemma burst_mem (P : ℕ) (c : Bool) (ρ : ℕ) (H st) (m : ℕ) (x : ℝ) (h : |x * 2 ^ P - m| ≤ ρ) :
    (burst P c ρ H st m).Mem P (exp (cond c I 1 * x)) := by
  have n1 : ‖cond c I 1‖ = 1 := by cases c <;> simp
  induction st generalizing m x with
  | nil =>
    --> ⊢ Bl.Mem P (burst P c ρ H [] m) (cexp ((bif c then I else 1) * ↑x))
    intro o
    --> o : (burst P c ρ H [] m).ok = true
    --> ⊢ ‖cexp ((bif c then I else 1) * ↑x) * 2 ^ P - (↑(burst P c ρ H [] m).re + ↑(burst P c ρ H [] m).im * I)‖ ≤ ↑(burst P c ρ H [] m).r
    have o : (m + ρ : ℝ) ≤ 2 ^ P := by exact_mod_cast p2_eq P ▸ Nat.le_of_ble_eq_true o
    have a : |x| * 2 ^ P ≤ m + ρ := by
      have := abs_sub_abs_le_abs_sub (x * 2 ^ P) m
      --> this : |x * 2 ^ P| - |↑m| ≤ |x * 2 ^ P - ↑m|
      simp at this; /-> this : |x| * 2 ^ P ≤ |x * 2 ^ P - ↑m| + ↑m -/ linarith
    have := norm_exp_sub_one_le (x := cond c I 1 * x) (by simpa [n1] using a.trans o)
    --> this : ‖cexp ((bif c then I else 1) * ↑x) - 1‖ ≤ 2 * ‖(bif c then I else 1) * ↑x‖
    simp [burst, ← sub_one_mul, n1] at this ⊢
    --> this : ‖cexp ((bif c then I else 1) * ↑x) - 1‖ ≤ 2 * |x|
    --> ⊢ ‖cexp ((bif c then I else 1) * ↑x) - 1‖ * 2 ^ P ≤ 2 * (↑m + ↑ρ)
    grw [this]; /-> ⊢ 2 * |x| * 2 ^ P ≤ 2 * (↑m + ↑ρ) -/ linarith
  | cons sn st ih =>
    --> sn : ℕ × ℕ
    --> ih : ∀ (m : ℕ) (x : ℝ), |x * 2 ^ P - ↑m| ≤ ↑ρ → Bl.Mem P (burst P c ρ H st m) (cexp ((bif c then I else 1) * ↑x))
    --> ⊢ Bl.Mem P (burst P c ρ H (sn :: st) m) (cexp ((bif c then I else 1) * ↑x))
    obtain ⟨s, n⟩ := sn
    --> s n : ℕ  ⊢ Bl.Mem P (burst P c ρ H ((s, n) :: st) m) (cexp ((bif c then I else 1) * ↑x))
    have le := Nat.div_mul_le_self m (p2 (P - s))
    --> le : m / p2 (P - s) * p2 (P - s) ≤ m
    simp only [burst, force_eq]
    generalize m / p2 (P - s) = p at le
    --> p : ℕ;  le : p * p2 (P - s) ≤ m  ⊢ (long)
    rw [show (x : ℂ) = (x - p * p2 (P - s) / 2 ^ P : ℝ) + p * 2 ^ (P - s) / 2 ^ P by simp, mul_add, exp_add]
    refine (ih _ _ (by rw [Nat.cast_sub le]; convert h using 2; push_cast; field_simp; ring)).mulq fun o Q0 => ?_
    --> o : (s.ble P && Nat.ble 1 n && n.ble (2 ^ 40) && p.ble (2 * n * p2 s)) = true
    --> Q0 : 0 < (split p s 40 0 n).q
    --> ⊢ ‖cexp ((bif c then I else 1) * (↑p * 2 ^ (P - s) / 2 ^ P)) - (↑(bif c then ↑(split p s 40 0 n).t0 - ↑(split p s 40 0 n).t2 else ↑(split p s 40 0 n).t0 + ↑(split p s 40 0 n).t1 + ↑(split p s 40 0 n).t2 + ↑(split p s 40 0 n).t3) + ↑(bif c then ↑(split p s 40 0 n).t1 - ↑(split p s 40 0 n).t3 else 0) * I) / ↑(split p s 40 0 n).q‖ * 2 ^ P ≤ ↑((split p s 40 0 n).p * p2 (P + 1) / (split p s 40 0 n).q + 1)
    simp only [Bool.and_eq_true, Nat.ble_eq, p2_eq] at o
    --> o : ((s ≤ P ∧ 1 ≤ n) ∧ n ≤ 2 ^ 40) ∧ p ≤ 2 * n * 2 ^ s
    obtain ⟨⟨⟨o1, o2⟩, o3⟩, o4⟩ := o
    --> o4 : p ≤ 2 * n * 2 ^ s;  o3 : n ≤ 2 ^ 40;  o1 : s ≤ P;  o2 : 1 ≤ n
    obtain ⟨a, b⟩ := split_is (ω := cond c I 1) (by cases c <;> simp) p s 40 0 n o2 o3
    --> a : ((bif c then I else 1) * (↑p / 2 ^ s)) ^ (4 * 0) / ↑(4 * 0).factorial * ↑(split p s 40 0 n).p = ((bif c then I else 1) * (↑p / 2 ^ s)) ^ (4 * (0 + n)) / ↑(4 * (0 + n)).factorial * ↑(split p s 40 0 n).q
    generalize split p s 40 0 n = B at *
    --> B : BS;  Q0 : 0 < B.q;  a : … * ↑B.p = … * ↑B.q
    --> b : ((bif c then I else 1) * (↑p / 2 ^ s)) ^ (4 * 0) / ↑(4 * 0).factorial * (↑B.t0 + (bif c then I else 1) * ↑B.t1 + (bif c then I else 1) ^ 2 * ↑B.t2 + (bif c then I else 1) ^ 3 * ↑B.t3) = (∑ i ∈ range (4 * (0 + n)), ((bif c then I else 1) * (↑p / 2 ^ s)) ^ i / ↑i.factorial - ∑ i ∈ range (4 * 0), ((bif c then I else 1) * (↑p / 2 ^ s)) ^ i / ↑i.factorial) * ↑B.q
    --> ⊢ ‖… - (↑(bif c then ↑B.t0 - ↑B.t2 else ↑B.t0 + ↑B.t1 + ↑B.t2 + ↑B.t3) + ↑(bif c then ↑B.t1 - ↑B.t3 else 0) * I) / ↑B.q‖ * 2 ^ P ≤ ↑(B.p * p2 (P + 1) / B.q + 1)
    have q0 : (B.q : ℂ) ≠ 0 := by exact_mod_cast Q0.ne'
    have q1 : (B.q : ℝ) ≠ 0 := by exact_mod_cast Q0.ne'
    simp only [mul_zero, zero_add, pow_zero, Nat.factorial_zero, Nat.cast_one, div_one, one_mul, range_zero, sum_empty, sub_zero] at a b
    --> a : ↑B.p = ((bif c then I else 1) * (↑p / 2 ^ s)) ^ (4 * n) / ↑(4 * n).factorial * ↑B.q
    --> b : … + (bif c then I else 1) ^ 3 * ↑B.t3 = (∑ x ∈ range (4 * n), … ^ x / ↑x.factorial) * ↑B.q
    have t : ((cond c (B.t0 - B.t2) (B.t0 + B.t1 + B.t2 + B.t3) : ℤ) + (cond c (B.t1 - B.t3) 0 : ℤ) * I : ℂ) =
        B.t0 + cond c I 1 * B.t1 + cond c I 1 ^ 2 * B.t2 + cond c I 1 ^ 3 * B.t3 := by
      cases c <;> simp; ring
    rw [t, b, mul_div_cancel_right₀ _ q0, show (p * 2 ^ (P - s) / 2 ^ P : ℂ) = p / 2 ^ s by
      rw [← pow_sub_mul_pow 2 o1]; /-> ⊢ ↑p * 2 ^ (P - s) / (2 ^ (P - s) * 2 ^ s) = ↑p / 2 ^ s -/ field_simp]
    --> ⊢ ‖cexp ((bif c then I else 1) * (↑p / 2 ^ s)) - ∑ x ∈ range (4 * n), ((bif c then I else 1) * (↑p / 2 ^ s)) ^ x / ↑x.factorial‖ * 2 ^ P ≤ ↑(B.p * p2 (P + 1) / B.q + 1)
    grw [exp_bound', ← div_le_succ]
    --> ⊢ ‖(bif c then I else 1) * (↑p / 2 ^ s)‖ ^ (4 * n) / ↑(4 * n).factorial * 2 * 2 ^ P ≤ ↑(B.p * p2 (P + 1)) / ↑B.q
    · have := congrArg norm a
      --> this : ‖↑B.p‖ = ‖((bif c then I else 1) * (↑p / 2 ^ s)) ^ (4 * n) / ↑(4 * n).factorial * ↑B.q‖
      rw [norm_mul, norm_div, norm_pow] at this
      --> this : ‖↑B.p‖ = ‖(bif c then I else 1) * (↑p / 2 ^ s)‖ ^ (4 * n) / ‖↑(4 * n).factorial‖ * ‖↑B.q‖
      simp only [Complex.norm_natCast] at this
      --> this : ↑B.p = ‖(bif c then I else 1) * (↑p / 2 ^ s)‖ ^ (4 * n) / ↑(4 * n).factorial * ↑B.q
      rw [Nat.cast_mul, this, p2_eq]; apply le_of_eq; push_cast
      --> ⊢ … = ‖(bif c then I else 1) * (↑p / 2 ^ s)‖ ^ (4 * n) / ↑(4 * n).factorial * ↑B.q * 2 ^ (P + 1) / ↑B.q
      generalize ‖cond c I 1 * (p / 2 ^ s)‖ = z; field_simp; /-> z : ℝ  ⊢ z ^ (4 * n) * 2 * 2 ^ P = z ^ (4 * n) * 2 ^ (P + 1) -/ ring
    --> ⊢ ‖(bif c then I else 1) * (↑p / 2 ^ s)‖ / ↑(4 * n).succ ≤ 1 / 2
    · have : (p : ℝ) ≤ 2 * n * 2 ^ s := by exact_mod_cast o4
      simp only [norm_mul, n1, norm_div, Complex.norm_natCast, norm_pow, Complex.norm_ofNat]
      --> ⊢ 1 * (↑p / 2 ^ s) / ↑(4 * n).succ ≤ 1 / 2
      push_cast; field_simp; /-> ⊢ ↑p * 2 ≤ 2 ^ s * (4 * ↑n + 1) -/ linarith [show (0 : ℝ) < 2 ^ s by positivity]

def squares (P : ℕ) (H : ℕ → ℤ) (X : Bl) (k : ℕ) : Bl :=
  Nat.rec X (fun k Y => Y.mulh P Y.re Y.im (p2 P) Y.r Y.ok (H (2 * k)) (H (2 * k + 1))) k

/-- The number of halvings, the stages, and guesses for all the products. -/
structure Plan where
  (k : ℕ) (st : List (ℕ × ℕ)) (H : ℕ → ℤ)

def Bl.exp (P : ℕ) (c : Bool) (p : Plan) (X : Bl) : Bl :=
  let Y := X.scal P 1 (p2 p.k)
  squares P (fun i => p.H (2 * p.st.length + i)) (cond Y.ok (burst P c (Y.r + (Y.re - Y.re.natAbs).natAbs) p.H p.st Y.re.natAbs) Y) p.k

lemma Bl.Has.cexp {x : ℝ} (h : X.Has P x) (c p) : (X.exp P c p).Mem P (Complex.exp (cond c I 1 * x)) := by
  have sq : ∀ H Y z k, Bl.Mem P Y (Complex.exp (z / 2 ^ k)) → (squares P H Y k).Mem P (Complex.exp z) := fun H Y z k h => by
    --> H : ℕ → ℤ;  Y : Bl;  z : ℂ;  k : ℕ;  h : Mem P Y (cexp (z / 2 ^ k))
    --> ⊢ Mem P (squares P H Y k) (cexp z)
    induction k generalizing z with
    --> h : Mem P Y (cexp (z / 2 ^ 0))  ⊢ Mem P (squares P H Y 0) (cexp z)
    | zero => simpa [squares] using h
    | succ k ih =>
      --> ih : ∀ (z : ℂ), Mem P Y (cexp (z / 2 ^ k)) → Mem P (squares P H Y k) (cexp z)
      --> h : Mem P Y (cexp (z / 2 ^ (k + 1)))  ⊢ Mem P (squares P H Y (k + 1)) (cexp z)
      have h := ih (z / 2) (by rwa [div_div, ← pow_succ'])
      --> h : Mem P (squares P H Y k) (cexp (z / 2))
      rw [← add_halves z, exp_add]
      --> ⊢ Mem P (squares P H Y (k + 1)) (cexp (z / 2) * cexp (z / 2))
      refine h.mulq fun o _ => le_trans (le_of_eq ?_) (h o)
      --> o : (Nat.rec Y (fun k Y => mulh P Y Y.re Y.im (p2 P) Y.r Y.ok (H (2 * k)) (H (2 * k + 1))) k).ok = true
      --> x✝ : 0 < p2 P
      --> ⊢ ‖cexp (z / 2) - (↑(Nat.rec Y (fun k Y => mulh P Y Y.re Y.im (p2 P) Y.r Y.ok (H (2 * k)) (H (2 * k + 1))) k).re + ↑(Nat.rec Y (fun k Y => mulh P Y Y.re Y.im (p2 P) Y.r Y.ok (H (2 * k)) (H (2 * k + 1))) k).im * I) / ↑(p2 P)‖ * 2 ^ P = ‖cexp (z / 2) * 2 ^ P - (↑(squares P H Y k).re + ↑(squares P H Y k).im * I)‖
      rw [sub_div' (by simp)]; /-> ⊢ ‖(cexp (z / 2) * ↑(p2 P) - …) / ↑(p2 P)‖ * 2 ^ P = … -/ simp [squares]
  have h := h.scal 1 (p2 p.k)
  --> h : Has P (Bl.scal P X 1 (p2 p.k)) (x * (↑1 / ↑(p2 p.k)))
  refine sq _ _ _ _ ?_
  --> ⊢ Mem P (bif (Bl.scal P X 1 (p2 p.k)).ok then burst P c ((Bl.scal P X 1 (p2 p.k)).r + ((Bl.scal P X 1 (p2 p.k)).re - ↑(Bl.scal P X 1 (p2 p.k)).re.natAbs).natAbs) p.H p.st (Bl.scal P X 1 (p2 p.k)).re.natAbs else Bl.scal P X 1 (p2 p.k)) (cexp ((bif c then I else 1) * ↑x / 2 ^ p.k))
  generalize X.scal P 1 (p2 p.k) = Y at h
  --> Y : Bl;  h : Has P Y (x * (↑1 / ↑(p2 p.k)))
  --> ⊢ Mem P (bif Y.ok then burst P c (Y.r + (Y.re - ↑Y.re.natAbs).natAbs) p.H p.st Y.re.natAbs else Y) …
  cases o : Y.ok
  --> o : Y.ok = false  ⊢ Mem P (bif false then … else Y) …
  · intro o'; simp [o] at o'
  --> o : Y.ok = true  ⊢ Mem P (bif true then … else Y) …
  · rw [show cond c I 1 * x / 2 ^ p.k = cond c I 1 * (x * ((1 : ℤ) / p2 p.k) : ℝ) by simp; /-> ⊢ (bif c then I else 1) * ↑x / 2 ^ p.k = (bif c then I else 1) * (↑x * (2 ^ p.k)⁻¹) -/ ring]
    --> ⊢ Mem P … (cexp ((bif c then I else 1) * ↑(x * (↑1 / ↑(p2 p.k)))))
    refine burst_mem _ _ _ _ _ _ _ ((abs_sub_le _ (Y.re : ℝ) _).trans ?_)
    --> ⊢ |x * (↑1 / ↑(p2 p.k)) * 2 ^ P - ↑Y.re| + |↑Y.re - ↑Y.re.natAbs| ≤ ↑(Y.r + (Y.re - ↑Y.re.natAbs).natAbs)
    simpa using h.le o

lemma Bl.Has.exp {x : ℝ} (h : X.Has P x) (st) : (X.exp P false st).Has P (Real.exp x) := by
  simpa [Bl.Has] using h.cexp false st
lemma Bl.Has.cos {x : ℝ} (h : X.Has P x) (st) : (X.exp P true st).real.Has P (Real.cos x) := by
  simpa [exp_re] using (h.cexp true st).real
lemma Bl.Has.sin {x : ℝ} (h : X.Has P x) (st) : (X.exp P true st).imag.Has P (Real.sin x) := by
  simpa [exp_im] using (h.cexp true st).imag
end balls

open Real

lemma has_of_lip {P m : ℕ} {x u v : ℝ} (l : |x - m / 2 ^ P| ≤ 2 ^ 32 * |u - v|) (h : (ball 0 (2 ^ 120)).Has P (u + -v)) :
    (ball m (2 ^ 152)).Has P x := has_iff.2 fun _ => by
  --> ⊢ |x * 2 ^ P - ↑↑m| ≤ ↑(2 ^ 152)
  have := has_iff.1 h rfl
  --> this : |(u + -v) * 2 ^ P - ↑0| ≤ ↑(2 ^ 120)
  rw [show x * 2 ^ P - (m : ℤ) = (x - m / 2 ^ P) * 2 ^ P by push_cast; field_simp, abs_mul]
  --> ⊢ |x - ↑m / 2 ^ P| * |2 ^ P| ≤ ↑(2 ^ 152)
  rw [Int.cast_zero, sub_zero, abs_mul, ← sub_eq_add_neg] at this
  --> this : |u - v| * |2 ^ P| ≤ ↑(2 ^ 120)
  grw [l]; push_cast at this ⊢; /-> this : |u - v| * |2 ^ P| ≤ 1329227995784915872903807060280344576  ⊢ 2 ^ 32 * |u - v| * |2 ^ P| ≤ 5708990770823839524233143877797980545530986496 -/ linarith

lemma cos_lip {x y : ℝ} (x0 : 0 ≤ x) (x1 : x ≤ π) (y0 : 0 ≤ y) (y1 : y ≤ π) (s : 1 / 2 ^ 30 ≤ sin x) :
    |x - y| ≤ 2 ^ 32 * |cos y - cos x| := by
  have a := sin_nonneg_of_nonneg_of_le_pi (x := (x + y) / 2) (by linarith) (by linarith)
  --> a : 0 ≤ sin ((x + y) / 2)
  have b : 1 / 2 ^ 31 ≤ sin ((x + y) / 2) := by
    nlinarith [sin_add_sin x y, sin_nonneg_of_nonneg_of_le_pi y0 y1, cos_le_one ((x - y) / 2)]
  have c := mul_abs_le_abs_sin (x := (x - y) / 2) (abs_le.2 ⟨by linarith, by linarith⟩)
  --> c : 2 / π * |(x - y) / 2| ≤ |sin ((x - y) / 2)|
  rw [abs_sub_comm (cos y), cos_sub_cos, abs_mul, abs_mul, abs_of_nonneg a]
  --> ⊢ |x - y| ≤ 2 ^ 32 * (|(-2)| * sin ((x + y) / 2) * |sin ((x - y) / 2)|)
  grw [← b, ← c, pi_le_four]
  --> ⊢ |x - y| ≤ 2 ^ 32 * (|(-2)| * (1 / 2 ^ 31) * (2 / 4 * |(x - y) / 2|))
  rw [abs_div]; norm_num; /-> ⊢ |x - y| ≤ 4294967296 * (1 / 1073741824 * (1 / 2 * (|x - y| / 2))) -/ linarith

lemma log_lip {y : ℝ} (y0 : 0 ≤ y) : |log 2 - y| ≤ 2 ^ 32 * |exp y - 2| := by
  have key : ∀ a b : ℝ, 0 ≤ a → b - a ≤ |exp b - exp a| := fun a b a0 => by
    --> a b : ℝ;  a0 : 0 ≤ a  ⊢ b - a ≤ |rexp b - rexp a|
    have e : exp b = exp (b - a) * exp a := by simp [← exp_add]
    rcases le_total a b with c | c
    --> c : a ≤ b
    · nlinarith [le_abs_self (exp b - exp a), add_one_le_exp (b - a), one_le_exp a0]
    --> c : b ≤ a
    · linarith [abs_nonneg (exp b - exp a)]
  have a := key y (log 2) y0
  --> a : log 2 - y ≤ |rexp (log 2) - rexp y|
  have b := key (log 2) y (by positivity)
  --> b : y - log 2 ≤ |rexp y - rexp (log 2)|
  rw [exp_log two_pos] at a b
  --> a : log 2 - y ≤ |2 - rexp y|;  b : y - log 2 ≤ |rexp y - 2|
  rw [abs_sub_comm] at a
  --> a : log 2 - y ≤ |rexp y - 2|
  exact abs_le.2 ⟨by linarith, by linarith⟩

/-- Long numbers are stored in short pieces, which the checkers read faster. -/
def join (l : List (List ℕ)) : ℕ :=
  l.foldr (fun l a => Nat.add (l.foldr (fun d a => Nat.add d (Nat.shiftLeft a 8000)) 0) (Nat.shiftLeft a 128000)) 0
def signed (x : Bool × List (List ℕ)) : ℤ := cond x.1 (-(join x.2 : ℤ)) (join x.2)
def pieces (x : ℤ) : Bool × List (List ℕ) := (x < 0, if x = 0 then [] else (List.range (x.natAbs.log2 / 128000 + 1)).map fun i =>
  (List.range 16).map fun j => (x.natAbs >>> (128000 * i + 8000 * j)) &&& (1 <<< 8000 - 1))

/-- The data of a run. The anisotropy is `a / b`, and the trapezoid step is `π / (s log 2)`. -/
structure Run where
  (P : ℕ) (a : ℤ) (b s : ℕ) (st : ℕ → Plan) (hp g l : ℕ)

namespace Run
variable (C : Run)

def int (n : ℤ) : Bl := ball (n * p2 C.P) 0
def delta : Bl := (C.int 1).scal C.P C.a C.b
def pi : Bl := (ball C.hp (2 ^ 152)).scal C.P 2 1
def gam : Bl := ball C.g (2 ^ 152)
def u3 : Bl := (ball C.l (2 ^ 152)).scal C.P C.s 1
def step : Bl := C.pi.mul C.P (C.u3.inv C.P)
def ratio : Bl := C.pi.mul C.P (C.gam.inv C.P)
def kap : Bl := (C.u3.mul C.P (C.pi.inv C.P)).scal C.P 4 1

def okPi : Bool := Nat.ble C.hp (3 * p2 C.P) && ((ball C.hp 0).exp C.P true (C.st 0)).real.near 0 (2 ^ 120)
def okGam : Bool := Nat.ble (C.g + 2 * 2 ^ 152) (2 * C.hp) &&
  (((ball C.g 0).exp C.P true (C.st 1)).real.add (C.delta.scal C.P (-1) 1)).near 0 (2 ^ 120)
def okLog : Bool := (((ball C.l 0).exp C.P false (C.st 2)).add (C.int (-2))).near 0 (2 ^ 120)

/-- The nine constants that the numerical facts start from. -/
def const : ℕ → Bl
  | 0 => C.int 1
  | 1 => (C.gam.mul C.P C.step).exp C.P false (C.st 3)
  | 2 => (C.pi.mul C.P C.step).exp C.P false (C.st 4)
  | 3 => C.int (p2 C.s)
  | 4 => (C.u3.mul C.P C.ratio).exp C.P false (C.st 5)
  | 5 => C.delta.scal C.P 2 1
  | 6 => C.kap.mul C.P (((ball C.g 0).exp C.P true (C.st 1)).imag.add (ball 0 (2 ^ 152)))
  | 7 => ((C.pi.mul C.P C.ratio).exp C.P true (C.st 6)).real.scal C.P 2 1
  | _ => (C.kap.mul C.P C.ratio).mul C.P ((C.pi.mul C.P C.ratio).exp C.P true (C.st 6)).imag

structure Valid (γ : ℝ) : Prop where
  cos : cos γ = C.a / C.b
  pi : C.pi.Has C.P π
  gam : C.gam.Has C.P γ
  u3 : C.u3.Has C.P (C.s * log 2)

variable {C} {γ : ℝ}
lemma has_delta (C : Run) : C.delta.Has C.P (C.a / C.b) := ((has_int _ 1).scal _ _).cast (by simp)

lemma valid (hγ : γ ∈ Set.Ioo 0 π) (hc : cos γ = C.a / C.b) (hs : 1 / 2 ^ 30 ≤ sin γ)
    (o1 : C.okPi = true) (o2 : C.okGam = true) (o3 : C.okLog = true) : C.Valid γ := by
  simp only [okPi, okGam, Bool.and_eq_true, Nat.ble_eq, ← Nat.cast_le (α := ℝ)] at o1 o2
  --> o1 : ↑C.hp ≤ ↑(3 * p2 C.P) ∧ (Bl.exp C.P true (C.st 0) (ball (↑C.hp) 0)).real.near 0 (2 ^ 120) = true
  --> o2 : ↑(C.g + 2 * 2 ^ 152) ≤ ↑(2 * C.hp) ∧ ((Bl.exp C.P true (C.st 1) (ball (↑C.g) 0)).real.add (Bl.scal C.P C.delta (-1) 1)).near 0 (2 ^ 120) = true
  have p : (ball C.hp (2 ^ 152)).Has C.P (π / 2) := has_of_lip (cos_lip (by positivity) (by linarith [pi_pos]) (by positivity)
    (by grw [o1.1]; simpa using pi_gt_three.le) (by norm_num)) ((((has_mid _ _).cos _).near o1.2).cast (by simp))
  refine ⟨hc, (p.scal 2 1).cast (by simp), has_of_lip (cos_lip hγ.1.le hγ.2.le (by positivity) ?_ hs)
    (((((has_mid _ _).cos _).add (C.has_delta.scal _ _)).near o2.2).cast (by simp [hc])),
    ((has_of_lip (log_lip (by positivity)) (((((has_mid _ _).exp _).add (has_int _ _)).near o3).cast (by simp))).scal _ _).cast
      (by simp [mul_comm])⟩
  --> ⊢ ↑C.g / 2 ^ C.P ≤ π
  have a := (abs_le.1 (has_iff.1 p rfl)).1
  --> a : -↑(2 ^ 152) ≤ π / 2 * 2 ^ C.P - ↑↑C.hp
  have b := o2.1
  --> b : ↑(C.g + 2 * 2 ^ 152) ≤ ↑(2 * C.hp)
  push_cast at a b
  --> a : -5708990770823839524233143877797980545530986496 ≤ π / 2 * 2 ^ C.P - ↑C.hp
  --> b : ↑C.g + 11417981541647679048466287755595961091061972992 ≤ 2 * ↑C.hp
  rw [div_le_iff₀ (by positivity)]; /-> ⊢ ↑C.g ≤ π * 2 ^ C.P -/ linarith

lemma Valid.step (v : C.Valid γ) : C.step.Has C.P (π / (C.s * log 2)) := v.pi.mul v.u3.inv

/-- The values of the nine constants. -/
def value (γ h : ℝ) (i : ℕ) : ℝ := Vf γ h ([0, 0, 1, 3, 5, 2, 2, 4, 4].getD i 0) ([0, 0, 0, 0, 0, 2, 3, 2, 3].getD i 0) (min i 1 : ℕ)

lemma Valid.const (v : C.Valid γ) {i} (hi : i < 9) : (C.const i).Has C.P (value γ (π / (C.s * log 2)) i) := by
  have r : C.ratio.Has C.P (π / γ) := v.pi.mul v.gam.inv
  have k : C.kap.Has C.P (4 / (π / (C.s * log 2))) := ((v.u3.mul v.pi.inv).scal 4 1).cast (by rw [div_div_eq_mul_div]; push_cast; /-> ⊢ ↑C.s * log 2 * π⁻¹ * (4 / 1) = 4 * (↑C.s * log 2) / π -/ ring)
  have u : C.u3.Has C.P (π / (π / (C.s * log 2))) := v.u3.cast (by rw [div_div_cancel₀ pi_ne_zero])
  have s := v.step
  --> s : Bl.Has C.P C.step (π / (↑C.s * log 2))
  have e : exp (π / (π / (C.s * log 2))) = 2 ^ C.s := by rw [div_div_cancel₀ pi_ne_zero, exp_nat_mul, exp_log two_pos]
  generalize π / (C.s * log 2) = h at *
  --> h : ℝ;  k : Bl.Has C.P C.kap (4 / h);  u : Bl.Has C.P C.u3 (π / h);  s : Bl.Has C.P C.step h
  --> e : rexp (π / h) = 2 ^ C.s  ⊢ Bl.Has C.P (C.const i) (value γ h i)
  have w : (ball 0 (2 ^ 152)).Has C.P (sin γ - sin (C.g / 2 ^ C.P)) := has_iff.2 fun _ => le_trans (by
    --> x✝ : true = true  ⊢ |(sin γ - sin (↑C.g / 2 ^ C.P)) * 2 ^ C.P - ↑0| ≤ |γ * 2 ^ C.P - ↑↑C.g|
    rw [Int.cast_zero, sub_zero, abs_mul]; grw [abs_sin_sub_sin_le]; rw [← abs_mul, sub_mul]; simp) (has_iff.1 v.gam rfl)
  interval_cases i
  --> hi : 0 < 9  ⊢ Bl.Has C.P (C.const 0) (value γ h 0)
  · exact (has_int _ _).cast (by simp [value, Vf])
  --> hi : 1 < 9  ⊢ Bl.Has C.P (C.const 1) (value γ h 1)
  · exact ((v.gam.mul s).exp _).cast (by simp [value, Vf, uu])
  --> hi : 2 < 9  ⊢ Bl.Has C.P (C.const 2) (value γ h 2)
  · exact ((v.pi.mul s).exp _).cast (by simp [value, Vf, uu])
  --> hi : 3 < 9  ⊢ Bl.Has C.P (C.const 3) (value γ h 3)
  · exact (has_int _ _).cast (by simp [value, Vf, uu, e])
  --> hi : 4 < 9  ⊢ Bl.Has C.P (C.const 4) (value γ h 4)
  · exact ((u.mul r).exp _).cast (by simp [value, Vf, uu])
  --> hi : 5 < 9  ⊢ Bl.Has C.P (C.const 5) (value γ h 5)
  · exact (C.has_delta.scal _ _).cast (by simp [value, Vf, uu, v.cos, mul_comm])
  --> hi : 6 < 9  ⊢ Bl.Has C.P (C.const 6) (value γ h 6)
  · exact (k.mul (((has_mid _ _).sin _).add w)).cast (by simp [value, Vf, Sf, uu])
  --> hi : 7 < 9  ⊢ Bl.Has C.P (C.const 7) (value γ h 7)
  · exact (((v.pi.mul r).cos _).scal _ _).cast (by simp [value, Vf, uu, mul_comm])
  --> hi : 8 < 9  ⊢ Bl.Has C.P (C.const 8) (value γ h 8)
  · exact ((k.mul r).mul ((v.pi.mul r).sin _)).cast (by simp [value, Vf, Sf, uu])

/-! The powers of `b exp (iγ)` are `T + i U b sin γ`, with integers `T` and `U`. -/
variable (C)
def zmul (x y : ℤ × ℤ) : ℤ × ℤ :=
  x.rec fun T U => y.rec fun T' U' => (T * T' - U * (U' * (C.b * C.b - C.a * C.a)), T * U' + U * T')
def zpow (fuel : ℕ) : ℕ → ℤ × ℤ := Nat.rec (fun _ => (1, 0)) (fun _ r n => force (n / 2) fun m =>
  C.zmul (C.zmul (r m) (r m)) (cond (Nat.beq (n % 2) 0) (1, 0) (C.a, 1))) fuel
def IsPow (γ : ℝ) (n : ℕ) (x : ℤ × ℤ) : Prop := x.1 = C.b ^ n * cos (γ * n) ∧ x.2 * (C.b * sin γ) = C.b ^ n * sin (γ * n)

/-- The sum of `f` over `2 ^ d` consecutive powers. -/
def tree (f : ℕ → ℤ × ℤ → ℕ) (d : ℕ) : ℕ → ℤ × ℤ → ℕ :=
  Nat.rec f (fun d r n x => Nat.add (r n x) (force (n + p2 d) fun m => r m (C.zmul x (C.zpow (d + 1) (p2 d))))) d

/-- `v (2 ^ (2 ^ (j + 1) e) - 1) / (2 ^ e + 1)`, by shifts to the left alone. -/
def geom (v e j : ℕ) : ℕ :=
  Nat.rec (Nat.sub (Nat.shiftLeft v e) v) (fun j u => Nat.add (Nat.shiftLeft u (Nat.shiftLeft e (Nat.add j 1))) u) j

def term (n : ℕ) (x : ℤ × ℤ) : ℕ := force (2 * C.s * n) fun e => force (Nat.log2 ((C.P - e) / e)) fun j =>
  Nat.shiftLeft (geom (Nat.div (Nat.shiftLeft x.2.natAbs (C.P - e)) x.1.natAbs) e j) (2 * C.P + e - e * 2 ^ (j + 1))
def up (x : ℤ × ℤ) : Bool := decide (x.1.sign = x.2.sign)

def block (d n : ℕ) : Bl :=
  let t f := force (n + 1) fun n => C.tree f d n (C.zpow 24 n)
  ⟨(t fun n x => cond (up x) (C.term n x) 0 : ℕ) - (t fun n x => cond (up x) 0 (C.term n x) : ℕ), 0,
    (t fun _ x => x.2.natAbs / x.1.natAbs + 2) * p2 (2 * C.P), Nat.ble (2 * C.s * (n + p2 d)) C.P && Nat.blt (n + 1) (2 ^ 24)⟩

variable {C}
lemma IsPow.mul (hc : C.a = C.b * cos γ) {m n x y} (h : C.IsPow γ m x) (h' : C.IsPow γ n y) : C.IsPow γ (m + n) (C.zmul x y) := by
  obtain ⟨T, U⟩ := x; obtain ⟨T', U'⟩ := y
  --> T U : ℤ;  h : C.IsPow γ m (T, U);  T' U' : ℤ;  h' : C.IsPow γ n (T', U')
  --> ⊢ C.IsPow γ (m + n) (C.zmul (T, U) (T', U'))
  simp only [IsPow, zmul] at *
  --> h : ↑T = ↑C.b ^ m * cos (γ * ↑m) ∧ ↑U * (↑C.b * sin γ) = ↑C.b ^ m * sin (γ * ↑m)
  --> h' : ↑T' = ↑C.b ^ n * cos (γ * ↑n) ∧ ↑U' * (↑C.b * sin γ) = ↑C.b ^ n * sin (γ * ↑n)
  --> ⊢ ↑(T * T' - U * (U' * (↑C.b * ↑C.b - C.a * C.a))) = ↑C.b ^ (m + n) * cos (γ * ↑(m + n)) ∧ ↑(T * U' + U * T') * (↑C.b * sin γ) = ↑C.b ^ (m + n) * sin (γ * ↑(m + n))
  push_cast
  --> ⊢ ↑T * ↑T' - ↑U * (↑U' * (↑C.b * ↑C.b - ↑C.a * ↑C.a)) = ↑C.b ^ (m + n) * cos (γ * (↑m + ↑n)) ∧ (↑T * ↑U' + ↑U * ↑T') * (↑C.b * sin γ) = ↑C.b ^ (m + n) * sin (γ * (↑m + ↑n))
  rw [mul_add, cos_add, sin_add, h.1, h'.1, hc]
  --> ⊢ ↑C.b ^ m * cos (γ * ↑m) * (↑C.b ^ n * cos (γ * ↑n)) - ↑U * (↑U' * (↑C.b * ↑C.b - ↑C.b * cos γ * (↑C.b * cos γ))) = ↑C.b ^ (m + n) * (cos (γ * ↑m) * cos (γ * ↑n) - sin (γ * ↑m) * sin (γ * ↑n)) ∧ (↑C.b ^ m * cos (γ * ↑m) * ↑U' + ↑U * (↑C.b ^ n * cos (γ * ↑n))) * (↑C.b * sin γ) = ↑C.b ^ (m + n) * (sin (γ * ↑m) * cos (γ * ↑n) + cos (γ * ↑m) * sin (γ * ↑n))
  exact ⟨by linear_combination -congrArg₂ (· * ·) h.2 h'.2 + U * U' * C.b ^ 2 * sin_sq_add_cos_sq γ,
    by linear_combination C.b ^ m * cos (γ * m) * h'.2 + C.b ^ n * cos (γ * n) * h.2⟩

lemma isPow (hc : C.a = C.b * cos γ) (f n) (h : n < 2 ^ f) : C.IsPow γ n (C.zpow f n) := by
  induction f generalizing n with
  --> h : n < 2 ^ 0  ⊢ C.IsPow γ n (C.zpow 0 n)
  | zero => simp_all [IsPow, zpow]
  | succ f ih =>
    --> ih : ∀ n < 2 ^ f, C.IsPow γ n (C.zpow f n);  h : n < 2 ^ (f + 1)  ⊢ C.IsPow γ n (C.zpow (f + 1) n)
    have a := ih (n / 2) (by omega)
    --> a : C.IsPow γ (n / 2) (C.zpow f (n / 2))
    have := (a.mul hc a).mul hc (n := n % 2) (y := cond (Nat.beq (n % 2) 0) (1, 0) (C.a, 1)) (by
      --> ⊢ C.IsPow γ (n % 2) (bif (n % 2).beq 0 then (1, 0) else (C.a, 1))
      rcases Nat.mod_two_eq_zero_or_one n with e | e <;> simp [e, IsPow, Nat.beq, hc])
    --> this : C.IsPow γ (n / 2 + n / 2 + n % 2) (C.zmul (C.zmul (C.zpow f (n / 2)) (C.zpow f (n / 2))) (bif (n % 2).beq 0 then (1, 0) else (C.a, 1)))
    rwa [show n / 2 + n / 2 + n % 2 = n by omega] at this

lemma geom_eq (v e j : ℕ) : (geom v e j : ℝ) * (1 + 2 ^ e) = v * (2 ^ (e * 2 ^ (j + 1)) - 1) := by
  induction j with
  | zero =>
    --> ⊢ ↑(geom v e 0) * (1 + 2 ^ e) = ↑v * (2 ^ (e * 2 ^ (0 + 1)) - 1)
    rw [show geom v e 0 = v * 2 ^ e - v from congrArg (· - v) (Nat.shiftLeft_eq v e), Nat.cast_sub (Nat.le_mul_of_pos_right _ (by positivity))]
    --> ⊢ (↑(v * 2 ^ e) - ↑v) * (1 + 2 ^ e) = ↑v * (2 ^ (e * 2 ^ (0 + 1)) - 1)
    push_cast; /-> ⊢ (↑v * 2 ^ e - ↑v) * (1 + 2 ^ e) = ↑v * (2 ^ (e * 2) - 1) -/ ring
  | succ j ih =>
    --> ih : ↑(geom v e j) * (1 + 2 ^ e) = ↑v * (2 ^ (e * 2 ^ (j + 1)) - 1)
    --> ⊢ ↑(geom v e (j + 1)) * (1 + 2 ^ e) = ↑v * (2 ^ (e * 2 ^ (j + 1 + 1)) - 1)
    rw [show geom v e (j + 1) = geom v e j <<< (e <<< (j + 1)) + geom v e j from rfl]
    --> ⊢ ↑(geom v e j <<< (e <<< (j + 1)) + geom v e j) * (1 + 2 ^ e) = ↑v * (2 ^ (e * 2 ^ (j + 1 + 1)) - 1)
    simp only [Nat.shiftLeft_eq]; push_cast
    --> ⊢ (↑(geom v e j) * 2 ^ (e * 2 ^ (j + 1)) + ↑(geom v e j)) * (1 + 2 ^ e) = ↑v * (2 ^ (e * 2 ^ (j + 1 + 1)) - 1)
    rw [pow_succ 2 (j + 1), ← mul_assoc e, pow_mul _ _ 2]; /-> ⊢ (↑(geom v e j) * 2 ^ (e * 2 ^ (j + 1)) + ↑(geom v e j)) * (1 + 2 ^ e) = ↑v * ((2 ^ (e * 2 ^ (j + 1))) ^ 2 - 1) -/ linear_combination (2 ^ (e * 2 ^ (j + 1)) + 1) * ih

lemma term_near (n : ℕ) (x : ℤ × ℤ) (e0 : 0 < 2 * C.s * n) (e1 : 2 * C.s * n ≤ C.P) :
    |(x.2.natAbs / x.1.natAbs : ℝ) / (1 + 2 ^ (2 * C.s * n)) * 2 ^ (C.P + 2 * C.P) - C.term n x| ≤ (x.2.natAbs / x.1.natAbs + 2 : ℕ) * 2 ^ (2 * C.P) := by
  simp only [term, force_eq, Nat.shiftLeft_eq', Nat.shiftLeft_eq, show ∀ a b, Nat.div a b = a / b from fun _ _ => rfl]
  --> ⊢ |… - ↑(geom (x.2.natAbs * 2 ^ (C.P - 2 * C.s * n) / x.1.natAbs) (2 * C.s * n) ((C.P - 2 * C.s * n) / (2 * C.s * n)).log2 * 2 ^ (2 * C.P + 2 * C.s * n - 2 * C.s * n * 2 ^ (((C.P - 2 * C.s * n) / (2 * C.s * n)).log2 + 1)))| ≤ …
  generalize 2 * C.s * n = e, x.2.natAbs = U, x.1.natAbs = T, C.P = P at *
  --> e U T P : ℕ;  e0 : 0 < e;  e1 : e ≤ P
  --> ⊢ |↑U / ↑T / (1 + 2 ^ e) * 2 ^ (P + 2 * P) - ↑(geom (U * 2 ^ (P - e) / T) e ((P - e) / e).log2 * 2 ^ (2 * P + e - e * 2 ^ (((P - e) / e).log2 + 1)))| ≤ ↑(U / T + 2) * 2 ^ (2 * P)
  have j1 : P - e ≤ e * 2 ^ (((P - e) / e).log2 + 1) := by
    rw [mul_comm]; /-> ⊢ P - e ≤ 2 ^ (((P - e) / e).log2 + 1) * e -/ exact ((Nat.div_lt_iff_lt_mul e0).1 Nat.lt_log2_self).le
  have j2 : e * 2 ^ (((P - e) / e).log2 + 1) ≤ 2 * P + e := by
    by_cases z : (P - e) / e = 0
    --> z : (P - e) / e = 0
    · rw [z]; simp; /-> ⊢ e * 2 ≤ 2 * P + e -/ omega
    --> z : ¬(P - e) / e = 0
    · have := (Nat.le_div_iff_mul_le e0).1 (Nat.log2_self_le z)
      --> this : 2 ^ ((P - e) / e).log2 * e ≤ P - e
      rw [pow_succ]; /-> ⊢ e * (2 ^ ((P - e) / e).log2 * 2) ≤ 2 * P + e -/ nlinarith [Nat.sub_le P e]
  generalize ((P - e) / e).log2 = j at *
  --> j : ℕ;  j1 : P - e ≤ e * 2 ^ (j + 1);  j2 : e * 2 ^ (j + 1) ≤ 2 * P + e
  --> ⊢ |… - ↑(geom (U * 2 ^ (P - e) / T) e j * 2 ^ (2 * P + e - e * 2 ^ (j + 1)))| ≤ ↑(U / T + 2) * 2 ^ (2 * P)
  have g := geom_eq (U * 2 ^ (P - e) / T) e j
  --> g : ↑(geom (U * 2 ^ (P - e) / T) e j) * (1 + 2 ^ e) = ↑(U * 2 ^ (P - e) / T) * (2 ^ (e * 2 ^ (j + 1)) - 1)
  generalize e * 2 ^ (j + 1) = E at *
  --> E : ℕ;  j1 : P - e ≤ E;  j2 : E ≤ 2 * P + e
  --> g : ↑(geom (U * 2 ^ (P - e) / T) e j) * (1 + 2 ^ e) = ↑(U * 2 ^ (P - e) / T) * (2 ^ E - 1)
  --> ⊢ |… - ↑(geom (U * 2 ^ (P - e) / T) e j * 2 ^ (2 * P + e - E))| ≤ ↑(U / T + 2) * 2 ^ (2 * P)
  have v1 := div_le_succ (U * 2 ^ (P - e)) T
  --> v1 : ↑(U * 2 ^ (P - e)) / ↑T ≤ ↑(U * 2 ^ (P - e) / T + 1)
  have v2 := Nat.cast_div_le (α := ℝ) (m := U * 2 ^ (P - e)) (n := T)
  --> v2 : ↑(U * 2 ^ (P - e) / T) ≤ ↑(U * 2 ^ (P - e)) / ↑T
  have t1 := div_le_succ U T
  --> t1 : ↑U / ↑T ≤ ↑(U / T + 1)
  generalize U * 2 ^ (P - e) / T = v, U / T = r at *
  --> v r : ℕ;  g : ↑(geom v e j) * (1 + 2 ^ e) = ↑v * (2 ^ E - 1);  v1 : ↑(U * 2 ^ (P - e)) / ↑T ≤ ↑(v + 1)
  --> v2 : ↑v ≤ ↑(U * 2 ^ (P - e)) / ↑T;  t1 : ↑U / ↑T ≤ ↑(r + 1)
  --> ⊢ |↑U / ↑T / (1 + 2 ^ e) * 2 ^ (P + 2 * P) - ↑(geom v e j * 2 ^ (2 * P + e - E))| ≤ ↑(r + 2) * 2 ^ (2 * P)
  push_cast at v1 v2 t1 ⊢
  --> v1 : ↑U * 2 ^ (P - e) / ↑T ≤ ↑v + 1;  v2 : ↑v ≤ ↑U * 2 ^ (P - e) / ↑T;  t1 : ↑U / ↑T ≤ ↑r + 1
  --> ⊢ |↑U / ↑T / (1 + 2 ^ e) * 2 ^ (P + 2 * P) - ↑(geom v e j) * 2 ^ (2 * P + e - E)| ≤ (↑r + 2) * 2 ^ (2 * P)
  rw [mul_div_right_comm] at v1 v2
  --> v1 : ↑U / ↑T * 2 ^ (P - e) ≤ ↑v + 1;  v2 : ↑v ≤ ↑U / ↑T * 2 ^ (P - e)
  have t0 : (0 : ℝ) ≤ U / T := by positivity
  generalize (U / T : ℝ) = t at *
  --> t : ℝ;  v1 : t * 2 ^ (P - e) ≤ ↑v + 1;  v2 : ↑v ≤ t * 2 ^ (P - e);  t1 : t ≤ ↑r + 1;  t0 : 0 ≤ t
  --> ⊢ |t / (1 + 2 ^ e) * 2 ^ (P + 2 * P) - ↑(geom v e j) * 2 ^ (2 * P + e - E)| ≤ (↑r + 2) * 2 ^ (2 * P)
  have a : v / 2 ^ E ≤ t := by
    rw [div_le_iff₀ (by positivity)]; grw [v2]; gcongr; /-> ⊢ 1 ≤ 2 -/ norm_num
  have b : (0 : ℝ) ≤ v / 2 ^ E := by positivity
  calc _ = |t * 2 ^ (P - e) - v + v / 2 ^ E| * |2 ^ e / (1 + 2 ^ e) * 2 ^ (2 * P)| := by
        rw [← abs_mul, eq_div_of_mul_eq (by positivity) g, pow_sub₀ _ two_ne_zero j2, pow_sub₀ _ two_ne_zero e1]; congr 1; field_simp; /-> ⊢ t * 2 ^ (P + 2 * P) * 2 ^ E - ↑v * (2 ^ E - 1) * 2 ^ (2 * P + e) = (2 ^ E * (t * 2 ^ P - 2 ^ e * ↑v) + 2 ^ e * ↑v) * 2 ^ (2 * P) -/ ring
    _ ≤ _ := by
        rw [abs_of_nonneg (by linarith), abs_of_nonneg (by positivity)]
        --> ⊢ (t * 2 ^ (P - e) - ↑v + ↑v / 2 ^ E) * (2 ^ e / (1 + 2 ^ e) * 2 ^ (2 * P)) ≤ (↑r + 2) * 2 ^ (2 * P)
        exact mul_le_mul (by linarith) (mul_le_of_le_one_left (by positivity) ((div_le_one (by positivity)).2 (by linarith))) (by positivity) (by positivity)

def pole (C : Run) (γ : ℝ) (n : ℕ) : ℝ := sin (γ * n) / cos (γ * n) / (C.b * sin γ) / (1 + 2 ^ (2 * C.s * n))

lemma block_has (hc : C.a = C.b * cos γ) (b0 : C.b * sin γ ≠ 0) (s0 : 0 < C.s) (d n) :
    (C.block d n).Has (C.P + 2 * C.P) (∑ i ∈ range (2 ^ d), C.pole γ (n + 1 + i)) := has_iff.2 fun o => by
  --> ⊢ |(∑ i ∈ range (2 ^ d), C.pole γ (n + 1 + i)) * 2 ^ (C.P + 2 * C.P) - ↑(↑((fun f => force (n + 1) fun n => C.tree f d n (C.zpow 24 n)) fun n x => bif up x then C.term n x else 0) - ↑((fun f => force (n + 1) fun n => C.tree f d n (C.zpow 24 n)) fun n x => bif up x then 0 else C.term n x))| ≤ ↑(((fun f => force (n + 1) fun n => C.tree f d n (C.zpow 24 n)) fun x x_1 => x_1.2.natAbs / x_1.1.natAbs + 2) * p2 (2 * C.P))
  simp only [Bool.and_eq_true, Nat.ble_eq, Nat.blt_eq, p2_eq, force_eq] at o ⊢
  --> o : 2 * C.s * (n + 2 ^ d) ≤ C.P ∧ n + 1 < 2 ^ 24
  --> ⊢ |… - ↑(↑(C.tree (fun n x => bif up x then C.term n x else 0) d (n + 1) (C.zpow 24 (n + 1))) - ↑(C.tree (fun n x => bif up x then 0 else C.term n x) d (n + 1) (C.zpow 24 (n + 1))))| ≤ ↑(C.tree (fun x x_1 => x_1.2.natAbs / x_1.1.natAbs + 2) d (n + 1) (C.zpow 24 (n + 1)) * 2 ^ (2 * C.P))
  have h := isPow hc _ _ o.2
  --> h : C.IsPow γ (n + 1) (C.zpow 24 (n + 1))
  replace o := o.1
  --> o : 2 * C.s * (n + 2 ^ d) ≤ C.P
  generalize C.zpow 24 (n + 1) = x at h
  --> x : ℤ × ℤ;  h : C.IsPow γ (n + 1) x
  --> ⊢ |… - ↑(↑(C.tree … d (n + 1) x) - ↑(C.tree … d (n + 1) x))| ≤ ↑(C.tree … d (n + 1) x * 2 ^ (2 * C.P))
  push_cast
  --> ⊢ |… - …| ≤ ↑(C.tree … d (n + 1) x) * 2 ^ (2 * C.P)
  induction d generalizing n x with
  | zero =>
    --> o : 2 * C.s * (n + 2 ^ 0) ≤ C.P
    --> ⊢ |(∑ i ∈ range (2 ^ 0), C.pole γ (n + 1 + i)) * 2 ^ (C.P + 2 * C.P) - (↑(C.tree … 0 (n + 1) x) - ↑(C.tree … 0 (n + 1) x))| ≤ ↑(C.tree … 0 (n + 1) x) * 2 ^ (2 * C.P)
    have t := term_near (C := C) (n + 1) x (by positivity) o
    --> t : |↑x.2.natAbs / ↑x.1.natAbs / (1 + 2 ^ (2 * C.s * (n + 1))) * 2 ^ (C.P + 2 * C.P) - ↑(C.term (n + 1) x)| ≤ ↑(x.2.natAbs / x.1.natAbs + 2) * 2 ^ (2 * C.P)
    have e : sin (γ * (n + 1 : ℕ)) / cos (γ * (n + 1 : ℕ)) / (C.b * sin γ) = x.2 / x.1 := by
      rw [← mul_div_mul_left _ (cos _) (pow_ne_zero (n + 1) (left_ne_zero_of_mul b0)), ← h.1, ← h.2, div_right_comm, mul_div_cancel_right₀ _ b0]
    have s : (x.2 / x.1 : ℝ) = cond (up x) 1 (-1) * (x.2.natAbs / x.1.natAbs) := by
      obtain ⟨T, U⟩ := x
      --> T U : ℤ;  h : C.IsPow γ (n + 1) (T, U)
      --> t : |↑(T, U).2.natAbs / ↑(T, U).1.natAbs / (1 + 2 ^ (2 * C.s * (n + 1))) * 2 ^ (C.P + 2 * C.P) - ↑(C.term (n + 1) (T, U))| ≤ ↑((T, U).2.natAbs / (T, U).1.natAbs + 2) * 2 ^ (2 * C.P)
      --> e : sin (γ * ↑(n + 1)) / cos (γ * ↑(n + 1)) / (↑C.b * sin γ) = ↑(T, U).2 / ↑(T, U).1
      --> ⊢ ↑(T, U).2 / ↑(T, U).1 = (bif up (T, U) then 1 else -1) * (↑(T, U).2.natAbs / ↑(T, U).1.natAbs)
      rcases lt_trichotomy T 0 with a | a | a <;> rcases lt_trichotomy U 0 with b | b | b <;>
        simp [up, Int.sign_eq_neg_one_of_neg, Int.sign_eq_one_of_pos, a, b, abs_of_neg, abs_of_pos, neg_div, div_neg]
    rw [pow_zero, sum_range_one, pole, add_zero, e, s]
    --> ⊢ |(bif up x then 1 else -1) * (↑x.2.natAbs / ↑x.1.natAbs) / (1 + 2 ^ (2 * C.s * (n + 1))) * 2 ^ (C.P + 2 * C.P) - …| ≤ …
    refine le_trans (le_of_eq ?_) t
    --> ⊢ … = |↑x.2.natAbs / ↑x.1.natAbs / (1 + 2 ^ (2 * C.s * (n + 1))) * 2 ^ (C.P + 2 * C.P) - ↑(C.term (n + 1) x)|
    simp only [tree, Nat.rec_zero]
    --> ⊢ |… - (↑(bif up x then C.term (n + 1) x else 0) - ↑(bif up x then 0 else C.term (n + 1) x))| = …
    cases up x <;> simp only [cond, Nat.cast_zero]
    --> ⊢ |-1 * (↑x.2.natAbs / ↑x.1.natAbs) / (1 + 2 ^ (2 * C.s * (n + 1))) * 2 ^ (C.P + 2 * C.P) - (0 - ↑(C.term (n + 1) x))| = …
    · rw [← abs_neg]; congr 1; /-> ⊢ -(… - (0 - ↑(C.term (n + 1) x))) = … -/ ring
    --> ⊢ |1 * (↑x.2.natAbs / ↑x.1.natAbs) / (1 + 2 ^ (2 * C.s * (n + 1))) * 2 ^ (C.P + 2 * C.P) - (↑(C.term (n + 1) x) - 0)| = …
    · congr 1; /-> ⊢ 1 * (↑x.2.natAbs / ↑x.1.natAbs) / (1 + 2 ^ (2 * C.s * (n + 1))) * 2 ^ (C.P + 2 * C.P) - (↑(C.term (n + 1) x) - 0) = ↑x.2.natAbs / ↑x.1.natAbs / (1 + 2 ^ (2 * C.s * (n + 1))) * 2 ^ (C.P + 2 * C.P) - ↑(C.term (n + 1) x) -/ ring
  | succ d ih =>
    --> ih : ∀ (n : ℕ), 2 * C.s * (n + 2 ^ d) ≤ C.P → ∀ (x : ℤ × ℤ), C.IsPow γ (n + 1) x → |(∑ i ∈ range (2 ^ d), C.pole γ (n + 1 + i)) * 2 ^ (C.P + 2 * C.P) - (↑(C.tree (fun n x => bif up x then C.term n x else 0) d (n + 1) x) - ↑(C.tree (fun n x => bif up x then 0 else C.term n x) d (n + 1) x))| ≤ ↑(C.tree (fun x x_1 => x_1.2.natAbs / x_1.1.natAbs + 2) d (n + 1) x) * 2 ^ (2 * C.P)
    --> o : 2 * C.s * (n + 2 ^ (d + 1)) ≤ C.P
    --> ⊢ |(∑ i ∈ range (2 ^ (d + 1)), C.pole γ (n + 1 + i)) * 2 ^ (C.P + 2 * C.P) - (↑(C.tree … (d + 1) (n + 1) x) - ↑(C.tree … (d + 1) (n + 1) x))| ≤ ↑(C.tree … (d + 1) (n + 1) x) * 2 ^ (2 * C.P)
    have e : ∀ f, C.tree f (d + 1) (n + 1) x = C.tree f d (n + 1) x + C.tree f d (n + 1 + p2 d) (C.zmul x (C.zpow (d + 1) (p2 d))) := fun _ => rfl
    rw [pow_succ, mul_two, ← add_assoc] at o
    --> o : 2 * C.s * (n + 2 ^ d + 2 ^ d) ≤ C.P
    have a := ih n (le_trans (by gcongr _ * ?_; simp) o) x h
    --> a : |(∑ i ∈ range (2 ^ d), C.pole γ (n + 1 + i)) * 2 ^ (C.P + 2 * C.P) - (↑(C.tree (fun n x => bif up x then C.term n x else 0) d (n + 1) x) - ↑(C.tree (fun n x => bif up x then 0 else C.term n x) d (n + 1) x))| ≤ ↑(C.tree (fun x x_1 => x_1.2.natAbs / x_1.1.natAbs + 2) d (n + 1) x) * 2 ^ (2 * C.P)
    have b := ih (n + 2 ^ d) o _ (add_right_comm n _ _ ▸ h.mul hc (isPow hc (d + 1) (2 ^ d) (by gcongr <;> simp)))
    rw [pow_succ, mul_two, sum_range_add]
    --> ⊢ |(∑ x ∈ range (2 ^ d), C.pole γ (n + 1 + x) + ∑ x ∈ range (2 ^ d), C.pole γ (n + 1 + (2 ^ d + x))) * 2 ^ (C.P + 2 * C.P) - …| ≤ …
    simp only [e, p2_eq, Nat.cast_add, ← add_assoc, add_right_comm n (2 ^ d) 1] at b ⊢
    rw [abs_le] at a b ⊢
    constructor <;> linarith [a.1, a.2, b.1, b.2]

/-- The first `n` poles add up to `m`. -/
def Poles (C : Run) (γ : ℝ) (n : ℕ) (m : ℤ) : Prop := (ball m (n * 2 ^ 60)).Has C.P (∑ i ∈ range n, C.pole γ (i + 1))
lemma poles_zero : C.Poles γ 0 0 := has_iff.2 (by simp)
def okBlock (C : Run) (d n n' : ℕ) (m m' : ℤ) : Bool :=
  Nat.beq n' (n + p2 d) && (C.block d n).near ((m' - m) * p2 (2 * C.P)) (p2 d * 2 ^ 60 * p2 (2 * C.P))

lemma Poles.next {d n n' m m'} (h : C.Poles γ n m) (H : C.a = C.b * cos γ ∧ C.b * sin γ ≠ 0 ∧ 0 < C.s)
    (o : C.okBlock d n n' m m' = true) : C.Poles γ n' m' := has_iff.2 fun _ => by
  --> ⊢ |(∑ i ∈ range n', C.pole γ (i + 1)) * 2 ^ C.P - ↑m'| ≤ ↑(n' * 2 ^ 60)
  simp only [okBlock, Bool.and_eq_true, Nat.beq_eq, p2_eq] at o
  --> o : n' = n + 2 ^ d ∧ (C.block d n).near ((m' - m) * ↑(2 ^ (2 * C.P))) (2 ^ d * 2 ^ 60 * 2 ^ (2 * C.P)) = true
  have a := has_iff.1 ((block_has H.1 H.2.1 H.2.2 d n).near o.2) rfl
  --> a : |(∑ i ∈ range (2 ^ d), C.pole γ (n + 1 + i)) * 2 ^ (C.P + 2 * C.P) - ↑((m' - m) * ↑(2 ^ (2 * C.P)))| ≤ ↑(2 ^ d * 2 ^ 60 * 2 ^ (2 * C.P))
  have b := has_iff.1 h rfl
  --> b : |(∑ i ∈ range n, C.pole γ (i + 1)) * 2 ^ C.P - ↑m| ≤ ↑(n * 2 ^ 60)
  rw [o.1, sum_range_add]
  --> ⊢ |(∑ x ∈ range n, C.pole γ (x + 1) + ∑ x ∈ range (2 ^ d), C.pole γ (n + x + 1)) * 2 ^ C.P - ↑m'| ≤ ↑((n + 2 ^ d) * 2 ^ 60)
  simp only [add_right_comm n 1] at a
  --> a : |(∑ x ∈ range (2 ^ d), C.pole γ (n + x + 1)) * 2 ^ (C.P + 2 * C.P) - ↑((m' - m) * ↑(2 ^ (2 * C.P)))| ≤ ↑(2 ^ d * 2 ^ 60 * 2 ^ (2 * C.P))
  push_cast at a b ⊢
  --> a : |… - (↑m' - ↑m) * 2 ^ (2 * C.P)| ≤ 2 ^ d * 1152921504606846976 * 2 ^ (2 * C.P)
  --> b : |(∑ i ∈ range n, C.pole γ (i + 1)) * 2 ^ C.P - ↑m| ≤ ↑n * 1152921504606846976
  --> ⊢ … ≤ (↑n + 2 ^ d) * 1152921504606846976
  rw [pow_add, ← mul_assoc, ← sub_mul, abs_mul, abs_of_pos (a := (2 : ℝ) ^ _) (by positivity), mul_le_mul_iff_left₀ (by positivity)] at a
  --> a : |(∑ x ∈ range (2 ^ d), C.pole γ (n + x + 1)) * 2 ^ C.P - (↑m' - ↑m)| ≤ 2 ^ d * 1152921504606846976
  rw [abs_le] at a b ⊢
  --> a : -(2 ^ d * 1152921504606846976) ≤ … ∧ (∑ x ∈ range (2 ^ d), C.pole γ (n + x + 1)) * 2 ^ C.P - (↑m' - ↑m) ≤ 2 ^ d * 1152921504606846976
  --> b : -(↑n * 1152921504606846976) ≤ … ∧ (∑ i ∈ range n, C.pole γ (i + 1)) * 2 ^ C.P - ↑m ≤ ↑n * 1152921504606846976
  --> ⊢ -((↑n + 2 ^ d) * 1152921504606846976) ≤ … ∧ (∑ x ∈ range n, C.pole γ (x + 1) + ∑ x ∈ range (2 ^ d), C.pole γ (n + x + 1)) * 2 ^ C.P - ↑m' ≤ (↑n + 2 ^ d) * 1152921504606846976
  constructor <;> linarith [a.1, a.2, b.1, b.2]

/-- The energy, from balls for the seventh constant, the first poles, and all the other terms. -/
def energy (C : Run) (S A T : Bl) : Bl :=
  let sn := (S.mul C.P C.step).scal C.P 1 4
  (C.delta.scal C.P 1 4).add ((sn.mul C.P ((C.step.mul C.P T).add ((sn.mul C.P A).scal C.P (2 * C.b) 1))).scal C.P (-1) 1)

lemma Valid.energy (v : C.Valid γ) (b0 : C.b * sin γ ≠ 0) (s0 : 0 < C.s) {S T : Bl} {n m} (hS : S.Has C.P (value γ (π / (C.s * log 2)) 6))
    (hA : C.Poles γ n m) {J} (hT : T.Has C.P (J / (2 * (π / (C.s * log 2))) - 2 / (π / (C.s * log 2)) * poleA γ (π / (C.s * log 2)) n)) :
    (C.energy S (ball m (n * 2 ^ 60)) T).Has C.P ((Real.cos γ - 2 * sin γ * J) / 4) := by
  have h0 : 0 < π / (C.s * log 2) := by positivity
  have e : ∑ i ∈ range n, C.pole γ (i + 1) = poleA γ (π / (C.s * log 2)) n / (C.b * sin γ) := by
    rw [poleA, sum_div]
    --> ⊢ ∑ i ∈ range n, C.pole γ (i + 1) = ∑ i ∈ range n, sin (γ * (↑i + 1)) / Real.cos (γ * (↑i + 1)) / (1 + rexp (2 * π / (π / (↑C.s * log 2)) * (↑i + 1))) / (↑C.b * sin γ)
    refine sum_congr rfl fun i _ => ?_
    --> i : ℕ;  x✝ : i ∈ range n  ⊢ C.pole γ (i + 1) = …
    rw [pole, div_right_comm, show 2 * π / (π / (C.s * log 2)) * (i + 1) = (2 * C.s * (i + 1) : ℕ) * log 2 by push_cast; /-> ⊢ 2 * π / (π / (↑C.s * log 2)) * (↑i + 1) = 2 * ↑C.s * (↑i + 1) * log 2 -/ field_simp,
      exp_nat_mul, exp_log two_pos, Nat.cast_succ]
  have st := v.step
  --> st : Bl.Has C.P C.step (π / (↑C.s * log 2))
  generalize π / (C.s * log 2) = h at *
  --> h : ℝ;  hS : Bl.Has C.P S (value γ h 6);  hT : Bl.Has C.P T (J / (2 * h) - 2 / h * poleA γ h n)
  --> h0 : 0 < h;  e : ∑ i ∈ range n, C.pole γ (i + 1) = poleA γ h n / (↑C.b * sin γ)
  --> st : Bl.Has C.P C.step h
  have sn := ((hS.mul st).scal 1 4).cast (y := sin γ) (by simp [value, Vf, Sf, uu]; /-> ⊢ 4 / h * sin γ * h * 4⁻¹ = sin γ -/ field_simp)
  --> sn : Bl.Has C.P (Bl.scal C.P (Bl.mul C.P S C.step) 1 4) (sin γ)
  refine ((C.has_delta.scal _ _).add ((sn.mul ((st.mul hT).add ((sn.mul hA).scal _ _))).scal _ _)).cast ?_
  --> ⊢ ↑C.a / ↑C.b * (↑1 / ↑4) + sin γ * (h * (J / (2 * h) - 2 / h * poleA γ h n) + (sin γ * ∑ i ∈ range n, C.pole γ (i + 1)) * (↑(2 * ↑C.b) / ↑1)) * (↑(-1) / ↑1) = (Real.cos γ - 2 * sin γ * J) / 4
  have := left_ne_zero_of_mul b0; have := right_ne_zero_of_mul b0
  --> this✝ : ↑C.b ≠ 0;  this : sin γ ≠ 0
  rw [e, ← v.cos]; push_cast; field_simp; /-> ⊢ Real.cos γ * 2 + -(4 * sin γ * (J - 2 ^ 2 * poleA γ h n + 2 ^ 2 * poleA γ h n)) = 2 * (Real.cos γ - sin γ * J * 2) -/ ring

end Run

def Bl.between (P : ℕ) (X : Bl) (lo hi d : ℕ) : Bool :=
  X.ok && decide (-(lo * p2 P : ℤ) < (X.re - X.r) * (10 ^ d : ℕ)) && decide ((X.re + X.r) * (10 ^ d : ℕ) < -(hi * p2 P : ℤ))

theorem claim_of_ball {P X e} (h : Bl.Has P X e) (E : IsEnergy e) {lo hi d : ℕ} (o : X.between P lo hi d = true) :
    Claim (-OfScientific.ofScientific lo true d) ∧ ¬Claim (-OfScientific.ofScientific hi true d) := by
  simp only [Bl.between, Bool.and_eq_true, decide_eq_true_eq, p2_eq, ← Int.cast_lt (R := ℝ)] at o
  --> o : (X.ok = true ∧ ↑(-(↑lo * ↑(2 ^ P))) < ↑((X.re - ↑X.r) * ↑(10 ^ d))) ∧ ↑((X.re + ↑X.r) * ↑(10 ^ d)) < ↑(-(↑hi * ↑(2 ^ P)))
  push_cast at o
  --> o : (X.ok = true ∧ -(↑lo * 2 ^ P) < (↑X.re - ↑X.r) * 10 ^ d) ∧ (↑X.re + ↑X.r) * 10 ^ d < -(↑hi * 2 ^ P)
  obtain ⟨⟨o, a⟩, b⟩ := o
  --> b : (↑X.re + ↑X.r) * 10 ^ d < -(↑hi * 2 ^ P);  o : X.ok = true
  --> a : -(↑lo * 2 ^ P) < (↑X.re - ↑X.r) * 10 ^ d
  have s : ∀ m, (OfScientific.ofScientific m true d : ℝ) = m / 10 ^ d := fun m => by
    --> m : ℕ  ⊢ OfScientific.ofScientific m true d = ↑m / 10 ^ d
    rw [← Rat.cast_ofScientific, show (OfScientific.ofScientific m true d : ℚ) = _ from Rat.ofScientific_true_def]; simp [Rat.mkRat_eq_div]; /-> ⊢ ↑(OfNat.ofNat m) / 10 ^ OfNat.ofNat d = ↑m / 10 ^ d -/ rfl
  have c := abs_le.1 (h.le o)
  --> c : -↑X.r ≤ e * 2 ^ P - ↑X.re ∧ e * 2 ^ P - ↑X.re ≤ ↑X.r
  have p : (0 : ℝ) < 10 ^ d := by positivity
  rw [s, s, ← neg_div, ← neg_div]
  --> ⊢ Claim (-↑lo / 10 ^ d) ∧ ¬Claim (-↑hi / 10 ^ d)
  refine ⟨E.1 _ ((div_lt_iff₀ p).2 ?_), E.2 _ ((lt_div_iff₀ p).2 ?_)⟩ <;>
    refine lt_of_mul_lt_mul_right (a := 2 ^ P) ?_ (by positivity) <;> nlinarith

end XXZ
end

/-- Untrusted guesses for the products in `Bl.exp`. -/
def expGuess (P : ℕ) (c : Bool) (k : ℕ) (st : List (ℕ × ℕ)) (x : ℤ) : List (Bool × List (List ℕ)) := Id.run do
  let mul (u v : ℤ × ℤ) : ℤ × ℤ := (u.1 * v.1 - u.2 * v.2, u.1 * v.2 + u.2 * v.1)
  let rec go (z : ℤ × ℤ) (s : ℕ) : ℕ → ℕ → ℕ → (ℤ × ℤ) × ℤ × (ℤ × ℤ)
    | f + 1, a, n + 2 =>
      let (p, q, t) := go z s f a (n / 2 + 1)
      let (p', q', t') := go z s f (a + n / 2 + 1) (n + 1 - n / 2)
      (mul p p', q * q', mul t (q', 0) + mul p t')
    | _, a, _ => (z, ((a + 1) <<< s : ℕ), ((a + 1) <<< s : ℕ), 0)
  let mut m := x.natAbs >>> k
  let mut factors := []
  for (s, n) in st do
    let p := m >>> (P - s)
    m := m - p <<< (P - s)
    factors := (go (if c then (0, p) else (p, 0)) s 40 0 (4 * n)).2 :: factors
  let mut z : ℤ × ℤ := ((1 <<< P : ℕ), 0)
  let mut out := []
  for i in [0:st.length + k] do
    let (q, t) := factors.getD i ((1 <<< P : ℕ), z)
    let y := mul z t
    z := (y.1 / q, y.2 / q)
    out := out ++ [XXZ.pieces z.1, XXZ.pieces z.2]
  return out

/-! ## Multi-limb products and quotients -/
noncomputable section
namespace XXZ
open Finset Filter

def ps (ε : ℝ) (d : ℕ → ℝ) (p : ℕ) : ℝ := ∑ k ∈ range p, d k * ε ^ k
/-- `x` has the limbs `d`, of total size at most `s`. -/
def Tl (ε x : ℝ) (d : ℕ → ℝ) (s : ℝ) : Prop := ∀ᶠ n in atTop, x = ps ε d n ∧ ∑ k ∈ range n, |d k| ≤ s

variable {ε W x y s t : ℝ} {d g : ℕ → ℝ}

lemma Tl.tail (h : Tl ε x d s) (e0 : 0 ≤ ε) (e1 : ε ≤ 1) (p) : |x - ps ε d p| ≤ s * ε ^ p ∧ ∑ k ∈ range p, |d k| ≤ s := by
  obtain ⟨n, ⟨e, h⟩, hn⟩ := (h.and (eventually_ge_atTop p)).exists
  --> n : ℕ;  hn : p ≤ n;  e : x = ps ε d n;  h : ∑ k ∈ range n, |d k| ≤ s
  rw [e]
  --> ⊢ |ps ε d n - ps ε d p| ≤ s * ε ^ p ∧ ∑ k ∈ range p, |d k| ≤ s
  obtain ⟨m, rfl⟩ := Nat.exists_eq_add_of_le hn
  --> m : ℕ;  hn : p ≤ p + m;  e : x = ps ε d (p + m);  h : ∑ k ∈ range (p + m), |d k| ≤ s
  --> ⊢ |ps ε d (p + m) - ps ε d p| ≤ s * ε ^ p ∧ ∑ k ∈ range p, |d k| ≤ s
  rw [sum_range_add] at h
  --> h : ∑ x ∈ range p, |d x| + ∑ x ∈ range m, |d (p + x)| ≤ s
  refine ⟨?_, le_trans (le_add_of_nonneg_right (by positivity)) h⟩
  --> ⊢ |ps ε d (p + m) - ps ε d p| ≤ s * ε ^ p
  grw [← (le_add_of_nonneg_left (by positivity)).trans h]
  --> ⊢ |ps ε d (p + m) - ps ε d p| ≤ (∑ x ∈ range m, |d (p + x)|) * ε ^ p
  rw [ps, ps, sum_range_add, add_sub_cancel_left, sum_mul]
  --> ⊢ |∑ x ∈ range m, d (p + x) * ε ^ (p + x)| ≤ ∑ i ∈ range m, |d (p + i)| * ε ^ p
  refine (abs_sum_le_sum_abs _ _).trans (sum_le_sum fun k _ => ?_)
  --> k : ℕ;  x✝ : k ∈ range m  ⊢ |d (p + k) * ε ^ (p + k)| ≤ |d (p + k)| * ε ^ p
  rw [abs_mul, abs_of_nonneg (pow_nonneg e0 _)]
  --> ⊢ |d (p + k)| * ε ^ (p + k) ≤ |d (p + k)| * ε ^ p
  exact mul_le_mul_of_nonneg_left (pow_le_pow_of_le_one e0 e1 (by omega)) (abs_nonneg _)

lemma Tl.of {R : ℕ} (h : ∑ k ∈ range R, |d k| ≤ s) (hW : W * ε = 1) (W0 : 0 ≤ W) (sh : ℕ) :
    Tl ε (ps ε d R) (fun k => W ^ sh * if k < sh then 0 else if k - sh < R then d (k - sh) else 0) (s * W ^ sh) := by
  filter_upwards [eventually_ge_atTop (sh + R)] with n hn
  --> n : ℕ;  hn : sh + R ≤ n
  --> ⊢ ps ε d R = ps ε … n ∧ ∑ k ∈ range n, |W ^ sh * if k < sh then 0 else if k - sh < R then d (k - sh) else 0| ≤ s * W ^ sh
  obtain ⟨m, rfl⟩ := Nat.exists_eq_add_of_le hn
  --> m : ℕ;  hn : sh + R ≤ sh + R + m
  --> ⊢ ps ε d R = ps ε … (sh + R + m) ∧ ∑ k ∈ range (sh + R + m), … ≤ s * W ^ sh
  have key : ∀ F : ℕ → ℝ → ℝ, (∀ k, F k 0 = 0) →
      ∑ k ∈ range (sh + R + m), F k (if k < sh then 0 else if k - sh < R then d (k - sh) else 0) = ∑ k ∈ range R, F (sh + k) (d k) := fun F h => by
    --> F : ℕ → ℝ → ℝ;  h : ∀ (k : ℕ), F k 0 = 0
    --> ⊢ ∑ k ∈ range (sh + R + m), F k (if k < sh then 0 else …) = ∑ k ∈ range R, F (sh + k) (d k)
    rw [sum_range_add, sum_range_add, sum_eq_zero (s := range sh) fun k hk => by simp [mem_range.1 hk, h],
      sum_eq_zero (s := range m) fun k hk => by simp [add_assoc, h], zero_add, add_zero]
    --> ⊢ ∑ x ∈ range R, F (sh + x) (if sh + x < sh then 0 else if sh + x - sh < R then d (sh + x - sh) else 0) = ∑ k ∈ range R, F (sh + k) (d k)
    exact sum_congr rfl fun k hk => by simp [mem_range.1 hk]
  rw [ps, ps, key (fun k x => W ^ sh * x * ε ^ k) (by simp), key (fun k x => |W ^ sh * x|) (by simp)]
  --> ⊢ ∑ k ∈ range R, d k * ε ^ k = ∑ k ∈ range R, W ^ sh * d k * ε ^ (sh + k) ∧ ∑ k ∈ range R, |W ^ sh * d k| ≤ s * W ^ sh
  constructor
  --> ⊢ ∑ k ∈ range R, d k * ε ^ k = ∑ k ∈ range R, W ^ sh * d k * ε ^ (sh + k)
  · refine sum_congr rfl fun k _ => ?_
    --> k : ℕ;  x✝ : k ∈ range R  ⊢ d k * ε ^ k = W ^ sh * d k * ε ^ (sh + k)
    have : W ^ sh * ε ^ sh = 1 := by rw [← mul_pow, hW, one_pow]
    linear_combination -(d k * ε ^ k) * this
  --> ⊢ ∑ k ∈ range R, |W ^ sh * d k| ≤ s * W ^ sh
  · simp only [abs_mul, abs_of_nonneg (pow_nonneg W0 _), ← mul_sum]; rw [mul_comm]; /-> ⊢ (∑ i ∈ range R, |d i|) * W ^ sh ≤ s * W ^ sh -/ gcongr

lemma Tl.lin (h : Tl ε x d s) (h' : Tl ε y g t) (a b : ℝ) :
    Tl ε (a * x + b * y) (fun k => a * d k + b * g k) (|a| * s + |b| * t) := by
  filter_upwards [h, h'] with n h h'
  --> n : ℕ;  h : x = ps ε d n ∧ ∑ k ∈ range n, |d k| ≤ s;  h' : y = ps ε g n ∧ ∑ k ∈ range n, |g k| ≤ t
  --> ⊢ a * x + b * y = ps ε (fun k => a * d k + b * g k) n ∧ ∑ k ∈ range n, |a * d k + b * g k| ≤ |a| * s + |b| * t
  refine ⟨by simp only [h.1, h'.1, ps, add_mul, sum_add_distrib, mul_sum, mul_assoc], ?_⟩
  --> ⊢ ∑ k ∈ range n, |a * d k + b * g k| ≤ |a| * s + |b| * t
  grw [← h.2, ← h'.2]
  --> ⊢ ∑ k ∈ range n, |a * d k + b * g k| ≤ |a| * ∑ k ∈ range n, |d k| + |b| * ∑ k ∈ range n, |g k|
  simp only [mul_sum, ← sum_add_distrib, ← abs_mul]
  --> ⊢ ∑ k ∈ range n, |a * d k + b * g k| ≤ ∑ x ∈ range n, (|a * d x| + |b * g x|)
  exact sum_le_sum fun k _ => abs_add_le _ _

/-- Karatsuba's identity halves the number of products in a column. -/
lemma karatsuba (x y : ℕ → ℝ) (n : ℕ) : ∑ i ∈ range n, x i * y i -
    ∑ i ∈ range (n / 2), (x i - x (n - 1 - i)) * (y i - y (n - 1 - i)) = ∑ i ∈ range n, x i * y (n - 1 - i) := by
  induction n using Nat.twoStepInduction generalizing x y with
  --> ⊢ ∑ i ∈ range 0, x i * y i - ∑ i ∈ range (0 / 2), (x i - x (0 - 1 - i)) * (y i - y (0 - 1 - i)) = ∑ i ∈ range 0, x i * y (0 - 1 - i)
  | zero => simp
  --> ⊢ ∑ i ∈ range 1, x i * y i - ∑ i ∈ range (1 / 2), (x i - x (1 - 1 - i)) * (y i - y (1 - 1 - i)) = ∑ i ∈ range 1, x i * y (1 - 1 - i)
  | one => simp
  | more n ih _ =>
    --> ih : ∀ (x y : ℕ → ℝ), ∑ i ∈ range n, x i * y i - ∑ i ∈ range (n / 2), (x i - x (n - 1 - i)) * (y i - y (n - 1 - i)) = ∑ i ∈ range n, x i * y (n - 1 - i)
    --> a✝ : ∀ (x y : ℕ → ℝ), ∑ i ∈ range (n + 1), x i * y i - ∑ i ∈ range ((n + 1) / 2), (x i - x (n + 1 - 1 - i)) * (y i - y (n + 1 - 1 - i)) = ∑ i ∈ range (n + 1), x i * y (n + 1 - 1 - i)
    --> ⊢ ∑ i ∈ range (n + 2), x i * y i - ∑ i ∈ range ((n + 2) / 2), (x i - x (n + 2 - 1 - i)) * (y i - y (n + 2 - 1 - i)) = ∑ i ∈ range (n + 2), x i * y (n + 2 - 1 - i)
    have ih := ih (fun i => x (i + 1)) fun i => y (i + 1)
    --> ih : ∑ i ∈ range n, x (i + 1) * y (i + 1) - ∑ i ∈ range (n / 2), (x (i + 1) - x (n - 1 - i + 1)) * (y (i + 1) - y (n - 1 - i + 1)) = ∑ i ∈ range n, x (i + 1) * y (n - 1 - i + 1)
    have a : ∑ i ∈ range n, x (i + 1) * y (n + 2 - 1 - (i + 1)) = ∑ i ∈ range n, x (i + 1) * y (n - 1 - i + 1) :=
      sum_congr rfl fun i hi => by rw [mem_range] at hi; congr 2; /-> i : ℕ;  hi : i < n  ⊢ n + 2 - 1 - (i + 1) = n - 1 - i + 1 -/ omega
    have b : ∑ i ∈ range (n / 2), (x (i + 1) - x (n + 2 - 1 - (i + 1))) * (y (i + 1) - y (n + 2 - 1 - (i + 1))) =
        ∑ i ∈ range (n / 2), (x (i + 1) - x (n - 1 - i + 1)) * (y (i + 1) - y (n - 1 - i + 1)) :=
      sum_congr rfl fun i hi => by rw [mem_range] at hi; /-> i : ℕ;  hi : i < n / 2  ⊢ (x (i + 1) - x (n + 2 - 1 - (i + 1))) * (y (i + 1) - y (n + 2 - 1 - (i + 1))) = (x (i + 1) - x (n - 1 - i + 1)) * (y (i + 1) - y (n - 1 - i + 1)) -/ rw [show n + 2 - 1 - (i + 1) = n - 1 - i + 1 by omega]
    rw [sum_range_succ, sum_range_succ _ (n + 1), show (n + 2) / 2 = n / 2 + 1 by omega, sum_range_succ', sum_range_succ', sum_range_succ', a, b, ← ih]
    --> ⊢ ∑ k ∈ range n, x (k + 1) * y (k + 1) + x 0 * y 0 + x (n + 1) * y (n + 1) - (∑ i ∈ range (n / 2), (x (i + 1) - x (n - 1 - i + 1)) * (y (i + 1) - y (n - 1 - i + 1)) + (x 0 - x (n + 2 - 1 - 0)) * (y 0 - y (n + 2 - 1 - 0))) = ∑ i ∈ range n, x (i + 1) * y (i + 1) - ∑ i ∈ range (n / 2), (x (i + 1) - x (n - 1 - i + 1)) * (y (i + 1) - y (n - 1 - i + 1)) + x 0 * y (n + 2 - 1 - 0) + x (n + 1) * y (n + 2 - 1 - (n + 1))
    simp; /-> ⊢ … - (… + (x 0 - x (n + 1)) * (y 0 - y (n + 1))) = ∑ k ∈ range n, x (k + 1) * y (k + 1) - … + x 0 * y (n + 1) + x (n + 1) * y 0 -/ ring

lemma Tl.rows (h : Tl ε y g t) (e0 : 0 ≤ ε) (e1 : ε ≤ 1) (d) {p m : ℕ} (hm : p ≤ m) :
    |ps ε d p * y - ∑ i ∈ range p, d i * ε ^ i * ps ε g (m - i)| ≤ (∑ i ∈ range p, |d i|) * (t * ε ^ m) := by
  rw [ps, sum_mul, ← sum_sub_distrib, sum_mul]
  --> ⊢ |∑ x ∈ range p, (d x * ε ^ x * y - d x * ε ^ x * ps ε g (m - x))| ≤ ∑ i ∈ range p, |d i| * (t * ε ^ m)
  refine (abs_sum_le_sum_abs _ _).trans (sum_le_sum fun i hi => ?_)
  --> i : ℕ;  hi : i ∈ range p  ⊢ |d i * ε ^ i * y - d i * ε ^ i * ps ε g (m - i)| ≤ |d i| * (t * ε ^ m)
  rw [← mul_sub, abs_mul, abs_mul, abs_of_nonneg (pow_nonneg e0 _), ← pow_sub_mul_pow ε ((mem_range.1 hi).le.trans hm)]
  --> ⊢ |d i| * ε ^ i * |y - ps ε g (m - i)| ≤ |d i| * (t * (ε ^ (m - i) * ε ^ i))
  grw [(h.tail e0 e1 _).1]; apply le_of_eq; /-> ⊢ |d i| * ε ^ i * (t * ε ^ (m - i)) = |d i| * (t * (ε ^ (m - i) * ε ^ i)) -/ ring

def kar (x y : ℕ → ℝ) (k : ℕ) : ℝ :=
  ∑ i ∈ range (k + 1), x i * y i - ∑ i ∈ range ((k + 1) / 2), (x i - x (k - i)) * (y i - y (k - i))

lemma Tl.mul {c} (h : Tl ε x (fun k => c * d k) s) (h' : Tl ε y g t) (e0 : 0 ≤ ε) (e1 : ε ≤ 1) (p) :
    |x * y - ps ε (fun k => c * kar d g k) p| ≤ 2 * s * t * ε ^ p := by
  have e : ps ε (fun k => c * kar d g k) p = ∑ i ∈ range p, c * d i * ε ^ i * ps ε g (p - i) := by
    simp only [ps, kar, mul_sum]
    --> ⊢ ∑ k ∈ range p, c * (∑ i ∈ range (k + 1), d i * g i - ∑ i ∈ range ((k + 1) / 2), (d i - d (k - i)) * (g i - g (k - i))) * ε ^ k = ∑ i ∈ range p, ∑ i_1 ∈ range (p - i), c * d i * ε ^ i * (g i_1 * ε ^ i_1)
    rw [← sum_range_diag_flip]
    --> ⊢ … = ∑ m ∈ range p, ∑ k ∈ range (m + 1), c * d k * ε ^ k * (g (m - k) * ε ^ (m - k))
    refine sum_congr rfl fun k _ => ?_
    --> k : ℕ;  x✝ : k ∈ range p
    --> ⊢ … = ∑ k_1 ∈ range (k + 1), c * d k_1 * ε ^ k_1 * (g (k - k_1) * ε ^ (k - k_1))
    have := karatsuba d g (k + 1)
    --> this : ∑ i ∈ range (k + 1), d i * g i - ∑ i ∈ range ((k + 1) / 2), (d i - d (k + 1 - 1 - i)) * (g i - g (k + 1 - 1 - i)) = ∑ i ∈ range (k + 1), d i * g (k + 1 - 1 - i)
    rw [Nat.add_sub_cancel] at this
    --> this : ∑ i ∈ range (k + 1), d i * g i - ∑ i ∈ range ((k + 1) / 2), (d i - d (k - i)) * (g i - g (k - i)) = ∑ i ∈ range (k + 1), d i * g (k - i)
    rw [this, mul_sum, sum_mul]
    --> ⊢ ∑ i ∈ range (k + 1), c * (d i * g (k - i)) * ε ^ k = …
    exact sum_congr rfl fun i hi => by rw [← pow_sub_mul_pow ε (mem_range_succ_iff.1 hi)]; /-> i : ℕ;  hi : i ∈ range (k + 1)  ⊢ c * (d i * g (k - i)) * (ε ^ (k - i) * ε ^ i) = c * d i * ε ^ i * (g (k - i) * ε ^ (k - i)) -/ ring
  have y0 : |y| ≤ t := by simpa [ps] using (h'.tail e0 e1 0).1
  have t0 := (abs_nonneg _).trans y0
  --> t0 : 0 ≤ t
  obtain ⟨a, b⟩ := h.tail e0 e1 p
  --> a : |x - ps ε (fun k => c * d k) p| ≤ s * ε ^ p;  b : ∑ k ∈ range p, |c * d k| ≤ s
  rw [e]
  --> ⊢ |x * y - ∑ i ∈ range p, c * d i * ε ^ i * ps ε g (p - i)| ≤ 2 * s * t * ε ^ p
  refine (abs_sub_le _ (ps ε (fun k => c * d k) p * y) _).trans ?_
  --> ⊢ |x * y - ps ε (fun k => c * d k) p * y| + |ps ε (fun k => c * d k) p * y - …| ≤ 2 * s * t * ε ^ p
  rw [← sub_mul, abs_mul]
  --> ⊢ |x - ps ε (fun k => c * d k) p| * |y| + … ≤ 2 * s * t * ε ^ p
  grw [h'.rows e0 e1 (fun k => c * d k) le_rfl, y0, a, b]; apply le_of_eq; /-> ⊢ s * ε ^ p * t + s * (t * ε ^ p) = 2 * s * t * ε ^ p -/ ring

def Ag (j : ℕ) (q q' : ℕ → ℕ → ℕ → ℝ) : Prop := ∀ i < j, ∀ l e, q i l e = q' i l e
lemma Ag.refl (j q) : Ag j q q := fun _ _ _ _ => rfl
lemma Ag.of {j : ℕ} {q q' r : ℕ → ℕ → ℕ → ℝ} (h : q = fun i l e => if i < j then q' i l e else r i l e) : Ag j q q' :=
  fun i hi l e => by simp [h, hi]
lemma Ag.trans {j k q q' q''} (h : Ag k q q') (h' : Ag j q' q'') (jk : Nat.ble j k = true) : Ag j q q'' :=
  fun i hi l e => (h i (hi.trans_le (Nat.le_of_ble_eq_true jk)) l e).trans (h' i hi l e)

/-- The state of the long divisions after `k` steps. The limbs `q` are arbitrary. -/
def DInv (ε : ℝ) (Z : ℕ → ℕ → ℕ) (X Y : ℕ → ℕ → ℕ → ℝ) (k : ℕ) (A D : ℕ → ℕ → ℝ) (q : ℕ → ℕ → ℕ → ℝ) : Prop := ∀ l e,
  (∀ i < k, i < Z l e → q i l e = 0) ∧ D l e = ∑ i ∈ range k, q i l e * Y l e (i - Z l e + 2) ∧
  A l e * ε ^ k = ε ^ (Z l e + 1) * ps ε (X l e) (k - Z l e) + e * ps ε (q · l 0) k -
    ∑ i ∈ range k, q i l e * ε ^ i * ps ε (Y l e) (k + 1 - i)

lemma DInv.zero (ε Z X Y) : DInv ε Z X Y 0 (fun _ _ => 0) (fun _ _ => 0) fun _ _ _ => 0 := by simp [DInv, ps]

lemma DInv.step {Z X Y k A D q} (h : DInv ε Z X Y k A D q) (hW : W * ε = 1) (G : ℕ → ℕ → ℕ → ℝ → ℝ → ℝ) (it : ℕ → ℕ)
    (B Q A' D' : ℕ → ℕ → ℝ) (q' : ℕ → ℕ → ℕ → ℝ) (k' : ℕ) {j r} (ag : Ag j q r) (hk : Nat.beq k' (k + 1) = true) (hj : Nat.ble j k = true)
    (hB : B = fun l e => let z := Z l e; if k < z then 0 else X l e (k - z) - D l e +
      ∑ i ∈ range ((k - z) / 2), (q (z + i) l e - q (k - 1 - i) l e) * (Y l e (i + 2) - Y l e (k + 1 - z - i)))
    (hQ : Q = fun l e => if k < Z l e then 0 else G (it l) e k (A l e) (B l e))
    (hA : A' = fun l e => (A l e - Q l e * Y l e 0 + e * Q l 0) * W + B l e - Q l e * Y l e 1)
    (hD : D' = fun l e => D l e + Q l e * Y l e (k - Z l e + 2))
    (hq : q' = fun i l e => if i < j then r i l e else if i < k then q i l e else Q l e) :
    DInv ε Z X Y k' A' D' q' ∧ Ag j q' r := by
  refine ⟨fun l e => ?_, .of hq⟩
  --> l e : ℕ
  --> ⊢ (∀ i < k', i < Z l e → q' i l e = 0) ∧ D' l e = ∑ i ∈ range k', q' i l e * Y l e (i - Z l e + 2) ∧ A' l e * ε ^ k' = ε ^ (Z l e + 1) * ps ε (X l e) (k' - Z l e) + ↑e * ps ε (fun x => q' x l 0) k' - ∑ i ∈ range k', q' i l e * ε ^ i * ps ε (Y l e) (k' + 1 - i)
  obtain rfl := Nat.eq_of_beq_eq_true hk
  --> hk : (k + 1).beq (k + 1) = true
  --> ⊢ (∀ i < k + 1, i < Z l e → q' i l e = 0) ∧ D' l e = ∑ i ∈ range (k + 1), q' i l e * Y l e (i - Z l e + 2) ∧ A' l e * ε ^ (k + 1) = ε ^ (Z l e + 1) * ps ε (X l e) (k + 1 - Z l e) + ↑e * ps ε (fun x => q' x l 0) (k + 1) - ∑ i ∈ range (k + 1), q' i l e * ε ^ i * ps ε (Y l e) (k + 1 + 1 - i)
  have hj := Nat.le_of_ble_eq_true hj
  --> hj : j ≤ k
  have old : ∀ i < k, ∀ e, q' i l e = q i l e := fun i hi e => by
    --> i : ℕ;  hi : i < k  ⊢ q' i l e = q i l e
    simp only [hq, hi, if_true]; split_ifs with c; /-> c : i < j  ⊢ r i l e = q i l e -/ exacts [(ag i c l e).symm, rfl]
  have new : ∀ e, q' k l e = Q l e := by simp [hq, hj.not_gt]
  have sm : ∀ e (F : ℕ → ℝ → ℝ), ∑ i ∈ range (k + 1), F i (q' i l e) = ∑ i ∈ range k, F i (q i l e) + F k (Q l e) := fun e F => by
    --> F : ℕ → ℝ → ℝ  ⊢ ∑ i ∈ range (k + 1), F i (q' i l e) = ∑ i ∈ range k, F i (q i l e) + F k (Q l e)
    rw [sum_range_succ, new]; congr 1; /-> ⊢ ∑ x ∈ range k, F x (q' x l e) = ∑ i ∈ range k, F i (q i l e) -/ exact sum_congr rfl fun i hi => by rw [old i (mem_range.1 hi)]
  obtain ⟨h1, h2, h3⟩ := h l e
  --> h1 : ∀ i < k, i < Z l e → q i l e = 0;  h2 : D l e = ∑ i ∈ range k, q i l e * Y l e (i - Z l e + 2)
  --> h3 : A l e * ε ^ k = ε ^ (Z l e + 1) * ps ε (X l e) (k - Z l e) + ↑e * ps ε (fun x => q x l 0) k - ∑ i ∈ range k, q i l e * ε ^ i * ps ε (Y l e) (k + 1 - i)
  refine ⟨fun i hi hz => ?_, ?_, ?_⟩
  --> i : ℕ;  hi : i < k + 1;  hz : i < Z l e  ⊢ q' i l e = 0
  · rcases Nat.lt_succ_iff_lt_or_eq.1 hi with hi | rfl
    --> hi : i < k
    · rw [old i hi, h1 i hi hz]
    --> h : DInv ε Z X Y i A D q;  hj✝ : j.ble i = true
    --> hB : B = fun l e => let z := Z l e; if i < z then 0 else X l e (i - z) - D l e + ∑ i_1 ∈ range ((i - z) / 2), (q (z + i_1) l e - q (i - 1 - i_1) l e) * (Y l e (i_1 + 2) - Y l e (i + 1 - z - i_1))
    --> hQ : Q = fun l e => if i < Z l e then 0 else G (it l) e i (A l e) (B l e)
    --> hD : D' = fun l e => D l e + Q l e * Y l e (i - Z l e + 2)
    --> hq : q' = fun i_1 l e => if i_1 < j then r i_1 l e else if i_1 < i then q i_1 l e else Q l e
    --> hk : (i + 1).beq (i + 1) = true;  hj : j ≤ i;  old : ∀ i_1 < i, ∀ (e : ℕ), q' i_1 l e = q i_1 l e
    --> new : ∀ (e : ℕ), q' i l e = Q l e
    --> sm : ∀ (e : ℕ) (F : ℕ → ℝ → ℝ), ∑ i ∈ range (i + 1), F i (q' i l e) = ∑ i ∈ range i, F i (q i l e) + F i (Q l e)
    --> h1 : ∀ i_1 < i, i_1 < Z l e → q i_1 l e = 0
    --> h2 : D l e = ∑ i ∈ range i, q i l e * Y l e (i - Z l e + 2)
    --> h3 : A l e * ε ^ i = ε ^ (Z l e + 1) * ps ε (X l e) (i - Z l e) + ↑e * ps ε (fun x => q x l 0) i - ∑ i_1 ∈ range i, q i_1 l e * ε ^ i_1 * ps ε (Y l e) (i + 1 - i_1)
    --> hi : i < i + 1
    · simp [new, hQ, hz]
  --> ⊢ D' l e = ∑ i ∈ range (k + 1), q' i l e * Y l e (i - Z l e + 2)
  · rw [sm e fun i x => x * Y l e (i - Z l e + 2), ← h2, hD]
  --> ⊢ A' l e * ε ^ (k + 1) = ε ^ (Z l e + 1) * ps ε (X l e) (k + 1 - Z l e) + ↑e * ps ε (fun x => q' x l 0) (k + 1) - ∑ i ∈ range (k + 1), q' i l e * ε ^ i * ps ε (Y l e) (k + 1 + 1 - i)
  have b : B l e = (if k < Z l e then 0 else X l e (k - Z l e)) - ∑ i ∈ range k, q i l e * Y l e (k + 1 - i) := by
    simp only [hB]; split_ifs with c
    --> c : k < Z l e  ⊢ 0 = 0 - ∑ i ∈ range k, q i l e * Y l e (k + 1 - i)
    · rw [sum_eq_zero, sub_zero]; intro i hi; rw [mem_range] at hi; /-> i : ℕ;  hi : i < k  ⊢ q i l e * Y l e (k + 1 - i) = 0 -/ rw [h1 i hi (by omega), zero_mul]
    --> c : ¬k < Z l e
    --> ⊢ X l e (k - Z l e) - D l e + ∑ i ∈ range ((k - Z l e) / 2), (q (Z l e + i) l e - q (k - 1 - i) l e) * (Y l e (i + 2) - Y l e (k + 1 - Z l e - i)) = X l e (k - Z l e) - …
    obtain ⟨n, hn⟩ := Nat.exists_eq_add_of_le (not_lt.1 c)
    --> n : ℕ;  hn : k = Z l e + n
    have sh : ∀ F : ℕ → ℝ, ∑ i ∈ range k, q i l e * F i = ∑ i ∈ range n, q (Z l e + i) l e * F (Z l e + i) := fun F => by
      --> F : ℕ → ℝ  ⊢ ∑ i ∈ range k, q i l e * F i = ∑ i ∈ range n, q (Z l e + i) l e * F (Z l e + i)
      rw [hn, sum_range_add, sum_eq_zero, zero_add]; intro i hi; rw [mem_range] at hi; /-> i : ℕ;  hi : i < Z l e  ⊢ q i l e * F i = 0 -/ rw [h1 i (by omega) hi, zero_mul]
    rw [h2, sh, sh, sub_add, show k - Z l e = n by omega]; congr 1
    --> ⊢ ∑ i ∈ range n, q (Z l e + i) l e * Y l e (Z l e + i - Z l e + 2) - ∑ i ∈ range (n / 2), … = ∑ i ∈ range n, q (Z l e + i) l e * Y l e (k + 1 - (Z l e + i))
    refine Eq.trans ?_ ((karatsuba (fun i => q (Z l e + i) l e) (fun i => Y l e (i + 2)) n).trans
      (sum_congr rfl fun i hi => by rw [mem_range] at hi; congr 2; /-> i : ℕ;  hi : i < n  ⊢ n - 1 - i + 2 = k + 1 - (Z l e + i) -/ omega))
    --> ⊢ … = ∑ i ∈ range n, q (Z l e + i) l e * Y l e (i + 2) - ∑ i ∈ range (n / 2), (q (Z l e + i) l e - q (Z l e + (n - 1 - i)) l e) * (Y l e (i + 2) - Y l e (n - 1 - i + 2))
    simp only [Nat.add_sub_cancel_left]; congr 1
    --> ⊢ ∑ i ∈ range (n / 2), (q (Z l e + i) l e - q (k - 1 - i) l e) * (Y l e (i + 2) - Y l e (k + 1 - Z l e - i)) = ∑ i ∈ range (n / 2), (q (Z l e + i) l e - q (Z l e + (n - 1 - i)) l e) * (Y l e (i + 2) - Y l e (n - 1 - i + 2))
    exact sum_congr rfl fun i hi => by
      --> i : ℕ;  hi : i ∈ range (n / 2)
      --> ⊢ (q (Z l e + i) l e - q (k - 1 - i) l e) * (Y l e (i + 2) - Y l e (k + 1 - Z l e - i)) = (q (Z l e + i) l e - q (Z l e + (n - 1 - i)) l e) * (Y l e (i + 2) - Y l e (n - 1 - i + 2))
      rw [mem_range] at hi; /-> hi : i < n / 2 -/ rw [show k - 1 - i = Z l e + (n - 1 - i) by omega, show k + 1 - Z l e - i = n - 1 - i + 2 by omega]
  have x : ε ^ (Z l e + 1) * ps ε (X l e) (k + 1 - Z l e) =
      ε ^ (Z l e + 1) * ps ε (X l e) (k - Z l e) + ε ^ (k + 1) * if k < Z l e then 0 else X l e (k - Z l e) := by
    split_ifs with c
    --> c : k < Z l e
    --> ⊢ ε ^ (Z l e + 1) * ps ε (X l e) (k + 1 - Z l e) = ε ^ (Z l e + 1) * ps ε (X l e) (k - Z l e) + ε ^ (k + 1) * 0
    · rw [show k + 1 - Z l e = k - Z l e by omega]; /-> ⊢ ε ^ (Z l e + 1) * ps ε (X l e) (k - Z l e) = ε ^ (Z l e + 1) * ps ε (X l e) (k - Z l e) + ε ^ (k + 1) * 0 -/ ring
    --> c : ¬k < Z l e  ⊢ … = … + ε ^ (k + 1) * X l e (k - Z l e)
    · rw [show k + 1 - Z l e = k - Z l e + 1 by omega, ps, ps, sum_range_succ, pow_succ ε k, ← pow_sub_mul_pow ε (not_lt.1 c)]; /-> ⊢ ε ^ (Z l e + 1) * (∑ x ∈ range (k - Z l e), X l e x * ε ^ x + X l e (k - Z l e) * ε ^ (k - Z l e)) = ε ^ (Z l e + 1) * ∑ k ∈ range (k - Z l e), X l e k * ε ^ k + ε ^ (k - Z l e) * ε ^ Z l e * ε * X l e (k - Z l e) -/ ring
  have y : ∑ i ∈ range k, q i l e * ε ^ i * ps ε (Y l e) (k + 1 + 1 - i) =
      ∑ i ∈ range k, q i l e * ε ^ i * ps ε (Y l e) (k + 1 - i) + ε ^ (k + 1) * ∑ i ∈ range k, q i l e * Y l e (k + 1 - i) := by
    rw [mul_sum, ← sum_add_distrib]
    --> ⊢ … = ∑ x ∈ range k, (q x l e * ε ^ x * ps ε (Y l e) (k + 1 - x) + ε ^ (k + 1) * (q x l e * Y l e (k + 1 - x)))
    refine sum_congr rfl fun i hi => ?_
    --> i : ℕ;  hi : i ∈ range k
    --> ⊢ … = q i l e * ε ^ i * ps ε (Y l e) (k + 1 - i) + ε ^ (k + 1) * (q i l e * Y l e (k + 1 - i))
    rw [mem_range] at hi
    --> hi : i < k
    rw [show k + 1 + 1 - i = k + 1 - i + 1 by omega, ps, ps, sum_range_succ, ← pow_sub_mul_pow ε (show i ≤ k + 1 by omega)]; /-> ⊢ q i l e * ε ^ i * (∑ x ∈ range (k + 1 - i), Y l e x * ε ^ x + Y l e (k + 1 - i) * ε ^ (k + 1 - i)) = q i l e * ε ^ i * ∑ k ∈ range (k + 1 - i), Y l e k * ε ^ k + ε ^ (k + 1 - i) * ε ^ i * (q i l e * Y l e (k + 1 - i)) -/ ring
  rw [sm e fun i x => x * ε ^ i * ps ε (Y l e) (k + 1 + 1 - i), x, y, show ps ε (q' · l 0) (k + 1) = ps ε (q · l 0) k + _ from
    sm 0 fun i x => x * ε ^ i, show k + 1 + 1 - k = 2 by omega, show ps ε (Y l e) 2 = Y l e 0 + Y l e 1 * ε by simp [ps, sum_range_succ]]
  --> ⊢ A' l e * ε ^ (k + 1) = (ε ^ (Z l e + 1) * ps ε (X l e) (k - Z l e) + ε ^ (k + 1) * if k < Z l e then 0 else X l e (k - Z l e)) + ↑e * (ps ε (fun x => q x l 0) k + Q l 0 * ε ^ k) - (∑ i ∈ range k, q i l e * ε ^ i * ps ε (Y l e) (k + 1 - i) + ε ^ (k + 1) * ∑ i ∈ range k, q i l e * Y l e (k + 1 - i) + Q l e * ε ^ k * (Y l e 0 + Y l e 1 * ε))
  simp only [hA, b]
  --> ⊢ ((A l e - Q l e * Y l e 0 + ↑e * Q l 0) * W + ((if k < Z l e then 0 else X l e (k - Z l e)) - …) - Q l e * Y l e 1) * ε ^ (k + 1) = (ε ^ (Z l e + 1) * ps ε (X l e) (k - Z l e) + ε ^ (k + 1) * if k < Z l e then 0 else X l e (k - Z l e)) + ↑e * (ps ε (fun x => q x l 0) k + Q l 0 * ε ^ k) - (∑ i ∈ range k, q i l e * ε ^ i * ps ε (Y l e) (k + 1 - i) + ε ^ (k + 1) * ∑ i ∈ range k, q i l e * Y l e (k + 1 - i) + …)
  linear_combination h3 + (A l e - Q l e * Y l e 0 + e * Q l 0) * ε ^ k * hW

lemma DInv.quot {Z X Y k A D q} (h : DInv ε Z X Y k A D q) (e0 : 0 ≤ ε) (e1 : ε ≤ 1) (l e : ℕ) {v ry rx : ℝ} (hy : Tl ε y g t)
    (hY : ∀ j < k - Z l e + 2, Y l e j = g j) (hv : |v - y| ≤ ry) (lo : 0 < |y| - ry)
    (hx : |x - (ε ^ (Z l e + 1) * ps ε (X l e) (k - Z l e) + e * ps ε (q · l 0) k)| ≤ rx) :
    |x / v - ps ε (q · l e) k| ≤
      ((|A l e| + (∑ i ∈ range k, |q i l e|) * t * ε) * ε ^ k + |ps ε (q · l e) k| * ry + rx) / (|y| - ry) := by
  obtain ⟨h1, -, h3⟩ := h l e
  --> h1 : ∀ i < k, i < Z l e → q i l e = 0
  --> h3 : A l e * ε ^ k = ε ^ (Z l e + 1) * ps ε (X l e) (k - Z l e) + ↑e * ps ε (fun x => q x l 0) k - ∑ i ∈ range k, q i l e * ε ^ i * ps ε (Y l e) (k + 1 - i)
  have v1 : |y| - ry ≤ |v| := by linarith [abs_sub_abs_le_abs_sub y v, abs_sub_comm y v]
  have v0 := abs_pos.1 (lo.trans_le v1)
  --> v0 : v ≠ 0
  have r := hy.rows e0 e1 (q · l e) k.le_succ
  --> r : |ps ε (fun x => q x l e) k * y - ∑ i ∈ range k, q i l e * ε ^ i * ps ε g (k.succ - i)| ≤ (∑ i ∈ range k, |q i l e|) * (t * ε ^ k.succ)
  rw [sum_congr rfl (g := fun i => q i l e * ε ^ i * ps ε g (k + 1 - i)) fun i hi => by
    --> i : ℕ;  hi : i ∈ range k
    --> ⊢ q i l e * ε ^ i * ps ε (Y l e) (k + 1 - i) = q i l e * ε ^ i * ps ε g (k + 1 - i)
    by_cases c : i < Z l e
    --> c : i < Z l e
    · simp [h1 i (mem_range.1 hi) c]
    --> c : ¬i < Z l e
    · congr 1; exact sum_congr rfl fun j hj => by rw [hY j (by rw [mem_range] at hj; omega)]] at h3
  --> h3 : A l e * ε ^ k = … - ∑ i ∈ range k, q i l e * ε ^ i * ps ε g (k + 1 - i)
  have a : |A l e * ε ^ k| ≤ |A l e| * ε ^ k := by rw [abs_mul, abs_of_nonneg (pow_nonneg e0 _)]
  have b : |ps ε (q · l e) k * (v - y)| ≤ |ps ε (q · l e) k| * ry := by rw [abs_mul]; /-> ⊢ |ps ε (fun x => q x l e) k| * |v - y| ≤ |ps ε (fun x => q x l e) k| * ry -/ gcongr
  rw [div_sub' v0, abs_div]
  --> ⊢ |x - v * ps ε (fun x => q x l e) k| / |v| ≤ …
  grw [← v1]; gcongr
  --> ⊢ |x - v * ps ε (fun x => q x l e) k| ≤ … + rx
  rw [pow_succ] at r
  --> r : … ≤ (∑ i ∈ range k, |q i l e|) * (t * (ε ^ k * ε))
  rw [abs_le] at r a b hx ⊢
  --> hx : -rx ≤ … ∧ x - (ε ^ (Z l e + 1) * ps ε (X l e) (k - Z l e) + ↑e * ps ε (fun x => q x l 0) k) ≤ rx
  --> r : -((∑ i ∈ range k, |q i l e|) * (t * (ε ^ k * ε))) ≤ … ∧ ps ε (fun x => q x l e) k * y - ∑ i ∈ range k, q i l e * ε ^ i * ps ε g (k.succ - i) ≤ …
  --> a : -(|A l e| * ε ^ k) ≤ A l e * ε ^ k ∧ A l e * ε ^ k ≤ |A l e| * ε ^ k
  --> b : -(|ps ε (fun x => q x l e) k| * ry) ≤ ps ε (fun x => q x l e) k * (v - y) ∧ ps ε (fun x => q x l e) k * (v - y) ≤ |ps ε (fun x => q x l e) k| * ry
  --> ⊢ -(… + rx) ≤ x - v * ps ε (fun x => q x l e) k ∧ x - v * ps ε (fun x => q x l e) k ≤ (|A l e| + (∑ i ∈ range k, |q i l e|) * t * ε) * ε ^ k + |ps ε (fun x => q x l e) k| * ry + rx
  constructor <;> linarith [r.1, r.2]

end XXZ
end

/-! ## What the numerical facts say -/
noncomputable section
namespace XXZ.Engine
open Numerics Finset Real

lemma W_eq : W = 2 ^ 8127 := rfl
lemma W1 : 1 ≤ W := W_eq ▸ one_le_pow₀ one_le_two
lemma W0 : 0 < W := one_pos.trans_le W1
lemma hW : W * eps = 1 := mul_one_div_cancel W0.ne'
lemma e0 : 0 ≤ eps := (one_div_pos.2 W0).le
lemma e1 : eps ≤ 1 := (div_le_one W0).2 W1

def AsNat (x : ℝ) := {n : ℕ // x = n}
def AsNat.ite {c} [Decidable c] {x y} (a : AsNat x) (b : AsNat y) : AsNat (if c then x else y) :=
  ⟨if c then a.1 else b.1, by split_ifs; exacts [a.2, b.2]⟩
def AsNat.zero : AsNat 0 := ⟨0, by simp⟩
def AsNat.one : AsNat 1 := ⟨1, by simp⟩
def AsNat.big (n : ℕ) [n.AtLeastTwo] : AsNat (OfNat.ofNat n) := ⟨n, rfl⟩

def rawLit (c k : ℕ) : ℝ := if c = 0 then lit0 k else if c = 1 then lit1 k else if c = 2 then lit2 k else if c = 3 then lit3 k else
  if c = 4 then lit4 k else if c = 5 then lit5 k else if c = 6 then lit6 k else if c = 7 then lit7 k else if c = 8 then lit8 k else lit9 k

open Lean in
/-- Reads a tree of `if`s with numerals at its leaves as a natural number. -/
def asNat : ℕ → Expr → Expr
  | 0, e => e
  | fuel + 1, e => match e.consumeMData.getAppFnArgs with
    | (``ite, #[_, c, d, a, b]) => mkAppN (mkConst ``AsNat.ite) #[c, d, a, b, asNat fuel a, asNat fuel b]
    | (``OfNat.ofNat, #[_, n, i]) => if n.rawNatLit? == some 0 then mkConst ``AsNat.zero else
      if n.rawNatLit? == some 1 then mkConst ``AsNat.one else mkApp2 (mkConst ``AsNat.big) n i.appArg!
    | _ => e

def litNat (c k : ℕ) : AsNat (rawLit c k) := by
  delta rawLit lit0 lit1 lit2 lit3 lit4 lit5 lit6 lit7 lit8 lit9
  run_tac do
    let goal ← Lean.Elab.Tactic.getMainGoal
    goal.assign (asNat 100 (← Lean.instantiateMVars (← goal.getType)).consumeMData.appArg!)

def horner (f : ℕ → ℕ) (n : ℕ) : ℕ := Nat.rec 0 (fun k a => Nat.add (Nat.shiftLeft a 8127) (f k)) n
def litInt (P c n : ℕ) : ℕ := horner (fun k => (litNat c k).1) n * p2 (P + 8127 * 5 - 8127 * n)

set_option exponentiation.threshold 9000 in
lemma lit_eq {P c n : ℕ} (h : 8127 * n ≤ P + 8127 * 5) : ps eps (lit c) n * 2 ^ P = litInt P c n := by
  have : ps eps (lit c) n * W ^ n = horner (fun k => (litNat c k).1) n * W ^ 5 := by
    clear h
    induction n with
    --> ⊢ ps eps (lit c) 0 * W ^ 0 = ↑(horner (fun k => ↑(litNat c k)) 0) * W ^ 5
    | zero => simp [ps, horner]
    | succ n ih =>
      --> ih : ps eps (lit c) n * W ^ n = ↑(horner (fun k => ↑(litNat c k)) n) * W ^ 5
      --> ⊢ ps eps (lit c) (n + 1) * W ^ (n + 1) = ↑(horner (fun k => ↑(litNat c k)) (n + 1)) * W ^ 5
      have a : W ^ n * eps ^ n = 1 := by rw [← mul_pow, hW, one_pow]
      have b : ∀ f n, horner f (n + 1) = horner f n <<< 8127 + f n := fun _ _ => rfl
      rw [ps, sum_range_succ, ← ps, b, Nat.shiftLeft_eq, Nat.cast_add, Nat.cast_mul, Nat.cast_pow, Nat.cast_ofNat, ← W_eq, ← (litNat c n).2,
        show lit c n = rawLit c n * W ^ 4 from rfl]
      --> ⊢ (ps eps (lit c) n + rawLit c n * W ^ 4 * eps ^ n) * W ^ (n + 1) = (↑(horner (fun k => ↑(litNat c k)) n) * W + rawLit c n) * W ^ 5
      linear_combination W * ih + rawLit c n * W ^ 5 * a
  have w := W0
  --> w : 0 < W
  rw [litInt, p2_eq, Nat.cast_mul, Nat.cast_pow, Nat.cast_ofNat, pow_sub₀ _ two_ne_zero h, pow_add, pow_mul, pow_mul, ← W_eq]
  --> ⊢ ps eps (lit c) n * 2 ^ P = ↑(horner (fun k => ↑(litNat c k)) n) * (2 ^ P * W ^ 5 * (W ^ n)⁻¹)
  field_simp; /-> ⊢ ps eps (lit c) n * W ^ n = ↑(horner (fun k => ↑(litNat c k)) n) * W ^ 5 -/ exact this

attribute [local irreducible] W eps stored scales hint guess lit K R S L NN m0 I0 m1 I1 m2 I2 TJ TK Numerics.skip litBits tolBits

def nv (i : ℕ) : ℝ := Vf gam Numerics.step (tor i) (kind i) (idx i)

lemma of_ite {p : Prop} [Decidable p] (h : (if p then 1 else 0 : ℕ) = 1) : p := by simpa using h
lemma has_eq {i t k n} (h : has i t k n = 1) : nv i = Vf gam Numerics.step t k n := by
  obtain ⟨rfl, rfl, rfl⟩ := of_ite h; /-> h : has i (tor i) (kind i) (idx i) = 1  ⊢ nv i = Vf gam Numerics.step (tor i) (kind i) ↑(idx i) -/ rfl

def Sized (i : ℕ) : Prop := |mid i| + rad i ≤ mag i ∧ ∑ k ∈ range R, |stored i k| ≤ scales i 2
lemma Sized.tl {i} (h : Sized i) (sh) : Tl eps (mid i) (fun k => W ^ sh * view i sh k) (siz i sh) := Tl.of h.2 hW W0.le sh
lemma Sized.prod {a b} (h : Sized a) (h' : Sized b) (sh p) :
    |mid a * mid b - ps eps (fun k => W ^ sh * kar (view a sh) (view b 0) k) p| ≤ 2 * siz a sh * siz b 0 * eps ^ p :=
  (h.tl sh).mul (by simpa using h'.tl 0) e0 e1 p

def Node (i : ℕ) : Prop := Sized i ∧ |nv i - mid i| ≤ rad i

lemma Node.view {a} (h : Node a) (sh p) : |nv a - ps eps (fun k => W ^ sh * view a sh k) p| ≤ viewErr a sh p :=
  (abs_sub_le _ _ _).trans ((add_le_add h.2 ((h.1.tl sh).tail e0 e1 p).1).trans_eq (add_comm _ _))

lemma Node.prod {a b} (h : Node a) (h' : Node b) (sh p) :
    |nv a * nv b - ps eps (fun k => W ^ sh * kar (Numerics.view a sh) (Numerics.view b 0) k) p| ≤ prodErr a sh b p := by
  refine (abs_sub_le _ _ _).trans ((add_le_add ?_ (h.1.prod h'.1 sh p)).trans_eq (add_comm _ _))
  --> ⊢ |nv a * nv b - mid a * mid b| ≤ mag a * rad b + mag b * rad a
  have a1 : |nv a| ≤ mag a := by linarith [h.1.1, h.2, abs_sub_abs_le_abs_sub (nv a) (mid a)]
  have b1 : |mid b| ≤ mag b := by linarith [h'.1.1, (abs_nonneg _).trans h'.2]
  rw [show nv a * nv b - mid a * mid b = nv a * (nv b - mid b) + mid b * (nv a - mid a) by ring]
  --> ⊢ |nv a * (nv b - mid b) + mid b * (nv a - mid a)| ≤ mag a * rad b + mag b * rad a
  exact norm_add_le_of_le (E := ℝ) (norm_mul_le_of_le a1 h'.2) (norm_mul_le_of_le b1 h.2)

lemma rule_eq {t k n a b c s} (h : rule t k n a b c s = 1) : Vf gam Numerics.step t k n = nv a * nv b + s * nv c := by
  rcases of_ite h with ⟨k1, rfl, rfl, ha, hb⟩ | ⟨k1, rfl, rfl, ha, hb, hc⟩ | ⟨k1, t1, ha, hb, hc⟩ | ⟨rfl, ha, hb⟩ | ⟨k1, rfl, rfl, ha, hb⟩
  --> k1 : k ≤ 1;  h : rule t k (idx a + idx b) a b c 0 = 1;  ha : has a t k (idx a) = 1
  --> hb : has b t k (idx b) = 1  ⊢ Vf gam Numerics.step t k ↑(idx a + idx b) = nv a * nv b + 0 * nv c
  · rw [has_eq ha, has_eq hb, Nat.cast_add, Vf_geom _ _ _ k1]; /-> ⊢ Vf gam Numerics.step t k ↑(idx a) * Vf gam Numerics.step t k ↑(idx b) = Vf gam Numerics.step t k ↑(idx a) * Vf gam Numerics.step t k ↑(idx b) + 0 * nv c -/ ring
  --> k1 : k = 2 ∨ k = 3;  h : rule t k (idx c + idx b + idx b) a b c (-1) = 1
  --> ha : has a t k (idx c + idx b) = 1;  hb : has b t 2 (idx b) = 1;  hc : has c t k (idx c) = 1
  --> ⊢ Vf gam Numerics.step t k ↑(idx c + idx b + idx b) = nv a * nv b + -1 * nv c
  · rw [has_eq ha, has_eq hb, has_eq hc, Nat.cast_add, Nat.cast_add, Vf_cheb _ _ _ k1]; /-> ⊢ Vf gam Numerics.step t k (↑(idx c) + ↑(idx b)) * Vf gam Numerics.step t 2 ↑(idx b) - Vf gam Numerics.step t k ↑(idx c) = Vf gam Numerics.step t k (↑(idx c) + ↑(idx b)) * Vf gam Numerics.step t 2 ↑(idx b) + -1 * Vf gam Numerics.step t k ↑(idx c) -/ ring
  --> k1 : k = 2 ∧ s = 1 ∨ k = 3 ∧ s = -1;  t1 : n = 0 ∨ t ≠ 2 ∧ t ≠ 4;  ha : has a t 0 n = 1
  --> hb : has b 0 0 0 = 1;  hc : has c t 1 n = 1
  · rw [has_eq ha, has_eq hb, has_eq hc]
    --> ⊢ Vf gam Numerics.step t k ↑n = Vf gam Numerics.step t 0 ↑n * Vf gam Numerics.step 0 0 ↑0 + s * Vf gam Numerics.step t 1 ↑n
    rcases k1 with ⟨rfl, rfl⟩ | ⟨rfl, rfl⟩ <;> rcases t1 with t1 | t1 <;> simp [Vf, Sf, t1, cosh_eq, sinh_eq] <;> ring
  --> h : rule t k n a b c 0 = 1;  ha : has a t 3 n = 1
  --> hb : k = 4 ∧ has b (t + 1) 3 n = 1 ∨ k = 5 ∧ has b (t + 1) 1 n = 1
  --> ⊢ Vf gam Numerics.step t k ↑n = nv a * nv b + 0 * nv c
  · rcases hb with ⟨rfl, hb⟩ | ⟨rfl, hb⟩ <;> simp [has_eq ha, has_eq hb, Vf]
  --> k1 : k ≤ 1;  h : rule t k 0 a b c 0 = 1;  ha : has a 0 0 0 = 1;  hb : has b 0 0 0 = 1
  --> ⊢ Vf gam Numerics.step t k ↑0 = nv a * nv b + 0 * nv c
  · interval_cases k <;> simp [has_eq ha, has_eq hb, Vf]

lemma gap_eq (i) : |ps eps (fun k => W ^ lag i 0 * kar (view (arg i 0) (lag i 0)) (view (arg i 1) 0) k) (cols i) +
    sg i * ps eps (fun k => W ^ lag i 2 * view (arg i 2) (lag i 2) k) (cols i) -
      ps eps (fun k => W ^ lag i 3 * view (arg i 3) (lag i 3) k) (cols i)| = gap i := by
  simp only [ps, mul_sum, ← mul_assoc (sg i) (_ * _), ← sum_add_distrib, ← sum_sub_distrib, ← add_mul, ← sub_mul]; /-> ⊢ |∑ x ∈ range (cols i), (W ^ lag i 0 * kar (view (arg i 0) (lag i 0)) (view (arg i 1) 0) x + sg i * (W ^ lag i 2 * view (arg i 2) (lag i 2) x) - W ^ lag i 3 * view (arg i 3) (lag i 3) x) * eps ^ x| = gap i -/ rfl

lemma scale_le {x r : ℝ} (h : |x| ≤ r) (c : ℝ) : -(|c| * r) ≤ c * x ∧ c * x ≤ |c| * r :=
  abs_le.1 (by rw [abs_mul]; /-> ⊢ |c| * |x| ≤ |c| * r -/ gcongr)

def Lits : Prop := ∀ i < 9, |Run.value gam Numerics.step i - (ps eps (lit i) R - 1048576)| ≤ 1 / 2 ^ litBits

theorem node (F : Facts) (hl : Lits) (i) : i < NN → Node i := by
  obtain ⟨-, sz, lab, ⟨R4, li⟩, ops, -⟩ := F
  --> sz : ∀ i < NN, |mid i| + rad i ≤ mag i ∧ ∑ k ∈ range R, |stored i k| ≤ scales i 2
  --> lab : has 0 0 0 0 = 1 ∧ has 1 0 0 1 = 1 ∧ has 2 1 0 1 = 1 ∧ has 3 3 0 1 = 1 ∧ has 4 5 0 1 = 1 ∧ has 5 2 2 1 = 1 ∧ has 6 2 3 1 = 1 ∧ has 7 4 2 1 = 1 ∧ has 8 4 3 1 = 1
  --> R4 : 4 < R
  --> li : ∀ i < 9, 1 / 2 ^ litBits ≤ rad i ∧ ∀ k < R, stored i k = lit i k - if k = 4 then 1048576 * W ^ 4 else 0
  induction i using Nat.strong_induction_on with | _ i ih =>
  --> ih : ∀ m < i, m < NN → Node m
  intro hi
  --> hi : i < NN
  have si : Sized i := sz i hi
  refine ⟨si, ?_⟩
  --> ⊢ |nv i - mid i| ≤ rad i
  have g := abs_le.1 (gap_eq i).le
  rcases ops i hi with i9 | ⟨b, c, ⟨z, a, r, le⟩ | ⟨a, z, s, k, hb, hz, le⟩⟩
  --> i9 : i < 9
  · refine le_trans (le_of_eq ?_) ((hl i i9).trans (li i i9).1)
    --> ⊢ |nv i - mid i| = |Run.value gam Numerics.step i - (ps eps (lit i) R - 1048576)|
    congr 2
    --> ⊢ nv i = Run.value gam Numerics.step i
    · obtain ⟨h0, h1, h2, h3, h4, h5, h6, h7, h8⟩ := lab
      --> h0 : has 0 0 0 0 = 1;  h1 : has 1 0 0 1 = 1;  h2 : has 2 1 0 1 = 1;  h3 : has 3 3 0 1 = 1
      --> h4 : has 4 5 0 1 = 1;  h5 : has 5 2 2 1 = 1;  h6 : has 6 2 3 1 = 1;  h7 : has 7 4 2 1 = 1
      --> h8 : has 8 4 3 1 = 1
      interval_cases i
      --> ih : ∀ m < 0, m < NN → Node m;  hi : 0 < NN;  si : Sized 0;  i9 : 0 < 9
      --> ⊢ nv 0 = Run.value gam Numerics.step 0
      exacts [has_eq h0, has_eq h1, has_eq h2, has_eq h3, has_eq h4, has_eq h5, has_eq h6, has_eq h7, has_eq h8]
    --> ⊢ mid i = ps eps (lit i) R - 1048576
    · rw [mid, sum_congr rfl fun k hk => by rw [(li i i9).2 k (mem_range.1 hk)]]
      --> ⊢ ∑ k ∈ range R, (lit i k - if k = 4 then 1048576 * W ^ 4 else 0) * eps ^ k = ps eps (lit i) R - 1048576
      simp [sub_mul, ps, R4, mul_assoc, ← mul_pow, hW]
  --> b : arg i 1 < i;  c : arg i 2 < i;  z : arg i 3 = i;  a : arg i 0 < i
  --> r : rule (tor i) (kind i) (idx i) (arg i 0) (arg i 1) (arg i 2) (sg i) = 1
  --> le : gap i + prodErr (arg i 0) (lag i 0) (arg i 1) (cols i) + |sg i| * viewErr (arg i 2) (lag i 2) (cols i) + siz i (lag i 3) * eps ^ cols i ≤ rad i
  · have p := abs_le.1 ((ih _ a (a.trans hi)).prod (ih _ b (b.trans hi)) (lag i 0) (cols i))
    --> p : -prodErr (arg i 0) (lag i 0) (arg i 1) (cols i) ≤ nv (arg i 0) * nv (arg i 1) - ps eps (fun k => W ^ lag i 0 * kar (view (arg i 0) (lag i 0)) (view (arg i 1) 0) k) (cols i) ∧ nv (arg i 0) * nv (arg i 1) - ps eps (fun k => W ^ lag i 0 * kar (view (arg i 0) (lag i 0)) (view (arg i 1) 0) k) (cols i) ≤ prodErr (arg i 0) (lag i 0) (arg i 1) (cols i)
    have v := scale_le ((ih _ c (c.trans hi)).view (lag i 2) (cols i)) (sg i)
    --> v : -(|sg i| * viewErr (arg i 2) (lag i 2) (cols i)) ≤ sg i * (nv (arg i 2) - ps eps (fun k => W ^ lag i 2 * view (arg i 2) (lag i 2) k) (cols i)) ∧ sg i * (nv (arg i 2) - ps eps (fun k => W ^ lag i 2 * view (arg i 2) (lag i 2) k) (cols i)) ≤ |sg i| * viewErr (arg i 2) (lag i 2) (cols i)
    have t := abs_le.1 ((si.tl (lag i 3)).tail e0 e1 (cols i)).1
    --> t : -(siz i (lag i 3) * eps ^ cols i) ≤ mid i - ps eps (fun k => W ^ lag i 3 * view i (lag i 3) k) (cols i) ∧ mid i - ps eps (fun k => W ^ lag i 3 * view i (lag i 3) k) (cols i) ≤ siz i (lag i 3) * eps ^ cols i
    rw [z] at g
    rw [nv, rule_eq r, abs_le]
    --> ⊢ -rad i ≤ nv (arg i 0) * nv (arg i 1) + sg i * nv (arg i 2) - mid i ∧ nv (arg i 0) * nv (arg i 1) + sg i * nv (arg i 2) - mid i ≤ rad i
    constructor <;> linarith only [g.1, g.2, p.1, p.2, v.1, v.2, t.1, t.2, le]
  --> b : arg i 1 < i;  c : arg i 2 < i;  a : arg i 0 = i;  z : arg i 3 < i;  s : sg i = 0;  k : kind i = 1
  --> hb : has (arg i 1) (tor i) 0 (idx i) = 1;  hz : has (arg i 3) 0 0 0 = 1
  --> le : gap i + 2 * siz i (lag i 0) * siz (arg i 1) 0 * eps ^ cols i + |mid i| * rad (arg i 1) + viewErr (arg i 3) (lag i 3) (cols i) ≤ rad i ∧ 1 + rad (arg i 1) ≤ mid (arg i 1)
  · have nb := ih _ b (b.trans hi)
    --> nb : Node (arg i 1)
    have p := abs_le.1 (si.prod nb.1 (lag i 0) (cols i))
    --> p : -(2 * siz i (lag i 0) * siz (arg i 1) 0 * eps ^ cols i) ≤ mid i * mid (arg i 1) - ps eps (fun k => W ^ lag i 0 * kar (view i (lag i 0)) (view (arg i 1) 0) k) (cols i) ∧ mid i * mid (arg i 1) - ps eps (fun k => W ^ lag i 0 * kar (view i (lag i 0)) (view (arg i 1) 0) k) (cols i) ≤ 2 * siz i (lag i 0) * siz (arg i 1) 0 * eps ^ cols i
    have v := abs_le.1 ((ih _ z (z.trans hi)).view (lag i 3) (cols i))
    --> v : -viewErr (arg i 3) (lag i 3) (cols i) ≤ nv (arg i 3) - ps eps (fun k => W ^ lag i 3 * view (arg i 3) (lag i 3) k) (cols i) ∧ nv (arg i 3) - ps eps (fun k => W ^ lag i 3 * view (arg i 3) (lag i 3) k) (cols i) ≤ viewErr (arg i 3) (lag i 3) (cols i)
    have t := scale_le nb.2 (mid i)
    --> t : -(|mid i| * rad (arg i 1)) ≤ mid i * (nv (arg i 1) - mid (arg i 1)) ∧ mid i * (nv (arg i 1) - mid (arg i 1)) ≤ |mid i| * rad (arg i 1)
    rw [a, s] at g
    have one : nv (arg i 3) = nv i * nv (arg i 1) := by rw [has_eq hb, has_eq hz, nv, k]; /-> ⊢ Vf gam Numerics.step 0 0 ↑0 = Vf gam Numerics.step (tor i) 1 ↑(idx i) * Vf gam Numerics.step (tor i) 0 ↑(idx i) -/ simp [Vf, ← exp_add]
    have big : 1 ≤ |nv (arg i 1)| := le_trans (by linarith only [le.2, (abs_le.1 nb.2).1]) (le_abs_self _)
    refine (le_mul_of_one_le_right (abs_nonneg _) big).trans ?_
    --> ⊢ |nv i - mid i| * |nv (arg i 1)| ≤ rad i
    rw [← abs_mul, abs_le]
    --> ⊢ -rad i ≤ (nv i - mid i) * nv (arg i 1) ∧ (nv i - mid i) * nv (arg i 1) ≤ rad i
    constructor <;> linarith only [g.1, g.2, p.1, p.2, v.1, v.2, t.1, t.2, le.1, one]

def num (n : ℕ) : ℝ := cf n 0 * nv (opd n 0) + cf n 1 * nv (opd n 1) + cf n 2 * (nv (opd n 2) * nv (opd n 3))
def den (n e : ℕ) : ℝ := cf n (2 * e + 4) * nv (opd n (2 * e + 4)) + cf n (2 * e + 5) * nv (opd n (2 * e + 5))
def val (n : ℕ) : ℝ := wt n 0 * (num n / den n 0) + wt n 1 * (num n / den n 0 / den n 1)

lemma val_eq {n} (h : wired n (ty n) (ia n) (ib n) = 1) : val n = item gam Numerics.step n1 (ty n) (ia n) (ib n) := by
  simp only [val, num, den, wt, cf, Nat.reduceMul, Nat.reduceAdd]
  generalize ty n = t, ia n = a, ib n = b at *
  --> t a b : ℕ;  h : wired n t a b = 1  ⊢ (long)
  rcases of_ite h with ⟨t3, h0, h1, h2, h3, h4, h5, h6, h7⟩ | ⟨rfl, h2, h3, h4, h5⟩
  --> t3 : t < 3;  h0 : has (opd n 0) (2 * t) (if t = 0 then 4 else 5) a = 1
  --> h1 : has (opd n 1) (2 * t) 4 b = 1;  h2 : has (opd n 2) (2 * t) 3 a = 1
  --> h3 : has (opd n 3) (2 * t + 1) 2 b = 1;  h4 : has (opd n 4) (2 * t) 2 a = 1
  --> h5 : has (opd n 5) (2 * t) 2 b = 1;  h6 : has (opd n 6) (2 * t + 1) 2 a = 1
  --> h7 : has (opd n 7) (2 * t + 1) 2 b = 1  ⊢ (long)
  · rw [has_eq h0, has_eq h1, has_eq h2, has_eq h3, has_eq h4, has_eq h5, has_eq h6, has_eq h7]
    interval_cases t <;> simp [item, weight, coef, ← sub_eq_add_neg, neg_add_eq_sub]
  --> h : wired n 3 a b = 1;  h2 : has (opd n 2) 0 1 (a * (4 * n1 + 1)) = 1
  --> h3 : has (opd n 3) 1 1 (b * (4 * n1 - 1)) = 1;  h4 : has (opd n 4) 0 1 (2 * a) = 1
  --> h5 : has (opd n 5) 1 0 (2 * b) = 1  ⊢ (long)
  · rw [has_eq h2, has_eq h3, has_eq h4, has_eq h5]
    simp only [item, weight, cj, dk]
    generalize (if a = 0 then 1 else 2 * (-1) ^ a : ℝ) * (if b = 0 then 1 else 2) = c
    --> c : ℝ  ⊢ (long)
    simp [coef, neg_add_eq_sub]

def Ready (n : ℕ) : Prop := (∀ j < 8, Node (opd n j)) ∧ 0 < ylow n 0 ∧ 0 < ylow n 1

lemma close {it : ℕ → ℕ} {Z X Y A D q} (h : DInv eps Z X Y K A D q) (rd : ∀ l < L, Ready (it l)) (dg res : ℕ → ℕ → ℝ) (err : ℕ → ℝ) (s)
    (hY : Y = fun l e k => if k < K - Z l e + 2 then ydig (it l) e k else 0)
    (hd : dg = fun l k => if k < K - Z l 0 ∧ cf (it l) 2 ≠ 0 then vw (it l) 2 k * view (opd (it l) 3) 0 k else 0)
    (hX : X = fun l e k => let n := it l; if e = 0 ∧ k < K - Z l 0 then W ^ (Z l 0 + 1) * (cw n 0 * vw n 0 k + cw n 1 * vw n 1 k +
      if cf n 2 = 0 then 0 else cw n 2 * (∑ j ∈ range (k + 1), dg l j -
        ∑ j ∈ range ((k + 1) / 2), (vw n 2 j - vw n 2 (k - j)) * (view (opd n 3) 0 j - view (opd n 3) 0 (k - j)))) else 0)
    (hr : res = fun l e => (|A l e| + (∑ i ∈ range K, |q i l e|) * ysiz (it l) e * eps) * eps ^ K +
      |∑ i ∈ range K, q i l e * eps ^ i| * yrad (it l) e)
    (he : err = fun l => (res l 0 + xerr (it l) (K - Z l 0)) / ylow (it l) 0) :
    |∑ l ∈ range L, val (it l) - ps eps (hint s) K| ≤
      |∑ k ∈ range K, (∑ l ∈ range L, (wt (it l) 0 * q k l 0 + wt (it l) 1 * q k l 1) - hint s k) * eps ^ k| +
        ∑ l ∈ range L, (|wt (it l) 0| * err l + |wt (it l) 1| * ((res l 1 + err l) / ylow (it l) 1)) := by
  refine (abs_sub_le _ (∑ l ∈ range L, (wt (it l) 0 * ps eps (q · l 0) K + wt (it l) 1 * ps eps (q · l 1) K)) _).trans ?_
  --> ⊢ |∑ l ∈ range L, val (it l) - ∑ l ∈ range L, (wt (it l) 0 * ps eps (fun x => q x l 0) K + wt (it l) 1 * ps eps (fun x => q x l 1) K)| + |∑ l ∈ range L, (wt (it l) 0 * ps eps (fun x => q x l 0) K + wt (it l) 1 * ps eps (fun x => q x l 1) K) - ps eps (hint s) K| ≤ …
  rw [add_comm]
  --> ⊢ … + |∑ l ∈ range L, val (it l) - ∑ l ∈ range L, (wt (it l) 0 * ps eps (fun x => q x l 0) K + wt (it l) 1 * ps eps (fun x => q x l 1) K)| ≤ …
  refine add_le_add (le_of_eq (congrArg _ ?_)) ?_
  --> ⊢ ∑ l ∈ range L, (wt (it l) 0 * ps eps (fun x => q x l 0) K + wt (it l) 1 * ps eps (fun x => q x l 1) K) - ps eps (hint s) K = ∑ k ∈ range K, (∑ l ∈ range L, (wt (it l) 0 * q k l 0 + wt (it l) 1 * q k l 1) - hint s k) * eps ^ k
  · simp only [ps, sub_mul, sum_sub_distrib, sum_mul, mul_sum, ← sum_add_distrib, add_mul, mul_assoc]; /-> ⊢ ∑ x ∈ range L, ∑ x_1 ∈ range K, (wt (it x) 0 * (q x_1 x 0 * eps ^ x_1) + wt (it x) 1 * (q x_1 x 1 * eps ^ x_1)) - ∑ k ∈ range K, hint s k * eps ^ k = ∑ x ∈ range K, ∑ x_1 ∈ range L, (wt (it x_1) 0 * (q x x_1 0 * eps ^ x) + wt (it x_1) 1 * (q x x_1 1 * eps ^ x)) - ∑ x ∈ range K, hint s x * eps ^ x -/ rw [sum_comm]
  --> ⊢ |∑ l ∈ range L, val (it l) - ∑ l ∈ range L, (wt (it l) 0 * ps eps (fun x => q x l 0) K + wt (it l) 1 * ps eps (fun x => q x l 1) K)| ≤ ∑ l ∈ range L, (|wt (it l) 0| * err l + |wt (it l) 1| * ((res l 1 + err l) / ylow (it l) 1))
  rw [← sum_sub_distrib]
  --> ⊢ |∑ x ∈ range L, (val (it x) - (wt (it x) 0 * ps eps (fun x_1 => q x_1 x 0) K + wt (it x) 1 * ps eps (fun x_1 => q x_1 x 1) K))| ≤ …
  refine (abs_sum_le_sum_abs _ _).trans (sum_le_sum fun l hl => ?_)
  --> l : ℕ;  hl : l ∈ range L
  --> ⊢ |val (it l) - (wt (it l) 0 * ps eps (fun x => q x l 0) K + wt (it l) 1 * ps eps (fun x => q x l 1) K)| ≤ |wt (it l) 0| * err l + …
  obtain ⟨nd, y0, y1⟩ := rd l (mem_range.1 hl)
  --> nd : ∀ j < 8, Node (opd (it l) j);  y0 : 0 < ylow (it l) 0;  y1 : 0 < ylow (it l) 1
  have dv : ∀ e < 2, 0 < ylow (it l) e → ∀ x rx, |x - (eps ^ (Z l e + 1) * ps eps (X l e) (K - Z l e) + e * ps eps (q · l 0) K)| ≤ rx →
      |x / den (it l) e - ps eps (q · l e) K| ≤ (res l e + rx) / ylow (it l) e := fun e e2 lo x rx hx => by
    --> e : ℕ;  e2 : e < 2;  lo : 0 < ylow (it l) e;  x rx : ℝ
    --> hx : |x - (eps ^ (Z l e + 1) * ps eps (X l e) (K - Z l e) + ↑e * ps eps (fun x => q x l 0) K)| ≤ rx
    --> ⊢ |x / den (it l) e - ps eps (fun x => q x l e) K| ≤ (res l e + rx) / ylow (it l) e
    have a := nd (2 * e + 4) (by omega)
    --> a : Node (opd (it l) (2 * e + 4))
    have b := nd (2 * e + 5) (by omega)
    --> b : Node (opd (it l) (2 * e + 5))
    rw [hr]
    --> ⊢ … ≤ ((fun l e => (|A l e| + (∑ i ∈ range K, |q i l e|) * ysiz (it l) e * eps) * eps ^ K + |∑ i ∈ range K, q i l e * eps ^ i| * yrad (it l) e) l e + rx) / ylow (it l) e
    refine h.quot e0 e1 l e ((a.1.tl (shf (it l) (2 * e + 4))).lin (b.1.tl (shf (it l) (2 * e + 5))) (cf (it l) (2 * e + 4)) (cf (it l) (2 * e + 5)))
      (fun j hj => by simp only [hY, hj, if_true, ydig, cw, vw, mul_assoc]) ?_ lo hx
    --> ⊢ |den (it l) e - (cf (it l) (2 * e + 4) * mid (opd (it l) (2 * e + 4)) + cf (it l) (2 * e + 5) * mid (opd (it l) (2 * e + 5)))| ≤ yrad (it l) e
    have a := scale_le a.2 (cf (it l) (2 * e + 4))
    --> a : -(|cf (it l) (2 * e + 4)| * rad (opd (it l) (2 * e + 4))) ≤ cf (it l) (2 * e + 4) * (nv (opd (it l) (2 * e + 4)) - mid (opd (it l) (2 * e + 4))) ∧ cf (it l) (2 * e + 4) * (nv (opd (it l) (2 * e + 4)) - mid (opd (it l) (2 * e + 4))) ≤ |cf (it l) (2 * e + 4)| * rad (opd (it l) (2 * e + 4))
    have b := scale_le b.2 (cf (it l) (2 * e + 5))
    --> b : -(|cf (it l) (2 * e + 5)| * rad (opd (it l) (2 * e + 5))) ≤ cf (it l) (2 * e + 5) * (nv (opd (it l) (2 * e + 5)) - mid (opd (it l) (2 * e + 5))) ∧ cf (it l) (2 * e + 5) * (nv (opd (it l) (2 * e + 5)) - mid (opd (it l) (2 * e + 5))) ≤ |cf (it l) (2 * e + 5)| * rad (opd (it l) (2 * e + 5))
    rw [den, yrad, abs_le]; constructor <;> linarith only [a.1, a.2, b.1, b.2]
  have first : |num (it l) / den (it l) 0 - ps eps (q · l 0) K| ≤ err l := by
    rw [he]
    --> ⊢ … ≤ (fun l => (res l 0 + xerr (it l) (K - Z l 0)) / ylow (it l) 0) l
    refine dv 0 (by omega) y0 _ _ ?_
    --> ⊢ |num (it l) - (eps ^ (Z l 0 + 1) * ps eps (X l 0) (K - Z l 0) + ↑0 * ps eps (fun x => q x l 0) K)| ≤ xerr (it l) (K - Z l 0)
    generalize hn : it l = n at nd
    --> n : ℕ;  hn : it l = n;  nd : ∀ j < 8, Node (opd n j)  ⊢ |num n - …| ≤ xerr n (K - Z l 0)
    have a := scale_le ((nd 0 (by omega)).view (shf n 0) (K - Z l 0)) (cf n 0)
    --> a : -(|cf n 0| * viewErr (opd n 0) (shf n 0) (K - Z l 0)) ≤ cf n 0 * (nv (opd n 0) - ps eps (fun k => W ^ shf n 0 * view (opd n 0) (shf n 0) k) (K - Z l 0)) ∧ cf n 0 * (nv (opd n 0) - ps eps (fun k => W ^ shf n 0 * view (opd n 0) (shf n 0) k) (K - Z l 0)) ≤ |cf n 0| * viewErr (opd n 0) (shf n 0) (K - Z l 0)
    have b := scale_le ((nd 1 (by omega)).view (shf n 1) (K - Z l 0)) (cf n 1)
    --> b : -(|cf n 1| * viewErr (opd n 1) (shf n 1) (K - Z l 0)) ≤ cf n 1 * (nv (opd n 1) - ps eps (fun k => W ^ shf n 1 * view (opd n 1) (shf n 1) k) (K - Z l 0)) ∧ cf n 1 * (nv (opd n 1) - ps eps (fun k => W ^ shf n 1 * view (opd n 1) (shf n 1) k) (K - Z l 0)) ≤ |cf n 1| * viewErr (opd n 1) (shf n 1) (K - Z l 0)
    have c := scale_le ((nd 2 (by omega)).prod (nd 3 (by omega)) (shf n 2) (K - Z l 0)) (cf n 2)
    --> c : -(|cf n 2| * prodErr (opd n 2) (shf n 2) (opd n 3) (K - Z l 0)) ≤ cf n 2 * (nv (opd n 2) * nv (opd n 3) - ps eps (fun k => W ^ shf n 2 * kar (view (opd n 2) (shf n 2)) (view (opd n 3) 0) k) (K - Z l 0)) ∧ cf n 2 * (nv (opd n 2) * nv (opd n 3) - ps eps (fun k => W ^ shf n 2 * kar (view (opd n 2) (shf n 2)) (view (opd n 3) 0) k) (K - Z l 0)) ≤ |cf n 2| * prodErr (opd n 2) (shf n 2) (opd n 3) (K - Z l 0)
    have : eps ^ (Z l 0 + 1) * ps eps (X l 0) (K - Z l 0) =
        cf n 0 * ps eps (fun k => W ^ shf n 0 * view (opd n 0) (shf n 0) k) (K - Z l 0) +
        cf n 1 * ps eps (fun k => W ^ shf n 1 * view (opd n 1) (shf n 1) k) (K - Z l 0) +
        cf n 2 * ps eps (fun k => W ^ shf n 2 * kar (view (opd n 2) (shf n 2)) (view (opd n 3) 0) k) (K - Z l 0) := by
      simp only [ps, mul_sum, ← sum_add_distrib]
      --> ⊢ ∑ i ∈ range (K - Z l 0), eps ^ (Z l 0 + 1) * (X l 0 i * eps ^ i) = ∑ x ∈ range (K - Z l 0), (cf n 0 * (W ^ shf n 0 * view (opd n 0) (shf n 0) x * eps ^ x) + cf n 1 * (W ^ shf n 1 * view (opd n 1) (shf n 1) x * eps ^ x) + cf n 2 * (W ^ shf n 2 * kar (view (opd n 2) (shf n 2)) (view (opd n 3) 0) x * eps ^ x))
      refine sum_congr rfl fun k hk => ?_
      --> k : ℕ;  hk : k ∈ range (K - Z l 0)
      --> ⊢ eps ^ (Z l 0 + 1) * (X l 0 k * eps ^ k) = cf n 0 * (W ^ shf n 0 * view (opd n 0) (shf n 0) k * eps ^ k) + cf n 1 * (W ^ shf n 1 * view (opd n 1) (shf n 1) k * eps ^ k) + cf n 2 * (W ^ shf n 2 * kar (view (opd n 2) (shf n 2)) (view (opd n 3) 0) k * eps ^ k)
      rw [mem_range] at hk
      --> hk : k < K - Z l 0
      simp only [hX, hk, and_self, if_true, hn]
      --> ⊢ eps ^ (Z l 0 + 1) * (W ^ (Z l 0 + 1) * (cw n 0 * vw n 0 k + cw n 1 * vw n 1 k + if cf n 2 = 0 then 0 else cw n 2 * (∑ j ∈ range (k + 1), dg l j - ∑ x ∈ range ((k + 1) / 2), (vw n 2 x - vw n 2 (k - x)) * (view (opd n 3) 0 x - view (opd n 3) 0 (k - x)))) * eps ^ k) = …
      rw [← mul_assoc, ← mul_assoc, ← mul_pow, mul_comm eps, hW, one_pow]
      --> ⊢ 1 * … * eps ^ k = …
      split_ifs with z
      --> z : cf n 2 = 0  ⊢ 1 * (… + 0) * eps ^ k = …
      · simp only [z, cw, vw]; /-> ⊢ 1 * (cf n 0 * W ^ shf n 0 * view (opd n 0) (shf n 0) k + cf n 1 * W ^ shf n 1 * view (opd n 1) (shf n 1) k + 0) * eps ^ k = … + 0 * … -/ ring
      --> z : ¬cf n 2 = 0  ⊢ 1 * (… + …) * eps ^ k = …
      rw [sum_congr rfl (g := fun j => vw n 2 j * view (opd n 3) 0 j) fun j hj => by
        --> j : ℕ;  hj : j ∈ range (k + 1)  ⊢ dg l j = vw n 2 j * view (opd n 3) 0 j
        rw [mem_range] at hj; simp only [hd, hn]; /-> hj : j < k + 1  ⊢ (if j < K - Z l 0 ∧ cf n 2 ≠ 0 then vw n 2 j * view (opd n 3) 0 j else 0) = vw n 2 j * view (opd n 3) 0 j -/ exact if_pos ⟨by omega, z⟩]
      --> ⊢ 1 * (… + cw n 2 * (∑ j ∈ range (k + 1), vw n 2 j * view (opd n 3) 0 j - …)) * eps ^ k = …
      simp only [cw, vw, kar]; ring
    rw [this, num, xerr, Nat.cast_zero, abs_le]; constructor <;> linarith only [a.1, a.2, b.1, b.2, c.1, c.2]
  have a := scale_le first (wt (it l) 0)
  --> a : -(|wt (it l) 0| * err l) ≤ wt (it l) 0 * (num (it l) / den (it l) 0 - ps eps (fun x => q x l 0) K) ∧ wt (it l) 0 * (num (it l) / den (it l) 0 - ps eps (fun x => q x l 0) K) ≤ |wt (it l) 0| * err l
  have b := scale_le (dv 1 (by omega) y1 (num (it l) / den (it l) 0) (err l) (by
    --> ⊢ |num (it l) / den (it l) 0 - (eps ^ (Z l 1 + 1) * ps eps (X l 1) (K - Z l 1) + ↑1 * ps eps (fun x => q x l 0) K)| ≤ err l
    rwa [show ps eps (X l 1) _ = 0 by simp [ps, hX], mul_zero, zero_add, Nat.cast_one, one_mul])) (wt (it l) 1)
  --> b : -(|wt (it l) 1| * ((res l 1 + err l) / ylow (it l) 1)) ≤ wt (it l) 1 * (num (it l) / den (it l) 0 / den (it l) 1 - ps eps (fun x => q x l 1) K) ∧ wt (it l) 1 * (num (it l) / den (it l) 0 / den (it l) 1 - ps eps (fun x => q x l 1) K) ≤ |wt (it l) 1| * ((res l 1 + err l) / ylow (it l) 1)
  rw [val, abs_le]; constructor <;> linarith only [a.1, a.2, b.1, b.2]

def Segments : Prop := ∀ s, (∀ l < L, Ready (l * S + s)) → |∑ l ∈ range L, val (l * S + s) - ps eps (hint s) K| ≤ Numerics.segment s

theorem total (F : Facts) (hl : Lits) (sg : Segments) (hγ : gam ∈ Set.Ioo 0 π) :
    |(∫ w, yy gam w) / (2 * Numerics.step) - 2 / Numerics.step * poleA gam Numerics.step Numerics.skip - (2 * n1 - ps eps (lit 9) K)| ≤
      1 / 2 ^ tolBits := by
  have nd := node F hl
  --> nd : ∀ i < NN, Node i
  obtain ⟨⟨cnt, N0, J0, K0⟩, -, -, -, -, wi, lo, H, ⟨-, h0⟩, tot, -⟩ := F
  --> cnt : NI + 1 = n3 + TJ * TK;  N0 : 0 < n1;  J0 : 0 < TJ;  K0 : 0 < TK
  --> wi : ∀ n < NI, wired n (ty n) (ia n) (ib n) = 1 ∧ ∀ j < 8, opd n j < NN
  --> lo : ∀ n < NI, 0 < ylow n 0 ∧ 0 < ylow n 1
  --> H : 1 < top ∧ ↑NA < top ∧ top < ↑NA + 1 ∧ (↑NB - 1 / 2) * π / gam < top ∧ top < (↑NB + 1 / 2) * π / gam ∧ 0 < |sin (π * top)| ∧ 0 < |cos (gam * top)| ∧ ∀ n < NA, 0 < |cos (gam * (↑n + 1))|
  --> h0 : 1 / 2 ^ 30 ≤ Numerics.step
  --> tot : ∀ j < 8, topError / (2 * Numerics.step) + tailError + ∑ s ∈ range S, Numerics.segment s + |∑ k ∈ range K, (∑ s ∈ range S, hint s k + lit 9 k) * eps ^ k| ≤ 1 / 2 ^ tolBits
  have h0 : 0 < Numerics.step := lt_of_lt_of_le (by positivity) h0
  obtain ⟨T, hT⟩ := Nat.exists_eq_add_one.2 (Nat.mul_pos J0 K0)
  --> T : ℕ;  hT : TJ * TK = T + 1
  have r := abs_le.1 (regroup hγ h0 (A := Numerics.skip) (m0 := m0) (I0 := I0) (m1 := m1) (I1 := I1) (m2 := m2) (I2 := I2) H N0 J0 K0 hT)
  have a := abs_le.1 ((abs_sum_le_sum_abs _ _).trans (sum_le_sum fun s (hs : s ∈ range S) => sg s fun l hl =>
    have : l * S + s < NI := by rw [NI]; /-> ⊢ l * S + s < L * S -/ nlinarith only [hl, mem_range.1 hs]
    ⟨fun j hj => nd _ ((wi _ this).2 j hj), lo _ this⟩))
  --> a : -∑ i ∈ range S, Numerics.segment i ≤ ∑ i ∈ range S, (∑ l ∈ range L, val (l * S + i) - ps eps (hint i) K) ∧ ∑ i ∈ range S, (∑ l ∈ range L, val (l * S + i) - ps eps (hint i) K) ≤ ∑ i ∈ range S, Numerics.segment i
  rw [sum_sub_distrib, sum_comm, ← sum_grid L S fun l s => val (l * S + s), ← NI,
    sum_congr rfl fun n hn => (congrArg val (Nat.div_add_mod' n S)).trans (val_eq (wi n (mem_range.1 hn)).1),
    show NI = n3 + T by omega, sum_range_add] at a
  have s3 : ∀ f : ℕ → ℝ, ∑ n ∈ range n3, f n = ∑ t ∈ range (I0 * m0), f t + ∑ t ∈ range (I1 * m1), f (n1 + t) + ∑ t ∈ range (I2 * m2), f (n2 + t) :=
    fun f => by rw [n3, sum_range_add, n2, sum_range_add, n1]
  have d1 : n1 = I0 * m0 := rfl
  have d2 : n2 = n1 + I1 * m1 := rfl
  have d3 : n3 = n2 + I2 * m2 := rfl
  have cg : ∀ {N} (g : ℕ → ℕ) (t : ℕ) (a b : ℕ → ℕ), (∀ n < N, ty (g n) = t ∧ ia (g n) = a n ∧ ib (g n) = b n) →
      ∑ n ∈ range N, item gam Numerics.step n1 (ty (g n)) (ia (g n)) (ib (g n)) = ∑ n ∈ range N, item gam Numerics.step (I0 * m0) t (a n) (b n) :=
    fun g t a b h => sum_congr rfl fun n hn => by obtain ⟨x, y, z⟩ := h n (mem_range.1 hn); /-> g : ℕ → ℕ;  t : ℕ;  a b : ℕ → ℕ;  h : ∀ n < N✝, ty (g n) = t ∧ ia (g n) = a n ∧ ib (g n) = b n;  n : ℕ;  hn : n ∈ range N✝;  x : ty (g n) = t;  y : ia (g n) = a n;  z : ib (g n) = b n  ⊢ item gam Numerics.step n1 (ty (g n)) (ia (g n)) (ib (g n)) = item gam Numerics.step (I0 * m0) t (a n) (b n) -/ rw [x, y, z, d1]
  rw [s3, cg (fun t => t) 0 (fun t => 2 * m0 * (2 * (t / m0) + 1)) (fun t => 2 * (t % m0) + 1) fun t h => by simp [ty, ia, ib, d1, h],
    cg (n1 + ·) 1 (fun t => 2 * m1 * (2 * (t / m1) + 1) + 2 * Numerics.skip + 1) (fun t => 2 * (t % m1) + 1) fun t h => by simp [ty, ia, ib, d2, h],
    cg (n2 + ·) 2 (fun t => 2 * m2 * (2 * (t / m2) + 1)) (fun t => 2 * (t % m2) + 1) fun t h => by
      --> t : ℕ;  h : t < I2 * m2
      --> ⊢ ty (n2 + t) = 2 ∧ ia (n2 + t) = 2 * m2 * (2 * (t / m2) + 1) ∧ ib (n2 + t) = 2 * (t % m2) + 1
      simp [ty, ia, ib, d3, h, show ¬n2 + t < n1 by omega],
    cg (n3 + ·) 3 (fun t => (t + 1) / TK) (fun t => (t + 1) % TK) fun t h => by
      --> t : ℕ;  h : t < T  ⊢ ty (n3 + t) = 3 ∧ ia (n3 + t) = (t + 1) / TK ∧ ib (n3 + t) = (t + 1) % TK
      simp [ty, ia, ib, show ¬n3 + t < n1 by omega, show ¬n3 + t < n2 by omega]] at a
  have t := tot 0 (by omega)
  --> t : topError / (2 * Numerics.step) + tailError + ∑ s ∈ range S, Numerics.segment s + |∑ k ∈ range K, (∑ s ∈ range S, hint s k + lit 9 k) * eps ^ k| ≤ 1 / 2 ^ tolBits
  have b := abs_le.1 (le_of_eq (congrArg abs (show ∑ s ∈ range S, ps eps (hint s) K + ps eps (lit 9) K =
    ∑ k ∈ range K, (∑ s ∈ range S, hint s k + lit 9 k) * eps ^ k by simp only [ps, add_mul, sum_add_distrib, sum_mul]; /-> ⊢ ∑ s ∈ range S, ∑ k ∈ range K, hint s k * eps ^ k + ∑ k ∈ range K, lit 9 k * eps ^ k = ∑ x ∈ range K, ∑ i ∈ range S, hint i x * eps ^ x + ∑ k ∈ range K, lit 9 k * eps ^ k -/ rw [sum_comm])))
  --> b : -|∑ k ∈ range K, (∑ s ∈ range S, hint s k + lit 9 k) * eps ^ k| ≤ ∑ s ∈ range S, ps eps (hint s) K + ps eps (lit 9) K ∧ ∑ s ∈ range S, ps eps (hint s) K + ps eps (lit 9) K ≤ |∑ k ∈ range K, (∑ s ∈ range S, hint s k + lit 9 k) * eps ^ k|
  rw [show topError = topErr gam Numerics.step top from rfl, show tailError = tailErr gam Numerics.step (I0 * m0) TJ TK from rfl] at t
  --> t : topErr gam Numerics.step top / (2 * Numerics.step) + tailErr gam Numerics.step (I0 * m0) TJ TK + ∑ s ∈ range S, Numerics.segment s + … ≤ 1 / 2 ^ tolBits
  rw [abs_le, d1]
  --> ⊢ -(1 / 2 ^ tolBits) ≤ … - (2 * ↑(I0 * m0) - ps eps (lit 9) K) ∧ (∫ (w : ℝ), yy gam w) / (2 * Numerics.step) - 2 / Numerics.step * poleA gam Numerics.step skip - (2 * ↑(I0 * m0) - ps eps (lit 9) K) ≤ 1 / 2 ^ tolBits
  generalize (1 / 2 ^ tolBits : ℝ) = tol at t
  --> tol : ℝ
  --> t : topErr gam Numerics.step top / (2 * Numerics.step) + tailErr gam Numerics.step (I0 * m0) TJ TK + ∑ s ∈ range S, Numerics.segment s + |∑ k ∈ range K, (∑ s ∈ range S, hint s k + lit 9 k) * eps ^ k| ≤ tol
  --> ⊢ -tol ≤ … ∧ … ≤ tol
  constructor <;> linarith only [a.1, a.2, b.1, b.2, r.1, r.2, t]

def okLit (C : Run) (i : ℕ) : Bool := Nat.ble (8127 * R) (C.P + 8127 * 5) && Nat.ble litBits C.P &&
  (C.const i).near (litInt C.P i R - 1048576 * p2 C.P) (p2 (C.P - litBits))

def result (C : Run) (m : ℤ) : Bl :=
  C.energy (ball (litInt C.P 6 R - 1048576 * p2 C.P) (p2 (C.P - litBits))) (ball m (Numerics.skip * 2 ^ 60))
    (ball (2 * n1 * p2 C.P - litInt C.P 9 K) (p2 (C.P - tolBits)))

lemma has_bits {P b : ℕ} {m : ℤ} {x y : ℝ} (h : b ≤ P) (e : m = y * 2 ^ P) : (ball m (p2 (P - b))).Has P x ↔ |x - y| ≤ 1 / 2 ^ b := by
  rw [ball, has_iff, e, ← sub_mul, abs_mul, p2_eq, Nat.cast_pow, pow_sub₀ _ (by simp) h, mul_comm]; /-> ⊢ true = true → |2 ^ P| * |x - y| ≤ ↑2 ^ P * (↑2 ^ b)⁻¹ ↔ |x - y| ≤ 1 / 2 ^ b -/ simp

structure Setup (C : Run) : Prop where
  gam : gam = π / 2 - arcsin anisotropy
  delta : anisotropy = C.a / C.b
  step : Numerics.step = π / (C.s * log 2)
  ok : (Nat.ble 1 C.b && Nat.ble 1 C.s && Nat.ble (8127 * K) (C.P + 8127 * 5) && Nat.ble tolBits C.P) = true

lemma Setup.basic {C} (h : Setup C) (F : Facts) : Numerics.gam ∈ Set.Ioo 0 π ∧ cos Numerics.gam = anisotropy ∧ 1 / 2 ^ 30 ≤ sin Numerics.gam ∧
    C.a = C.b * cos Numerics.gam ∧ C.b * sin Numerics.gam ≠ 0 ∧ 0 < C.s := by
  have s := F.2.2.2.2.2.2.2.2.1.1
  --> s : 1 / 2 ^ 30 ≤ sin Numerics.gam
  have s0 : 0 < sin Numerics.gam := lt_of_lt_of_le (by positivity) s
  have e : Numerics.gam = arccos anisotropy := h.gam
  have a : 0 < arccos anisotropy := (arccos_nonneg _).lt_of_ne' fun z => by simp [e, z] at s0
  have b : arccos anisotropy < π := (arccos_le_pi _).lt_of_ne fun z => by simp [e, z] at s0
  have c := cos_arccos (arccos_lt_pi.1 b).le (arccos_pos.1 a).le
  --> c : cos (arccos anisotropy) = anisotropy
  have o := h.ok
  --> o : (Nat.ble 1 C.b && Nat.ble 1 C.s && (8127 * K).ble (C.P + 8127 * 5) && tolBits.ble C.P) = true
  simp only [Bool.and_eq_true, Nat.ble_eq] at o
  --> o : ((1 ≤ C.b ∧ 1 ≤ C.s) ∧ 8127 * K ≤ C.P + 8127 * 5) ∧ tolBits ≤ C.P
  have b0 : 0 < C.b := o.1.1.1
  rw [← e] at a b c
  --> a : 0 < Numerics.gam;  b : Numerics.gam < π;  c : cos Numerics.gam = anisotropy
  exact ⟨⟨a, b⟩, c, s, by rw [c, h.delta]; field_simp, by positivity, o.1.1.2⟩

theorem final {C : Run} (h : Setup C) (sg : Segments) (o1 : C.okPi = true) (o2 : C.okGam = true) (o3 : C.okLog = true)
    (o4 : ∀ i < 9, okLit C i = true) {m} (F : Facts) (hp : C.Poles gam Numerics.skip m) {lo hi d : ℕ} (o : (result C m).between C.P lo hi d = true) :
    Claim (-OfScientific.ofScientific lo true d) ∧ ¬Claim (-OfScientific.ofScientific hi true d) := by
  obtain ⟨hγ, c, s, -, b0, s0⟩ := h.basic F
  --> hγ : gam ∈ Set.Ioo 0 π;  c : cos gam = anisotropy;  s : 1 / 2 ^ 30 ≤ sin gam;  b0 : ↑C.b * sin gam ≠ 0
  --> s0 : 0 < C.s
  have v := Run.valid hγ (c.trans h.delta) s o1 o2 o3
  --> v : C.Valid gam
  have o5 := h.ok
  --> o5 : (Nat.ble 1 C.b && Nat.ble 1 C.s && (8127 * K).ble (C.P + 8127 * 5) && tolBits.ble C.P) = true
  simp only [okLit, Bool.and_eq_true, Nat.ble_eq] at o4 o5
  --> o4 : ∀ i < 9, (8127 * R ≤ C.P + 8127 * 5 ∧ litBits ≤ C.P) ∧ (C.const i).near (↑(litInt C.P i R) - 1048576 * ↑(p2 C.P)) (p2 (C.P - litBits)) = true
  --> o5 : ((1 ≤ C.b ∧ 1 ≤ C.s) ∧ 8127 * K ≤ C.P + 8127 * 5) ∧ tolBits ≤ C.P
  have li := fun i hi => (v.const hi).near (o4 i hi).2
  --> li : ∀ i < 9, Bl.Has C.P (ball (↑(litInt C.P i R) - 1048576 * ↑(p2 C.P)) (p2 (C.P - litBits))) (Run.value gam (π / (↑C.s * log 2)) i)
  have t := total F (fun i hi => by
    --> o : Bl.between C.P (result C m) lo hi✝ d = true;  i : ℕ;  hi : i < 9
    --> ⊢ |Run.value gam Numerics.step i - (ps eps (lit i) R - 1048576)| ≤ 1 / 2 ^ litBits
    rw [h.step]
    --> ⊢ |Run.value gam (π / (↑C.s * log 2)) i - (ps eps (lit i) R - 1048576)| ≤ 1 / 2 ^ litBits
    exact (has_bits (o4 i hi).1.2 (by push_cast [p2_eq]; rw [← lit_eq (o4 i hi).1.1]; ring)).1 (li i hi)) sg hγ
  --> t : |(∫ (w : ℝ), yy gam w) / (2 * Numerics.step) - 2 / Numerics.step * poleA gam Numerics.step skip - (2 * ↑n1 - ps eps (lit 9) K)| ≤ 1 / 2 ^ tolBits
  rw [h.step] at t
  --> t : |(∫ (w : ℝ), yy gam w) / (2 * (π / (↑C.s * log 2))) - 2 / (π / (↑C.s * log 2)) * poleA gam (π / (↑C.s * log 2)) skip - (2 * ↑n1 - ps eps (lit 9) K)| ≤ 1 / 2 ^ tolBits
  have r := rate_gapless hγ
  --> r : Rate (cos gam) (2 * sin gam * ∫ (w : ℝ), yy gam w)
  rw [c] at r
  --> r : Rate anisotropy (2 * sin gam * ∫ (w : ℝ), yy gam w)
  exact claim_of_ball (v.energy b0 s0 (li 6 (by omega)) hp ((has_bits o5.2 (by push_cast [p2_eq]; rw [← lit_eq o5.1.2]; ring)).2 t))
    (c.symm ▸ r.energy) o

lemma nine (p : ℕ → Prop) : p 0 → p 1 → p 2 → p 3 → p 4 → p 5 → p 6 → p 7 → p 8 → ∀ i < 9, p i := by
  intro _ _ _ _ _ _ _ _ _ i hi; /-> a✝⁸ : p 0;  a✝⁷ : p 1;  a✝⁶ : p 2;  a✝⁵ : p 3;  a✝⁴ : p 4;  a✝³ : p 5;  a✝² : p 6;  a✝¹ : p 7;  a✝ : p 8;  i : ℕ;  hi : i < 9 -/ interval_cases i <;> assumption
lemma _root_.XXZ.Run.Poles.same {C : Run} {γ n n' m} (h : C.Poles γ n m) (e : Nat.beq n n' = true) : C.Poles γ n' m :=
  Nat.eq_of_beq_eq_true e ▸ h

end XXZ.Engine
end

/-- An untrusted guess for the sum of the poles `n + 1` to `n + len`, added to the previous guess. -/
def poleGuess (P : ℕ) (a : ℤ) (b s n len : ℕ) (prev : ℤ) : Bool × List (List ℕ) := Id.run do
  let D : ℤ := b * b - a * a
  let mut x : ℤ × ℤ := (1, 0)
  for k in [0:24] do
    x := (x.1 * x.1 - D * x.2 * x.2, 2 * x.1 * x.2)
    if n.testBit (23 - k) then x := (x.1 * a - D * x.2, x.1 + x.2 * a)
  let mut sum : ℤ := prev
  for i in [n + 1:n + len + 1] do
    x := (x.1 * a - D * x.2, x.1 + x.2 * a)
    let e := 2 * s * i
    let mut v := (x.2.natAbs <<< (P - e)) / x.1.natAbs
    v := v - v >>> e
    for k in [1:(P / e).log2 + 1] do v := v + v >>> (e <<< k)
    sum := if x.1.sign = x.2.sign then sum + v else sum - v
  return XXZ.pieces sum
noncomputable section
namespace XXZ.Engine
theorem segments : Segments := by
  intro s rd
  delta Numerics.segment
  extract_lets -merge -underBinder it Z Y dg X A0 D0 q0 B0 Q0 A1 D1 q1 B1 Q1 A2 D2 q2 B2 Q2 A3 D3 q3 B3 Q3 A4 D4 q4 B4 Q4 A5 D5 q5 B5 Q5 A6 D6 q6 B6 Q6 A7 D7 q7 B7 Q7 A8 D8 q8 B8 Q8 A9 D9 q9 B9 Q9 A10 D10 q10 B10 Q10 A11 D11 q11 B11 Q11 A12 D12 q12 B12 Q12 A13 D13 q13 B13 Q13 A14 D14 q14 B14 Q14 A15 D15 q15 B15 Q15 A16 D16 q16 B16 Q16 A17 D17 q17 B17 Q17 A18 D18 q18 B18 Q18 A19 D19 q19 B19 Q19 A20 D20 q20 B20 Q20 A21 D21 q21 B21 Q21 A22 D22 q22 B22 Q22 A23 D23 q23 B23 Q23 A24 D24 q24 B24 Q24 A25 D25 q25 B25 Q25 A26 D26 q26 B26 Q26 A27 D27 q27 B27 Q27 A28 D28 q28 B28 Q28 A29 D29 q29 B29 Q29 A30 … (3795 more characters)
  have h0 : DInv Numerics.eps Z X Y 0 A0 D0 q0 ∧ True := ⟨DInv.zero _ _ _ _, trivial⟩
  have h1 := h0.1.step hW Numerics.guess it B0 Q0 A1 D1 q1 1 (Ag.refl 0 q0) rfl rfl rfl rfl rfl rfl rfl
  have h2 := h1.1.step hW Numerics.guess it B1 Q1 A2 D2 q2 2 (h1.2.trans (Ag.refl 0 q0) rfl) rfl rfl rfl rfl rfl rfl rfl
  have h3 := h2.1.step hW Numerics.guess it B2 Q2 A3 D3 q3 3 (Ag.refl 2 q2) rfl rfl rfl rfl rfl rfl rfl
  have h4 := h3.1.step hW Numerics.guess it B3 Q3 A4 D4 q4 4 (h3.2.trans (h2.2.trans (Ag.refl 0 q0) rfl) rfl) rfl rfl rfl rfl rfl rfl rfl
  have h5 := h4.1.step hW Numerics.guess it B4 Q4 A5 D5 q5 5 (Ag.refl 4 q4) rfl rfl rfl rfl rfl rfl rfl
  have h6 := h5.1.step hW Numerics.guess it B5 Q5 A6 D6 q6 6 (h5.2.trans (Ag.refl 4 q4) rfl) rfl rfl rfl rfl rfl rfl rfl
  have h7 := h6.1.step hW Numerics.guess it B6 Q6 A7 D7 q7 7 (Ag.refl 6 q6) rfl rfl rfl rfl rfl rfl rfl
  have h8 := h7.1.step hW Numerics.guess it B7 Q7 A8 D8 q8 8 (h7.2.trans (h6.2.trans (h4.2.trans (Ag.refl 0 q0) rfl) rfl) rfl) rfl rfl rfl rfl rfl rfl rfl
  have h9 := h8.1.step hW Numerics.guess it B8 Q8 A9 D9 q9 9 (Ag.refl 8 q8) rfl rfl rfl rfl rfl rfl rfl
  have h10 := h9.1.step hW Numerics.guess it B9 Q9 A10 D10 q10 10 (h9.2.trans (Ag.refl 8 q8) rfl) rfl rfl rfl rfl rfl rfl rfl
  have h11 := h10.1.step hW Numerics.guess it B10 Q10 A11 D11 q11 11 (Ag.refl 10 q10) rfl rfl rfl rfl rfl rfl rfl
  have h12 := h11.1.step hW Numerics.guess it B11 Q11 A12 D12 q12 12 (h11.2.trans (h10.2.trans (Ag.refl 8 q8) rfl) rfl) rfl rfl rfl rfl rfl rfl rfl
  have h13 := h12.1.step hW Numerics.guess it B12 Q12 A13 D13 q13 13 (Ag.refl 12 q12) rfl rfl rfl rfl rfl rfl rfl
  have h14 := h13.1.step hW Numerics.guess it B13 Q13 A14 D14 q14 14 (h13.2.trans (Ag.refl 12 q12) rfl) rfl rfl rfl rfl rfl rfl rfl
  have h15 := h14.1.step hW Numerics.guess it B14 Q14 A15 D15 q15 15 (Ag.refl 14 q14) rfl rfl rfl rfl rfl rfl rfl
  have h16 := h15.1.step hW Numerics.guess it B15 Q15 A16 D16 q16 16 (h15.2.trans (h14.2.trans (h12.2.trans (h8.2.trans (Ag.refl 0 q0) rfl) rfl) rfl) rfl) rfl rfl rfl rfl rfl rfl rfl
  have h17 := h16.1.step hW Numerics.guess it B16 Q16 A17 D17 q17 17 (Ag.refl 16 q16) rfl rfl rfl rfl rfl rfl rfl
  have h18 := h17.1.step hW Numerics.guess it B17 Q17 A18 D18 q18 18 (h17.2.trans (Ag.refl 16 q16) rfl) rfl rfl rfl rfl rfl rfl rfl
  have h19 := h18.1.step hW Numerics.guess it B18 Q18 A19 D19 q19 19 (Ag.refl 18 q18) rfl rfl rfl rfl rfl rfl rfl
  have h20 := h19.1.step hW Numerics.guess it B19 Q19 A20 D20 q20 20 (h19.2.trans (h18.2.trans (Ag.refl 16 q16) rfl) rfl) rfl rfl rfl rfl rfl rfl rfl
  have h21 := h20.1.step hW Numerics.guess it B20 Q20 A21 D21 q21 21 (Ag.refl 20 q20) rfl rfl rfl rfl rfl rfl rfl
  have h22 := h21.1.step hW Numerics.guess it B21 Q21 A22 D22 q22 22 (h21.2.trans (Ag.refl 20 q20) rfl) rfl rfl rfl rfl rfl rfl rfl
  have h23 := h22.1.step hW Numerics.guess it B22 Q22 A23 D23 q23 23 (Ag.refl 22 q22) rfl rfl rfl rfl rfl rfl rfl
  have h24 := h23.1.step hW Numerics.guess it B23 Q23 A24 D24 q24 24 (h23.2.trans (h22.2.trans (h20.2.trans (Ag.refl 16 q16) rfl) rfl) rfl) rfl rfl rfl rfl rfl rfl rfl
  have h25 := h24.1.step hW Numerics.guess it B24 Q24 A25 D25 q25 25 (Ag.refl 24 q24) rfl rfl rfl rfl rfl rfl rfl
  have h26 := h25.1.step hW Numerics.guess it B25 Q25 A26 D26 q26 26 (h25.2.trans (Ag.refl 24 q24) rfl) rfl rfl rfl rfl rfl rfl rfl
  have h27 := h26.1.step hW Numerics.guess it B26 Q26 A27 D27 q27 27 (Ag.refl 26 q26) rfl rfl rfl rfl rfl rfl rfl
  have h28 := h27.1.step hW Numerics.guess it B27 Q27 A28 D28 q28 28 (h27.2.trans (h26.2.trans (Ag.refl 24 q24) rfl) rfl) rfl rfl rfl rfl rfl rfl rfl
  have h29 := h28.1.step hW Numerics.guess it B28 Q28 A29 D29 q29 29 (Ag.refl 28 q28) rfl rfl rfl rfl rfl rfl rfl
  have h30 := h29.1.step hW Numerics.guess it B29 Q29 A30 D30 q30 30 (h29.2.trans (Ag.refl 28 q28) rfl) rfl rfl rfl rfl rfl rfl rfl
  have h31 := h30.1.step hW Numerics.guess it B30 Q30 A31 D31 q31 31 (Ag.refl 30 q30) rfl rfl rfl rfl rfl rfl rfl
  have h32 := h31.1.step hW Numerics.guess it B31 Q31 A32 D32 q32 32 (h31.2.trans (h30.2.trans (h28.2.trans (h24.2.trans (h16.2.trans (Ag.refl 0 q0) rfl) rfl) rfl) rfl) rfl) rfl rfl rfl rfl rfl rfl rfl
  have h33 := h32.1.step hW Numerics.guess it B32 Q32 A33 D33 q33 33 (Ag.refl 32 q32) rfl rfl rfl rfl rfl rfl rfl
  have h34 := h33.1.step hW Numerics.guess it B33 Q33 A34 D34 q34 34 (h33.2.trans (Ag.refl 32 q32) rfl) rfl rfl rfl rfl rfl rfl rfl
  have h35 := h34.1.step hW Numerics.guess it B34 Q34 A35 D35 q35 35 (Ag.refl 34 q34) rfl rfl rfl rfl rfl rfl rfl
  have h36 := h35.1.step hW Numerics.guess it B35 Q35 A36 D36 q36 36 (h35.2.trans (h34.2.trans (Ag.refl 32 q32) rfl) rfl) rfl rfl rfl rfl rfl rfl rfl
  have h37 := h36.1.step hW Numerics.guess it B36 Q36 A37 D37 q37 37 (Ag.refl 36 q36) rfl rfl rfl rfl rfl rfl rfl
  have h38 := h37.1.step hW Numerics.guess it B37 Q37 A38 D38 q38 38 (h37.2.trans (Ag.refl 36 q36) rfl) rfl rfl rfl rfl rfl rfl rfl
  have h39 := h38.1.step hW Numerics.guess it B38 Q38 A39 D39 q39 39 (Ag.refl 38 q38) rfl rfl rfl rfl rfl rfl rfl
  have h40 := h39.1.step hW Numerics.guess it B39 Q39 A40 D40 q40 40 (h39.2.trans (h38.2.trans (h36.2.trans (Ag.refl 32 q32) rfl) rfl) rfl) rfl rfl rfl rfl rfl rfl rfl
  have h41 := h40.1.step hW Numerics.guess it B40 Q40 A41 D41 q41 41 (Ag.refl 40 q40) rfl rfl rfl rfl rfl rfl rfl
  have h42 := h41.1.step hW Numerics.guess it B41 Q41 A42 D42 q42 42 (h41.2.trans (Ag.refl 40 q40) rfl) rfl rfl rfl rfl rfl rfl rfl
  have h43 := h42.1.step hW Numerics.guess it B42 Q42 A43 D43 q43 43 (Ag.refl 42 q42) rfl rfl rfl rfl rfl rfl rfl
  have h44 := h43.1.step hW Numerics.guess it B43 Q43 A44 D44 q44 44 (h43.2.trans (h42.2.trans (Ag.refl 40 q40) rfl) rfl) rfl rfl rfl rfl rfl rfl rfl
  have h45 := h44.1.step hW Numerics.guess it B44 Q44 A45 D45 q45 45 (Ag.refl 44 q44) rfl rfl rfl rfl rfl rfl rfl
  have h46 := h45.1.step hW Numerics.guess it B45 Q45 A46 D46 q46 46 (h45.2.trans (Ag.refl 44 q44) rfl) rfl rfl rfl rfl rfl rfl rfl
  have h47 := h46.1.step hW Numerics.guess it B46 Q46 A47 D47 q47 47 (Ag.refl 46 q46) rfl rfl rfl rfl rfl rfl rfl
  have h48 := h47.1.step hW Numerics.guess it B47 Q47 A48 D48 q48 48 (h47.2.trans (h46.2.trans (h44.2.trans (h40.2.trans (Ag.refl 32 q32) rfl) rfl) rfl) rfl) rfl rfl rfl rfl rfl rfl rfl
  have h49 := h48.1.step hW Numerics.guess it B48 Q48 A49 D49 q49 49 (Ag.refl 48 q48) rfl rfl rfl rfl rfl rfl rfl
  have h50 := h49.1.step hW Numerics.guess it B49 Q49 A50 D50 q50 50 (h49.2.trans (Ag.refl 48 q48) rfl) rfl rfl rfl rfl rfl rfl rfl
  have h51 := h50.1.step hW Numerics.guess it B50 Q50 A51 D51 q51 51 (Ag.refl 50 q50) rfl rfl rfl rfl rfl rfl rfl
  have h52 := h51.1.step hW Numerics.guess it B51 Q51 A52 D52 q52 52 (h51.2.trans (h50.2.trans (Ag.refl 48 q48) rfl) rfl) rfl rfl rfl rfl rfl rfl rfl
  have h53 := h52.1.step hW Numerics.guess it B52 Q52 A53 D53 q53 53 (Ag.refl 52 q52) rfl rfl rfl rfl rfl rfl rfl
  have h54 := h53.1.step hW Numerics.guess it B53 Q53 A54 D54 q54 54 (h53.2.trans (Ag.refl 52 q52) rfl) rfl rfl rfl rfl rfl rfl rfl
  have h55 := h54.1.step hW Numerics.guess it B54 Q54 A55 D55 q55 55 (Ag.refl 54 q54) rfl rfl rfl rfl rfl rfl rfl
  have h56 := h55.1.step hW Numerics.guess it B55 Q55 A56 D56 q56 56 (h55.2.trans (h54.2.trans (h52.2.trans (Ag.refl 48 q48) rfl) rfl) rfl) rfl rfl rfl rfl rfl rfl rfl
  have h57 := h56.1.step hW Numerics.guess it B56 Q56 A57 D57 q57 57 (Ag.refl 56 q56) rfl rfl rfl rfl rfl rfl rfl
  have h58 := h57.1.step hW Numerics.guess it B57 Q57 A58 D58 q58 58 (h57.2.trans (Ag.refl 56 q56) rfl) rfl rfl rfl rfl rfl rfl rfl
  have h59 := h58.1.step hW Numerics.guess it B58 Q58 A59 D59 q59 59 (Ag.refl 58 q58) rfl rfl rfl rfl rfl rfl rfl
  have h60 := h59.1.step hW Numerics.guess it B59 Q59 A60 D60 q60 60 (h59.2.trans (h58.2.trans (Ag.refl 56 q56) rfl) rfl) rfl rfl rfl rfl rfl rfl rfl
  have h61 := h60.1.step hW Numerics.guess it B60 Q60 A61 D61 q61 61 (Ag.refl 60 q60) rfl rfl rfl rfl rfl rfl rfl
  have h62 := h61.1.step hW Numerics.guess it B61 Q61 A62 D62 q62 62 (h61.2.trans (Ag.refl 60 q60) rfl) rfl rfl rfl rfl rfl rfl rfl
  have h63 := h62.1.step hW Numerics.guess it B62 Q62 A63 D63 q63 63 (Ag.refl 62 q62) rfl rfl rfl rfl rfl rfl rfl
  have h64 := h63.1.step hW Numerics.guess it B63 Q63 A64 D64 q64 64 (h63.2.trans (h62.2.trans (h60.2.trans (h56.2.trans (h48.2.trans (h32.2.trans (Ag.refl 0 q0) rfl) rfl) rfl) rfl) rfl) rfl) rfl rfl rfl rfl rfl rfl rfl
  have h65 := h64.1.step hW Numerics.guess it B64 Q64 A65 D65 q65 65 (Ag.refl 64 q64) rfl rfl rfl rfl rfl rfl rfl
  have h66 := h65.1.step hW Numerics.guess it B65 Q65 A66 D66 q66 66 (h65.2.trans (Ag.refl 64 q64) rfl) rfl rfl rfl rfl rfl rfl rfl
  have h67 := h66.1.step hW Numerics.guess it B66 Q66 A67 D67 q67 67 (Ag.refl 66 q66) rfl rfl rfl rfl rfl rfl rfl
  have h68 := h67.1.step hW Numerics.guess it B67 Q67 A68 D68 q68 68 (h67.2.trans (h66.2.trans (Ag.refl 64 q64) rfl) rfl) rfl rfl rfl rfl rfl rfl rfl
  have h69 := h68.1.step hW Numerics.guess it B68 Q68 A69 D69 q69 69 (Ag.refl 68 q68) rfl rfl rfl rfl rfl rfl rfl
  have h70 := h69.1.step hW Numerics.guess it B69 Q69 A70 D70 q70 70 (h69.2.trans (Ag.refl 68 q68) rfl) rfl rfl rfl rfl rfl rfl rfl
  have h71 := h70.1.step hW Numerics.guess it B70 Q70 A71 D71 q71 71 (Ag.refl 70 q70) rfl rfl rfl rfl rfl rfl rfl
  have h72 := h71.1.step hW Numerics.guess it B71 Q71 A72 D72 q72 72 (h71.2.trans (h70.2.trans (h68.2.trans (Ag.refl 64 q64) rfl) rfl) rfl) rfl rfl rfl rfl rfl rfl rfl
  have h73 := h72.1.step hW Numerics.guess it B72 Q72 A73 D73 q73 73 (Ag.refl 72 q72) rfl rfl rfl rfl rfl rfl rfl
  have h74 := h73.1.step hW Numerics.guess it B73 Q73 A74 D74 q74 74 (h73.2.trans (Ag.refl 72 q72) rfl) rfl rfl rfl rfl rfl rfl rfl
  have h75 := h74.1.step hW Numerics.guess it B74 Q74 A75 D75 q75 75 (Ag.refl 74 q74) rfl rfl rfl rfl rfl rfl rfl
  have h76 := h75.1.step hW Numerics.guess it B75 Q75 A76 D76 q76 76 (h75.2.trans (h74.2.trans (Ag.refl 72 q72) rfl) rfl) rfl rfl rfl rfl rfl rfl rfl
  have h77 := h76.1.step hW Numerics.guess it B76 Q76 A77 D77 q77 77 (Ag.refl 76 q76) rfl rfl rfl rfl rfl rfl rfl
  have h78 := h77.1.step hW Numerics.guess it B77 Q77 A78 D78 q78 78 (h77.2.trans (Ag.refl 76 q76) rfl) rfl rfl rfl rfl rfl rfl rfl
  have h79 := h78.1.step hW Numerics.guess it B78 Q78 A79 D79 q79 79 (Ag.refl 78 q78) rfl rfl rfl rfl rfl rfl rfl
  have h80 := h79.1.step hW Numerics.guess it B79 Q79 A80 D80 q80 80 (h79.2.trans (h78.2.trans (h76.2.trans (h72.2.trans (Ag.refl 64 q64) rfl) rfl) rfl) rfl) rfl rfl rfl rfl rfl rfl rfl
  have h81 := h80.1.step hW Numerics.guess it B80 Q80 A81 D81 q81 81 (Ag.refl 80 q80) rfl rfl rfl rfl rfl rfl rfl
  have h82 := h81.1.step hW Numerics.guess it B81 Q81 A82 D82 q82 82 (h81.2.trans (Ag.refl 80 q80) rfl) rfl rfl rfl rfl rfl rfl rfl
  have h83 := h82.1.step hW Numerics.guess it B82 Q82 A83 D83 q83 83 (Ag.refl 82 q82) rfl rfl rfl rfl rfl rfl rfl
  have h84 := h83.1.step hW Numerics.guess it B83 Q83 A84 D84 q84 84 (h83.2.trans (h82.2.trans (Ag.refl 80 q80) rfl) rfl) rfl rfl rfl rfl rfl rfl rfl
  have h85 := h84.1.step hW Numerics.guess it B84 Q84 A85 D85 q85 85 (Ag.refl 84 q84) rfl rfl rfl rfl rfl rfl rfl
  have h86 := h85.1.step hW Numerics.guess it B85 Q85 A86 D86 q86 86 (h85.2.trans (Ag.refl 84 q84) rfl) rfl rfl rfl rfl rfl rfl rfl
  have h87 := h86.1.step hW Numerics.guess it B86 Q86 A87 D87 q87 87 (Ag.refl 86 q86) rfl rfl rfl rfl rfl rfl rfl
  have h88 := h87.1.step hW Numerics.guess it B87 Q87 A88 D88 q88 88 (h87.2.trans (h86.2.trans (h84.2.trans (Ag.refl 80 q80) rfl) rfl) rfl) rfl rfl rfl rfl rfl rfl rfl
  have h89 := h88.1.step hW Numerics.guess it B88 Q88 A89 D89 q89 89 (Ag.refl 88 q88) rfl rfl rfl rfl rfl rfl rfl
  have h90 := h89.1.step hW Numerics.guess it B89 Q89 A90 D90 q90 90 (h89.2.trans (Ag.refl 88 q88) rfl) rfl rfl rfl rfl rfl rfl rfl
  have h91 := h90.1.step hW Numerics.guess it B90 Q90 A91 D91 q91 91 (Ag.refl 90 q90) rfl rfl rfl rfl rfl rfl rfl
  have h92 := h91.1.step hW Numerics.guess it B91 Q91 A92 D92 q92 92 (h91.2.trans (h90.2.trans (Ag.refl 88 q88) rfl) rfl) rfl rfl rfl rfl rfl rfl rfl
  have h93 := h92.1.step hW Numerics.guess it B92 Q92 A93 D93 q93 93 (Ag.refl 92 q92) rfl rfl rfl rfl rfl rfl rfl
  have h94 := h93.1.step hW Numerics.guess it B93 Q93 A94 D94 q94 94 (h93.2.trans (Ag.refl 92 q92) rfl) rfl rfl rfl rfl rfl rfl rfl
  have h95 := h94.1.step hW Numerics.guess it B94 Q94 A95 D95 q95 95 (Ag.refl 94 q94) rfl rfl rfl rfl rfl rfl rfl
  have h96 := h95.1.step hW Numerics.guess it B95 Q95 A96 D96 q96 96 (h95.2.trans (h94.2.trans (h92.2.trans (h88.2.trans (h80.2.trans (Ag.refl 64 q64) rfl) rfl) rfl) rfl) rfl) rfl rfl rfl rfl rfl rfl rfl
  have h97 := h96.1.step hW Numerics.guess it B96 Q96 A97 D97 q97 97 (Ag.refl 96 q96) rfl rfl rfl rfl rfl rfl rfl
  have h98 := h97.1.step hW Numerics.guess it B97 Q97 A98 D98 q98 98 (h97.2.trans (Ag.refl 96 q96) rfl) rfl rfl rfl rfl rfl rfl rfl
  have h99 := h98.1.step hW Numerics.guess it B98 Q98 A99 D99 q99 99 (Ag.refl 98 q98) rfl rfl rfl rfl rfl rfl rfl
  … (27 more lines like those above)
  have h127 := h126.1.step hW Numerics.guess it B126 Q126 A127 D127 q127 127 (Ag.refl 126 q126) rfl rfl rfl rfl rfl rfl rfl
  have h128 := h127.1.step hW Numerics.guess it B127 Q127 A128 D128 q128 128 (h127.2.trans (h126.2.trans (h124.2.trans (h120.2.trans (h112.2.trans (h96.2.trans (h64.2.trans (Ag.refl 0 q0) rfl) rfl) rfl) rfl) rfl) rfl) rfl) rfl rfl rfl rfl rfl rfl rfl
  have h129 := h128.1.step hW Numerics.guess it B128 Q128 A129 D129 q129 129 (Ag.refl 128 q128) rfl rfl rfl rfl rfl rfl rfl
  have h130 := h129.1.step hW Numerics.guess it B129 Q129 A130 D130 q130 130 (h129.2.trans (Ag.refl 128 q128) rfl) rfl rfl rfl rfl rfl rfl rfl
  have h131 := h130.1.step hW Numerics.guess it B130 Q130 A131 D131 q131 131 (Ag.refl 130 q130) rfl rfl rfl rfl rfl rfl rfl
  … (27 more lines like those above)
  have h159 := h158.1.step hW Numerics.guess it B158 Q158 A159 D159 q159 159 (Ag.refl 158 q158) rfl rfl rfl rfl rfl rfl rfl
  have h160 := h159.1.step hW Numerics.guess it B159 Q159 A160 D160 q160 160 (h159.2.trans (h158.2.trans (h156.2.trans (h152.2.trans (h144.2.trans (Ag.refl 128 q128) rfl) rfl) rfl) rfl) rfl) rfl rfl rfl rfl rfl rfl rfl
  have h161 := h160.1.step hW Numerics.guess it B160 Q160 A161 D161 q161 161 (Ag.refl 160 q160) rfl rfl rfl rfl rfl rfl rfl
  have h162 := h161.1.step hW Numerics.guess it B161 Q161 A162 D162 q162 162 (h161.2.trans (Ag.refl 160 q160) rfl) rfl rfl rfl rfl rfl rfl rfl
  have h163 := h162.1.step hW Numerics.guess it B162 Q162 A163 D163 q163 163 (Ag.refl 162 q162) rfl rfl rfl rfl rfl rfl rfl
  … (27 more lines like those above)
  have h191 := h190.1.step hW Numerics.guess it B190 Q190 A191 D191 q191 191 (Ag.refl 190 q190) rfl rfl rfl rfl rfl rfl rfl
  have h192 := h191.1.step hW Numerics.guess it B191 Q191 A192 D192 q192 192 (h191.2.trans (h190.2.trans (h188.2.trans (h184.2.trans (h176.2.trans (h160.2.trans (Ag.refl 128 q128) rfl) rfl) rfl) rfl) rfl) rfl) rfl rfl rfl rfl rfl rfl rfl
  have h193 := h192.1.step hW Numerics.guess it B192 Q192 A193 D193 q193 193 (Ag.refl 192 q192) rfl rfl rfl rfl rfl rfl rfl
  have h194 := h193.1.step hW Numerics.guess it B193 Q193 A194 D194 q194 194 (h193.2.trans (Ag.refl 192 q192) rfl) rfl rfl rfl rfl rfl rfl rfl
  have h195 := h194.1.step hW Numerics.guess it B194 Q194 A195 D195 q195 195 (Ag.refl 194 q194) rfl rfl rfl rfl rfl rfl rfl
  exact close h195.1 rd dg res err s rfl rfl rfl rfl rfl

set_option Elab.async false
set_option compiler.extract_closed false
def halfPi : List (List ℕ) := [[nat_lit 0x156832496e65ee31cb0fc39492f753ceec9d8ef94170ad8b6591f633354c4e74ccd54d30c746fee6a7b2246cb7c560619c… (a table of numbers)
def angle : List (List ℕ) := [[nat_lit 0x7032f43f5a729feb50800a6c233bcf32f6233b7c4328cf4296d394acbe4af8a36d17005132759cf6ee5246b6f974072566c… (a table of numbers)
def logTwo : List (List ℕ) := [[nat_lit 0x31b6cedc8bcbf89313d955c68bb4a1d33e78544571690207fe106795781ed926a2156dae1f21a55e9c8b7cf7169ca307de… (a table of numbers)
def stages : List (ℕ × ℕ) := [(54, 13713), (172, 5788), (527, 2114), (1592, 723), (4786, 243), (14368, 81), (43114, 27), (129354, 10), (388072, 3), (1552257, 1)]
def C0 : Run := ⟨1552257, 2, 5, 20, fun _ => ⟨0, [], 0⟩, join halfPi, join angle, join logTwo⟩
noncomputable def guess0 : List (Bool × List (List ℕ)) := eval% expGuess 1552257 true 24 stages (ball C0.hp 0).re
noncomputable def guess1 : List (Bool × List (List ℕ)) := eval% expGuess 1552257 true 24 stages (ball C0.g 0).re
noncomputable def guess2 : List (Bool × List (List ℕ)) := eval% expGuess 1552257 false 24 stages (ball C0.l 0).re
noncomputable def guess3 : List (Bool × List (List ℕ)) := eval% expGuess 1552257 false 24 stages (C0.gam.mul C0.P C0.step).re
noncomputable def guess4 : List (Bool × List (List ℕ)) := eval% expGuess 1552257 false 24 stages (C0.pi.mul C0.P C0.step).re
noncomputable def guess5 : List (Bool × List (List ℕ)) := eval% expGuess 1552257 false 24 stages (C0.u3.mul C0.P C0.ratio).re
noncomputable def guess6 : List (Bool × List (List ℕ)) := eval% expGuess 1552257 true 24 stages (C0.pi.mul C0.P C0.ratio).re
noncomputable def C : Run := ⟨1552257, 2, 5, 20, fun j => ⟨24, stages, fun i =>
  signed (([guess0, guess1, guess2, guess3, guess4, guess5, guess6].getD j []).getD i (false, []))⟩, join halfPi, join angle, join logTwo⟩
theorem setup : Setup C := ⟨by unfold Numerics.gam anisotropy; /-> ⊢ Real.pi / 2 - Real.arcsin (2 / 5) = Real.pi / 2 - Real.arcsin 0.4 -/ congr 2 <;> norm_num,
  show anisotropy = ((2 : ℤ) : ℝ) / (5 : ℕ) by norm_num [anisotropy],
  show Numerics.step = Real.pi / ((20 : ℕ) * Real.log 2) by norm_num [Numerics.step], by decide +kernel⟩
theorem okPi : C.okPi = true := by decide +kernel
theorem okGam : C.okGam = true ∧ okLit C 6 = true := by decide +kernel
theorem okLog : C.okLog = true := by decide +kernel
theorem ok0 : okLit C 0 = true ∧ okLit C 3 = true ∧ okLit C 5 = true := by decide +kernel
theorem ok1 : okLit C 1 = true := by decide +kernel
theorem ok2 : okLit C 2 = true := by decide +kernel
theorem ok4 : okLit C 4 = true := by decide +kernel
theorem ok7 : okLit C 7 = true ∧ okLit C 8 = true := by decide +kernel
theorem okLits : ∀ i < 9, okLit C i = true := nine (fun i => okLit C i = true) ok0.1 ok1 ok2 ok0.2.1 ok4 ok0.2.2 okGam.2 ok7.1 ok7.2
end XXZ.Engine
end
-- One thread then reuses the same memory for every block.
set_option Elab.async false
namespace XXZ.Engine
theorem poles0 (F : Facts) : C.Poles Numerics.gam 0 0 := Run.poles_zero
def sum128 : Bool × List (List ℕ) := eval% poleGuess 1552257 (2) 5 20 0 128 0
theorem block128 : C.okBlock 7 0 128 0 (signed sum128) = true := by decide +kernel
theorem poles128 (F : Facts) : C.Poles Numerics.gam 128 (signed sum128) := (poles0 F).next (setup.basic F).2.2.2 block128
def sum256 : Bool × List (List ℕ) := eval% poleGuess 1552257 (2) 5 20 128 128 (signed sum128)
theorem block256 : C.okBlock 7 128 256 (signed sum128) (signed sum256) = true := by decide +kernel

-- Left out here: 451 repetitive declarations (poles256, sum384, block384, …, poles34746).
theorem poles (F : Facts) : C.Poles Numerics.gam Numerics.skip (signed sum34746) := (poles34746 F).same rfl
end XXZ.Engine

theorem main : Facts → Claim (-0.362727227153088562932245…(464804 characters)) ∧ ¬Claim (-0.362727227153088562932245…(464804 characters)) :=
  open XXZ.Engine in fun F => final setup segments okPi okGam.1 okLog okLits F (poles F) (by decide +kernel)
```
